# Valence energy of BeO⁺: bounds proved in Lean

## Problem

I want rigorous lower and upper bounds on the energy that it takes to strip the 7 outer electrons from BeO⁺ with its nuclei 2.721 bohr apart, in hartree. That is the ground-state energy with 4 electrons minus that with 11, at the same positions of the nuclei. The Hamiltonian is the nonrelativistic Coulomb one, with fixed point nuclei, and each energy includes their repulsion. The Lean file below gives their positions in bohr. Each energy is the infimum over states of every spin.

## Result

The exact value is between 20.95099 and 21.64185. The bounds differ by 3.2% of the upper one.

## The claim in Lean 4

```lean
import Mathlib

open MeasureTheory

abbrev Space := EuclideanSpace ℝ (Fin 3)

/-- `N` quantum particles: their masses, their potential energy, and a condition on their wave function. -/
structure Particles (N : ℕ) where
  mass : Fin N → ℝ
  potential : (Fin N → Space) → ℝ
  Allowed : ((Fin N → Space) → ℝ) → Prop

def Particles.IsState {N : ℕ} (S : Particles N) (ψ : (Fin N → Space) → ℝ) : Prop :=
  ContDiff ℝ (⊤ : ℕ∞) ψ ∧ HasCompactSupport ψ ∧ S.Allowed ψ ∧ ∫ x, ψ x ^ 2 = 1

noncomputable def kinetic {N : ℕ} (mass : Fin N → ℝ) (ψ : (Fin N → Space) → ℝ)
    (x : Fin N → Space) : ℝ :=
  ∑ i, ∑ k, fderiv ℝ ψ x (Pi.single i (EuclideanSpace.single k 1)) ^ 2 / (2 * mass i)

noncomputable def Particles.energy {N : ℕ} (S : Particles N) (ψ : (Fin N → Space) → ℝ) : ℝ :=
  ∫ x, (kinetic S.mass ψ x + S.potential x * ψ x ^ 2)

noncomputable def Particles.groundEnergy {N : ℕ} (S : Particles N) : ℝ :=
  sInf (S.energy '' {ψ | S.IsState ψ})

/-- The Pauli principle for electrons, of which the first `up` have spin up and the rest spin down. -/
def Pauli {N : ℕ} (up : ℕ) (ψ : (Fin N → Space) → ℝ) : Prop :=
  ∀ i j : Fin N, i ≠ j → (i.val < up ↔ j.val < up) → ∀ x, ψ (x ∘ Equiv.swap i j) = -ψ x

/-- The Coulomb energy of electrons at `x`, among nuclei given as (charge, position). -/
noncomputable def coulomb {N : ℕ} (nuclei : List (ℝ × Space)) (x : Fin N → Space) : ℝ :=
  ∑ i, ((∑ j ∈ Finset.Iio i, 1 / ‖x i - x j‖) - (nuclei.map fun n => n.1 / ‖x i - n.2‖).sum)

/-- The Coulomb repulsion of the nuclei, with each pair counted once. -/
noncomputable def nuclearRepulsion : List (ℝ × Space) → ℝ
  | [] => 0
  | n :: rest => (rest.map fun m => n.1 * m.1 / ‖n.2 - m.2‖).sum + nuclearRepulsion rest

/-- `N` electrons, `up` of them with spin up, among fixed nuclei. -/
noncomputable def molecule (N up : ℕ) (nuclei : List (ℝ × Space)) : Particles N where
  mass _ := 1
  potential x := coulomb nuclei x + nuclearRepulsion nuclei
  Allowed := Pauli up

/-- The same particles, with a further condition on their wave function. -/
def Particles.restrict {N : ℕ} (S : Particles N) (P : ((Fin N → Space) → ℝ) → Prop) : Particles N :=
  { S with Allowed := fun ψ => S.Allowed ψ ∧ P ψ }

/-- The same particles, with `V` added to their potential energy. -/
def Particles.perturb {N : ℕ} (S : Particles N) (V : (Fin N → Space) → ℝ) : Particles N :=
  { S with potential := fun x => S.potential x + V x }

/-- The energy levels, by the min-max principle. They are counted from 0, with multiplicity. -/
noncomputable def Particles.level {N : ℕ} (S : Particles N) (k : ℕ) : ℝ :=
  sInf {E | ∃ ψ : Fin (k + 1) → (Fin N → Space) → ℝ, ∀ c : Fin (k + 1) → ℝ, ∑ a, c a ^ 2 = 1 →
    S.IsState (∑ a, c a • ψ a) ∧ S.energy (∑ a, c a • ψ a) ≤ E}

noncomputable def mean {N : ℕ} (f ψ : (Fin N → Space) → ℝ) : ℝ :=
  ∫ x, f x * ψ x ^ 2

/-- The value of `A` in the ground state, or its least value if there are several: the lower limit of
`A ψ` as the energy of `ψ` tends to the lowest. -/
noncomputable def Particles.groundValue {N : ℕ} (S : Particles N) (A : ((Fin N → Space) → ℝ) → ℝ) : ℝ :=
  sSup {a | ∃ ε > 0, ∀ ψ, S.IsState ψ → S.energy ψ ≤ S.groundEnergy + ε → a ≤ A ψ}

noncomputable def nuclei : List (ℝ × Space) :=
  [(8, !₂[0, 0, 0.907]), (4, !₂[0, 0, -1.814])]

noncomputable def quantity : ℝ :=
  (molecule 4 2 nuclei).groundEnergy
    - (molecule 11 6 nuclei).groundEnergy

def Claim (bound : ℝ) : Prop :=
  bound ≤ quantity
```

## Numerical facts

These assertions were checked in ball arithmetic. The proof assumes them, as the proposition `Facts` about exact real numbers, with their definitions in the namespace `Numerics`. A body of `...` stands for an array in the certificate.

```python
@table(60)
def c_mom(k: Nat) -> Real:
    return 1 if k==0 else (0 if k==1 else (real(k)-1)/2*c_mom(k-2))
def c_pl(a: Real, n: Nat) -> Real:
    return pi*factorial(n)/a**(n+1)
def c_kf(b: Real, z: Real, c: Real, y: Real) -> Real:
    return exp(-(b*c/(b+c)*(z-y)**2))
def c_cen(b: Real, z: Real, c: Real, y: Real) -> Real:
    return (b*z+c*y)/(b+c)
def c_ov(n: Nat, A: Real, b: Real, z: Real, j: Nat, c: Real, y: Real, l: Nat) -> Real:
    u=c_cen(b,z,c,y)-z
    v=c_cen(b,z,c,y)-y
    return c_kf(b,z,c,y)*c_pl(A,n)*sqrt(pi/(b+c))*sum(choose(j,r)*choose(l,s)*u**(j-r)*v**(l-s)*(c_mom(r+s)/(b+c)**((r+s)//2)) for r in range(j+1) for s in range(l+1))
def c_rd(A: Real, g: Real) -> Real:
    return A*g/(A+g)
def c_cf(A: Real, B: Real, g: Real, c: Nat, d: Nat, k: Nat) -> Real:
    return choose(c,k)*choose(d,k)*(g/(A+g))**(c-k+(d-k))*c_pl(A+g,k)*sqrt(pi/(B+g))
def c_gc(k: Real, l: Real) -> Real:
    return c_pl(k+l,0)*sqrt(pi/(k+l))
@table(94001)
def c_gr(i: Nat) -> Real:
    return 0.000000000000001*(exp(0.0006*i)-1)
def c_zz(c: Nat) -> Real:
    return 0.907 if c==0 else -1.814
def c_am(m: Nat) -> Nat:
    return (m-12)+(12-m)
def c_pos(x: Real) -> Real:
    return x if 0<x else 1
def c_sk(a: Nat, b: Nat) -> Nat:
    return b if b<a else b+1
def c_tc(t: Real, c: Real, m: Nat, a: Real, b: Real, x: Nat) -> Real:
    return c+t*(4*a*(real(m)+1)+2*b) if x==0 else (-(4*t*a*a) if x==1 else -(4*t*b*b))
def U1_KpN() -> Nat: ...
def U1_KpC(i: Nat) -> Real: ...
def U1_KpG(i: Nat) -> Real: ...
U1_Kpn = U1_KpN()
@table(U1_Kpn)
def U1_Kpc(t: Nat) -> Real:
    return U1_KpC(t)
@table(U1_Kpn)
def U1_Kpg(t: Nat) -> Real:
    return abs(U1_KpG(t))
def U1_KmN() -> Nat: ...
def U1_KmC(i: Nat) -> Real: ...
def U1_KmG(i: Nat) -> Real: ...
U1_Kmn = U1_KmN()
@table(U1_Kmn)
def U1_Kmc(t: Nat) -> Real:
    return U1_KmC(t)
@table(U1_Kmn)
def U1_Kmg(t: Nat) -> Real:
    return abs(U1_KmG(t))
def U1_Kplo(a: Real, s: Real) -> Real:
    return sum(U1_Kpc(t)*exp(-(U1_Kpg(t)*s)) if U1_Kpc(t)<0 else U1_Kpc(t)*exp(-(U1_Kpg(t)*a))*(1-U1_Kpg(t)*(s-a)) for t in range(U1_Kpn))
U1_Kptl = sum(U1_Kpc(t)*exp(-(U1_Kpg(t)*c_gr(94000))) if U1_Kpc(t)<0 else (U1_Kpc(t) if U1_Kpg(t)==0 else 0) for t in range(U1_Kpn))
def U1_ep() -> Real: ...
def U1_M0() -> Nat: ...
def U1_nb(i: Nat) -> Nat: ...
def U1_ms(i: Nat) -> Nat: ...
def U1_li(i: Nat) -> Nat: ...
def U1_fl(i: Nat, j: Nat) -> Nat: ...
def U1_sh(i: Nat, j: Nat) -> Nat: ...
def U1_sa(i: Nat) -> Real: ...
def U1_sb(i: Nat) -> Real: ...
def U1_sz(i: Nat) -> Real: ...
def U1_C0(i: Nat, j: Nat, k: Nat) -> Real: ...
def U1_bn(i: Nat) -> Nat: ...
def U1_bp(i: Nat, j: Nat) -> Nat: ...
def U1_bq(i: Nat, j: Nat) -> Nat: ...
def U1_ps(i: Nat, j: Nat) -> Nat: ...
def U1_ND() -> Nat: ...
def U1_du(i: Nat) -> Nat: ...
def U1_dv(i: Nat) -> Nat: ...
def U1_dn(i: Nat) -> Nat: ...
def U1_dd(i: Nat) -> Nat: ...
def U1_id(i: Nat, j: Nat) -> Nat: ...
def U1_BN() -> Nat: ...
def U1_Kmf(s: Real) -> Real:
    return sum(U1_Kmc(t)*exp(-(U1_Kmg(t)*s)) for t in range(U1_Kmn))
assert 0<=U1_ep() and c_gr(1)<=U1_ep()**2 and all(0<=U1_Kpc(t) for t in range(U1_Kpn)) and 1/sqrt(c_gr(94000))<=U1_Kptl and all(1/sqrt(c_gr(i+1+k))<=U1_Kplo(c_gr(i+1),c_gr(i+1+k))+U1_ep()/c_gr(i+1+1) for i in range(93999) for k in range(2))
assert all(0<=U1_Kmc(t) and 1<=U1_Kmg(t)*c_gr(94000) for t in range(U1_Kmn)) and U1_Kmf(c_gr(94000))*sqrt(c_gr(94000))<=1 and all(U1_Kmf(c_gr(i))*sqrt(c_gr(i+1))<=1.5-c_gr(i)/c_gr(i+1)/2 and U1_Kmf(c_gr(i+1))*sqrt(c_gr(i+1))<=1 for i in range(94000))
U1_M = U1_M0()
U1_NB = U1_nb(12)
assert 0<U1_M
assert all(U1_ms(p)<25 and U1_li(p)<U1_nb(U1_ms(p)) and U1_fl(U1_ms(p),U1_li(p))==p for p in range(U1_M))
assert all(U1_fl(m,i)<U1_M and U1_ms(U1_fl(m,i))==m and U1_li(U1_fl(m,i))==i for m in range(25) for i in range(U1_nb(m)))
def U1_ky(p: Nat, q: Nat) -> Nat:
    return U1_ms(p)+U1_ms(q)
assert all(U1_ps(p,q)<U1_bn(U1_ky(p,q)) and U1_bp(U1_ky(p,q),U1_ps(p,q))==p and U1_bq(U1_ky(p,q),U1_ps(p,q))==q for p in range(U1_M) for q in range(U1_M))
assert all(U1_bp(L,I)<U1_M and U1_bq(L,I)<U1_M and U1_ky(U1_bp(L,I),U1_bq(L,I))==L and U1_ps(U1_bp(L,I),U1_bq(L,I))==I for L in range(49) for I in range(U1_bn(L)))
def U1_a(s: Nat) -> Real:
    return c_pos(U1_sa(s))
def U1_b(s: Nat) -> Real:
    return c_pos(U1_sb(s))
def U1_Sx(m: Nat, u: Nat, v: Nat, k: Nat, j: Nat) -> Real:
    return c_ov(c_am(m)+k,U1_a(U1_sh(m,u))+U1_a(U1_sh(m,v)),U1_b(U1_sh(m,u)),U1_sz(U1_sh(m,u)),0,U1_b(U1_sh(m,v)),U1_sz(U1_sh(m,v)),j)
@table(25,U1_NB,U1_NB)
def U1_S(m: Nat, u: Nat, v: Nat) -> Real:
    return U1_Sx(m,u,v,0,0)
@table(25,U1_NB,U1_NB)
def U1_S1(m: Nat, i: Nat, j: Nat) -> Real:
    return sum(U1_C0(m,i,u)*U1_S(m,u,v)*U1_C0(m,j,v) for u in range(U1_nb(m)) for v in range(U1_nb(m)))
@table(25,U1_NB,U1_NB)
def U1_U(m: Nat, i: Nat, u: Nat) -> Real:
    return (1.0 if u==i else 0)-(sum(sum(U1_U(m,j,b)*U1_S1(m,b,i) for b in range(U1_nb(m)))/sum(U1_U(m,j,b)*U1_S1(m,b,j) for b in range(U1_nb(m)))*U1_U(m,j,u) for j in range(i)) if i<U1_nb(m) else 0)
@table(25,U1_NB)
def U1_nn(m: Nat, i: Nat) -> Real:
    return sum(U1_U(m,i,b)*U1_S1(m,b,i) for b in range(U1_nb(m)))
assert all(0<U1_nn(m,i) for m in range(25) for i in range(U1_nb(m)))
@table(U1_M,U1_NB)
def U1_Cf(p: Nat, u: Nat) -> Real:
    return 1/sqrt(U1_nn(U1_ms(p),U1_li(p)))*sum(U1_U(U1_ms(p),U1_li(p),b)*U1_C0(U1_ms(p),b,u) for b in range(U1_nb(U1_ms(p))))
def U1_so(p: Nat) -> Nat:
    return U1_sh(U1_ms(p),U1_li(p))
assert all(((U1_du(U1_id(p,r))==U1_so(p) and U1_dv(U1_id(p,r))==U1_so(r)) or (U1_du(U1_id(p,r))==U1_so(r) and U1_dv(U1_id(p,r))==U1_so(p))) and U1_dn(U1_id(p,r))==min((12-U1_ms(p))+(U1_ms(r)-12),(U1_ms(p)-12)+(12-U1_ms(r))) and U1_dd(U1_id(p,r))==(U1_ms(p)-U1_ms(r))+(U1_ms(r)-U1_ms(p)) for p in range(U1_M) for r in range(U1_M))
@table(U1_ND())
def U1_dA(I: Nat) -> Real:
    return U1_a(U1_du(I))+U1_a(U1_dv(I))
@table(U1_ND())
def U1_dB(I: Nat) -> Real:
    return U1_b(U1_du(I))+U1_b(U1_dv(I))
@table(U1_ND())
def U1_dZ(I: Nat) -> Real:
    return c_cen(U1_b(U1_du(I)),U1_sz(U1_du(I)),U1_b(U1_dv(I)),U1_sz(U1_dv(I)))
@table(U1_ND())
def U1_dK(I: Nat) -> Real:
    return c_kf(U1_b(U1_du(I)),U1_sz(U1_du(I)),U1_b(U1_dv(I)),U1_sz(U1_dv(I)))
@table(U1_ND(),U1_Kpn)
def U1_ra(J: Nat, t: Nat) -> Real:
    return c_rd(U1_dA(J),U1_Kpg(t))
@table(U1_ND(),U1_Kpn)
def U1_rb(J: Nat, t: Nat) -> Real:
    return c_rd(U1_dB(J),U1_Kpg(t))
@table(U1_ND(),U1_Kpn,5)
def U1_cq(J: Nat, t: Nat, k: Nat) -> Real:
    return U1_Kpc(t)*c_cf(U1_dA(J),U1_dB(J),U1_Kpg(t),U1_dn(J),U1_dn(J)+U1_dd(J),k)*pi*sqrt(pi)
def U1_jj(I: Nat, J: Nat) -> Real:
    n=U1_dn(I)+(U1_dn(J)+U1_dd(J))
    e=-(U1_dB(I)*(U1_dZ(I)-U1_dZ(J))**2)
    return U1_dK(I)*U1_dK(J)*sum(exp(e*U1_rb(J,t)/(U1_dB(I)+U1_rb(J,t)))/sqrt(U1_dB(I)+U1_rb(J,t))*sum(U1_cq(J,t,k)*factorial(n-k)/(U1_dA(I)+U1_ra(J,t))**(n-k+1) for k in range(U1_dn(J)+1)) for t in range(U1_Kpn))
@table(U1_ND(),U1_ND())
def U1_Jt(I: Nat, J: Nat) -> Real:
    return U1_jj(I,J) if J<=I and U1_dd(I)==U1_dd(J) else 0
def U1_Vp(p: Nat, q: Nat, r: Nat, s: Nat) -> Real:
    return U1_Jt(max(U1_id(p,r),U1_id(q,s)),min(U1_id(p,r),U1_id(q,s)))
def U1_Kmw(w: Real, n: Nat, A: Real, b: Real, z: Real, c: Real, y: Real) -> Real:
    p=b+c
    e=-(p*(c_cen(b,z,c,y)-w)**2)
    return c_kf(b,z,c,y)*c_pl(1,n)*sqrt(pi)*sum(U1_Kmc(t)*exp(e*U1_Kmg(t)/(p+U1_Kmg(t)))/((A+U1_Kmg(t))**(n+1)*sqrt(p+U1_Kmg(t))) for t in range(U1_Kmn))
def U1_D() -> Nat: ...
def U1_I(i: Nat, j: Nat) -> Nat: ...
def U1_w(i: Nat) -> Real: ...
def U1_Wx(c: Nat, m: Nat, u: Nat, v: Nat) -> Real:
    return U1_Kmw(c_zz(c),c_am(m),U1_a(U1_sh(m,u))+U1_a(U1_sh(m,v)),U1_b(U1_sh(m,u)),U1_sz(U1_sh(m,u)),U1_b(U1_sh(m,v)),U1_sz(U1_sh(m,v)))
@table(25,U1_NB,U1_NB)
def U1_h0(m: Nat, u: Nat, v: Nat) -> Real:
    return sum(c_tc(1/2+2*U1_ep()*(real(11)-1),(32/2.721-(-89.46822))/11,c_am(m),U1_a(U1_sh(m,v)),U1_b(U1_sh(m,v)),x)*U1_Sx(m,u,v,x%2,x//2*2) for x in range(3))-8*U1_Wx(0,m,u,v)-4*U1_Wx(1,m,u,v)
@table(U1_M,U1_M)
def U1_h(p: Nat, r: Nat) -> Real:
    return sum(U1_Cf(p,u)*U1_h0(U1_ms(p),u,v)*U1_Cf(r,v) for u in range(U1_nb(U1_ms(p))) for v in range(U1_nb(U1_ms(r)))) if U1_ms(p)==U1_ms(r) else 0
@table(U1_D(),2*U1_M)
def U1_nm(d: Nat, p: Nat) -> Nat:
    return 1-sum(1 if U1_I(d,a)==p else 0 for a in range(11))
assert all(U1_nm(d,U1_I(d,a))==0 and U1_I(d,a)//U1_M==(0 if a<6 else 1) and all(U1_I(d,b)<U1_I(d,a) for b in range(a)) for d in range(U1_D()) for a in range(9+2))
def U1_en() -> Real:
    @table(U1_M,U1_M,U1_BN())
    def A(p: Nat, q: Nat, J: Nat) -> Real:
        return (sum(U1_Cf(p,u)*U1_Vp(U1_fl(U1_ms(p),u),q,U1_bp(U1_ky(p,q),J),U1_bq(U1_ky(p,q),J)) for u in range(U1_nb(U1_ms(p)))) if J<U1_bn(U1_ky(p,q)) else 0)
    @table(U1_M,U1_M,U1_BN())
    def B(p: Nat, q: Nat, J: Nat) -> Real:
        return (sum(U1_Cf(q,u)*A(p,U1_fl(U1_ms(q),u),J) for u in range(U1_nb(U1_ms(q)))) if J<U1_bn(U1_ky(p,q)) else 0)
    @table(U1_M,U1_M,U1_BN())
    def C(p: Nat, q: Nat, J: Nat) -> Real:
        return (sum(U1_Cf(p,u)*B(U1_bp(U1_ky(p,q),J),U1_bq(U1_ky(p,q),J),U1_ps(U1_fl(U1_ms(p),u),q)) for u in range(U1_nb(U1_ms(p)))) if J<U1_bn(U1_ky(p,q)) else 0)
    @table(U1_M,U1_M,U1_BN())
    def D(p: Nat, q: Nat, J: Nat) -> Real:
        return (sum(U1_Cf(q,u)*C(p,U1_fl(U1_ms(q),u),J) for u in range(U1_nb(U1_ms(q)))) if J<U1_bn(U1_ky(p,q)) else 0)
    def G(p: Nat, q: Nat, r: Nat, s: Nat) -> Real:
        return (D(r,s,U1_ps(p,q)) if U1_ky(p,q)==U1_ky(r,s) else 0)/2+(U1_h(p,r)/(real(11)-1) if q==s else 0)
    def H(p: Nat, q: Nat, r: Nat, s: Nat) -> Real:
        return G(p%U1_M,q%U1_M,r%U1_M,s%U1_M) if p//U1_M==r//U1_M and q//U1_M==s//U1_M else 0
    def f(x: Nat, y: Nat, c: Nat, d: Nat, k: Nat) -> Real:
        return (0 if 2<k else sum(0 if U1_nm(y,U1_I(x,a))+1<k else sum(((H(U1_I(x,a),U1_I(x,c_sk(a,b)),U1_I(y,c),U1_I(y,c_sk(c,d))) if (a+b+c+d)%2==0 else -H(U1_I(x,a),U1_I(x,c_sk(a,b)),U1_I(y,c),U1_I(y,c_sk(c,d)))) if sum(0 if U1_I(x,c_sk(a,c_sk(b,l)))==U1_I(y,c_sk(c,c_sk(d,l))) else 1 for l in range(9))==0 else 0) if U1_nm(y,U1_I(x,a))+U1_nm(y,U1_I(x,c_sk(a,b)))==k else 0 for b in range(9+1)) for a in range(9+2)))
    def g(x: Nat, y: Nat, m: Nat) -> Real:
        return (0 if 2<m else sum(0 if U1_nm(x,U1_I(y,c))+1<m else sum(f(x,y,c,d,sum(U1_nm(y,U1_I(x,l)) for l in range(9+2))) if U1_nm(x,U1_I(y,c))+U1_nm(x,U1_I(y,c_sk(c,d)))==m else 0 for d in range(9+1)) for c in range(9+2)))
    return sum(U1_w(x)*sum(g(x,y,sum(U1_nm(x,U1_I(y,l)) for l in range(9+2)))*U1_w(y) for y in range(U1_D())) for x in range(U1_D()))
assert show(U1_en())<0
# Left out here: 155 repetitive lines, which define U4_KpN, U4_KpC, U4_KpG, U4_Kpc, U4_Kpg, U4_KmN, U4_KmC, U4_KmG, U4_Kmc, U4_Kmg, U4_Kplo, U4_ep and more.

def L1_RN() -> Nat: ...
def L1_RC(i: Nat) -> Real: ...
def L1_RG(i: Nat) -> Real: ...
L1_Rn = L1_RN()
@table(L1_Rn)
def L1_Rc(t: Nat) -> Real:
    return L1_RC(t)
@table(L1_Rn)
def L1_Rg(t: Nat) -> Real:
    return abs(L1_RG(t))
def L1_KpN() -> Nat: ...
def L1_KpC(i: Nat) -> Real: ...
def L1_KpG(i: Nat) -> Real: ...
L1_Kpn = L1_KpN()
@table(L1_Kpn)
def L1_Kpc(t: Nat) -> Real:
    return L1_KpC(t)
@table(L1_Kpn)
def L1_Kpg(t: Nat) -> Real:
    return abs(L1_KpG(t))
def L1_KmN() -> Nat: ...
def L1_KmC(i: Nat) -> Real: ...
def L1_KmG(i: Nat) -> Real: ...
L1_Kmn = L1_KmN()
@table(L1_Kmn)
def L1_Kmc(t: Nat) -> Real:
    return L1_KmC(t)
@table(L1_Kmn)
def L1_Kmg(t: Nat) -> Real:
    return abs(L1_KmG(t))
def L1_Kplo(a: Real, s: Real) -> Real:
    return sum(L1_Kpc(t)*exp(-(L1_Kpg(t)*s)) if L1_Kpc(t)<0 else L1_Kpc(t)*exp(-(L1_Kpg(t)*a))*(1-L1_Kpg(t)*(s-a)) for t in range(L1_Kpn))
L1_Kptl = sum(L1_Kpc(t)*exp(-(L1_Kpg(t)*c_gr(94000))) if L1_Kpc(t)<0 else (L1_Kpc(t) if L1_Kpg(t)==0 else 0) for t in range(L1_Kpn))
def L1_ep() -> Real: ...
def L1_M0() -> Nat: ...
def L1_nb(i: Nat) -> Nat: ...
def L1_ms(i: Nat) -> Nat: ...
def L1_li(i: Nat) -> Nat: ...
def L1_fl(i: Nat, j: Nat) -> Nat: ...
def L1_sh(i: Nat, j: Nat) -> Nat: ...
def L1_sa(i: Nat) -> Real: ...
def L1_sb(i: Nat) -> Real: ...
def L1_sz(i: Nat) -> Real: ...
def L1_C0(i: Nat, j: Nat, k: Nat) -> Real: ...
def L1_bn(i: Nat) -> Nat: ...
def L1_bp(i: Nat, j: Nat) -> Nat: ...
def L1_bq(i: Nat, j: Nat) -> Nat: ...
def L1_ps(i: Nat, j: Nat) -> Nat: ...
def L1_ND() -> Nat: ...
def L1_du(i: Nat) -> Nat: ...
def L1_dv(i: Nat) -> Nat: ...
def L1_dn(i: Nat) -> Nat: ...
def L1_dd(i: Nat) -> Nat: ...
def L1_id(i: Nat, j: Nat) -> Nat: ...
def L1_BN() -> Nat: ...
def L1_Kmf(s: Real) -> Real:
    return sum(L1_Kmc(t)*exp(-(L1_Kmg(t)*s)) for t in range(L1_Kmn))
assert 0<=L1_ep() and c_gr(1)<=L1_ep()**2 and all(0<=L1_Kpc(t) for t in range(L1_Kpn)) and 1/sqrt(c_gr(94000))<=L1_Kptl and all(1/sqrt(c_gr(i+1+k))<=L1_Kplo(c_gr(i+1),c_gr(i+1+k))+L1_ep()/c_gr(i+1+1) for i in range(93999) for k in range(2))
assert all(0<=L1_Kmc(t) and 1<=L1_Kmg(t)*c_gr(94000) for t in range(L1_Kmn)) and L1_Kmf(c_gr(94000))*sqrt(c_gr(94000))<=1 and all(L1_Kmf(c_gr(i))*sqrt(c_gr(i+1))<=1.5-c_gr(i)/c_gr(i+1)/2 and L1_Kmf(c_gr(i+1))*sqrt(c_gr(i+1))<=1 for i in range(94000))
L1_M = L1_M0()
L1_NB = L1_nb(12)
assert 0<L1_M
assert all(L1_ms(p)<25 and L1_li(p)<L1_nb(L1_ms(p)) and L1_fl(L1_ms(p),L1_li(p))==p for p in range(L1_M))
assert all(L1_fl(m,i)<L1_M and L1_ms(L1_fl(m,i))==m and L1_li(L1_fl(m,i))==i for m in range(25) for i in range(L1_nb(m)))
def L1_ky(p: Nat, q: Nat) -> Nat:
    return L1_ms(p)+L1_ms(q)
assert all(L1_ps(p,q)<L1_bn(L1_ky(p,q)) and L1_bp(L1_ky(p,q),L1_ps(p,q))==p and L1_bq(L1_ky(p,q),L1_ps(p,q))==q for p in range(L1_M) for q in range(L1_M))
assert all(L1_bp(L,I)<L1_M and L1_bq(L,I)<L1_M and L1_ky(L1_bp(L,I),L1_bq(L,I))==L and L1_ps(L1_bp(L,I),L1_bq(L,I))==I for L in range(49) for I in range(L1_bn(L)))
def L1_a(s: Nat) -> Real:
    return c_pos(L1_sa(s))
def L1_b(s: Nat) -> Real:
    return c_pos(L1_sb(s))
def L1_Sx(m: Nat, u: Nat, v: Nat, k: Nat, j: Nat) -> Real:
    return c_ov(c_am(m)+k,L1_a(L1_sh(m,u))+L1_a(L1_sh(m,v)),L1_b(L1_sh(m,u)),L1_sz(L1_sh(m,u)),0,L1_b(L1_sh(m,v)),L1_sz(L1_sh(m,v)),j)
@table(25,L1_NB,L1_NB)
def L1_S(m: Nat, u: Nat, v: Nat) -> Real:
    return L1_Sx(m,u,v,0,0)
@table(25,L1_NB,L1_NB)
def L1_S1(m: Nat, i: Nat, j: Nat) -> Real:
    return sum(L1_C0(m,i,u)*L1_S(m,u,v)*L1_C0(m,j,v) for u in range(L1_nb(m)) for v in range(L1_nb(m)))
@table(25,L1_NB,L1_NB)
def L1_U(m: Nat, i: Nat, u: Nat) -> Real:
    return (1.0 if u==i else 0)-(sum(sum(L1_U(m,j,b)*L1_S1(m,b,i) for b in range(L1_nb(m)))/sum(L1_U(m,j,b)*L1_S1(m,b,j) for b in range(L1_nb(m)))*L1_U(m,j,u) for j in range(i)) if i<L1_nb(m) else 0)
@table(25,L1_NB)
def L1_nn(m: Nat, i: Nat) -> Real:
    return sum(L1_U(m,i,b)*L1_S1(m,b,i) for b in range(L1_nb(m)))
assert all(0<L1_nn(m,i) for m in range(25) for i in range(L1_nb(m)))
@table(L1_M,L1_NB)
def L1_Cf(p: Nat, u: Nat) -> Real:
    return 1/sqrt(L1_nn(L1_ms(p),L1_li(p)))*sum(L1_U(L1_ms(p),L1_li(p),b)*L1_C0(L1_ms(p),b,u) for b in range(L1_nb(L1_ms(p))))
def L1_so(p: Nat) -> Nat:
    return L1_sh(L1_ms(p),L1_li(p))
assert all(((L1_du(L1_id(p,r))==L1_so(p) and L1_dv(L1_id(p,r))==L1_so(r)) or (L1_du(L1_id(p,r))==L1_so(r) and L1_dv(L1_id(p,r))==L1_so(p))) and L1_dn(L1_id(p,r))==min((12-L1_ms(p))+(L1_ms(r)-12),(L1_ms(p)-12)+(12-L1_ms(r))) and L1_dd(L1_id(p,r))==(L1_ms(p)-L1_ms(r))+(L1_ms(r)-L1_ms(p)) for p in range(L1_M) for r in range(L1_M))
@table(L1_ND())
def L1_dA(I: Nat) -> Real:
    return L1_a(L1_du(I))+L1_a(L1_dv(I))
@table(L1_ND())
def L1_dB(I: Nat) -> Real:
    return L1_b(L1_du(I))+L1_b(L1_dv(I))
@table(L1_ND())
def L1_dZ(I: Nat) -> Real:
    return c_cen(L1_b(L1_du(I)),L1_sz(L1_du(I)),L1_b(L1_dv(I)),L1_sz(L1_dv(I)))
@table(L1_ND())
def L1_dK(I: Nat) -> Real:
    return c_kf(L1_b(L1_du(I)),L1_sz(L1_du(I)),L1_b(L1_dv(I)),L1_sz(L1_dv(I)))
@table(L1_ND(),L1_Rn)
def L1_ra(J: Nat, t: Nat) -> Real:
    return c_rd(L1_dA(J),L1_Rg(t))
@table(L1_ND(),L1_Rn)
def L1_rb(J: Nat, t: Nat) -> Real:
    return c_rd(L1_dB(J),L1_Rg(t))
@table(L1_ND(),L1_Rn,5)
def L1_cq(J: Nat, t: Nat, k: Nat) -> Real:
    return L1_Rc(t)*c_cf(L1_dA(J),L1_dB(J),L1_Rg(t),L1_dn(J),L1_dn(J)+L1_dd(J),k)*pi*sqrt(pi)
def L1_jj(I: Nat, J: Nat) -> Real:
    n=L1_dn(I)+(L1_dn(J)+L1_dd(J))
    e=-(L1_dB(I)*(L1_dZ(I)-L1_dZ(J))**2)
    return L1_dK(I)*L1_dK(J)*sum(exp(e*L1_rb(J,t)/(L1_dB(I)+L1_rb(J,t)))/sqrt(L1_dB(I)+L1_rb(J,t))*sum(L1_cq(J,t,k)*factorial(n-k)/(L1_dA(I)+L1_ra(J,t))**(n-k+1) for k in range(L1_dn(J)+1)) for t in range(L1_Rn))
@table(L1_ND(),L1_ND())
def L1_Jt(I: Nat, J: Nat) -> Real:
    return L1_jj(I,J) if J<=I and L1_dd(I)==L1_dd(J) else 0
def L1_Vp(p: Nat, q: Nat, r: Nat, s: Nat) -> Real:
    return L1_Jt(max(L1_id(p,r),L1_id(q,s)),min(L1_id(p,r),L1_id(q,s)))
def L1_nw() -> Nat: ...
def L1_oc(i: Nat) -> Real: ...
def L1_ok(i: Nat) -> Real: ...
def L1_oq(i: Nat, j: Nat) -> Real: ...
def L1_oa(i: Nat, j: Nat) -> Real: ...
def L1_cc() -> Real: ...
def L1_of(i: Nat) -> Real: ...
def L1_a0() -> Real: ...
def L1_as(i: Nat) -> Real: ...
def L1_et() -> Real: ...
def L1_de() -> Real: ...
def L1_ns() -> Nat: ...
def L1_cn(i: Nat) -> Nat: ...
def L1_sw(i: Nat) -> Real: ...
def L1_sl(i: Nat) -> Real: ...
def L1_sd(i: Nat) -> Real: ...
def L1_sn(i: Nat) -> Nat: ...
def L1_k(t: Nat) -> Real:
    return c_pos(L1_ok(t))
def L1_l(c: Nat, t: Nat) -> Real:
    return c_pos(L1_oa(c,t))
def L1_al(j: Nat) -> Real:
    return c_pos(L1_sl(j))
def L1_om(j: Nat) -> Real:
    return L1_al(j)+abs(L1_sd(j))
def L1_cw(j: Nat) -> Real:
    return c_pos(L1_sw(j))
L1_tk = 1/2-48*L1_ep()
L1_eta = c_pos(L1_et())
L1_del = c_pos(L1_de())
L1_Own = L1_nw()
@table(L1_Own)
def L1_Owc(t: Nat) -> Real:
    return L1_oc(t)*L1_oc(t)*c_gc(L1_k(t),L1_k(t))
@table(L1_Own)
def L1_Owg(t: Nat) -> Real:
    return c_rd(L1_k(t),L1_k(t))
L1_Onn = 1
@table(L1_Onn)
def L1_Onc(t: Nat) -> Real:
    return 1
@table(L1_Onn)
def L1_Ong(t: Nat) -> Real:
    return 0
L1_V0n = L1_Kmn+L1_Own
@table(L1_V0n)
def L1_V0c(t: Nat) -> Real:
    return (1)*L1_Kmc(t) if t<L1_Kmn else (-1)*L1_Owc(t-L1_Kmn)
@table(L1_V0n)
def L1_V0g(t: Nat) -> Real:
    return L1_Kmg(t) if t<L1_Kmn else L1_Owg(t-L1_Kmn)
L1_Vsn = L1_V0n+L1_Onn
@table(L1_Vsn)
def L1_Vsc(t: Nat) -> Real:
    return (1)*L1_V0c(t) if t<L1_V0n else (L1_cc())*L1_Onc(t-L1_V0n)
@table(L1_Vsn)
def L1_Vsg(t: Nat) -> Real:
    return L1_V0g(t) if t<L1_V0n else L1_Ong(t-L1_V0n)
def L1_Rlo(a: Real, s: Real) -> Real:
    return sum(L1_Rc(t)*exp(-(L1_Rg(t)*s)) if L1_Rc(t)<0 else L1_Rc(t)*exp(-(L1_Rg(t)*a))*(1-L1_Rg(t)*(s-a)) for t in range(L1_Rn))
L1_Rtl = sum(L1_Rc(t)*exp(-(L1_Rg(t)*c_gr(94000))) if L1_Rc(t)<0 else (L1_Rc(t) if L1_Rg(t)==0 else 0) for t in range(L1_Rn))
def L1_Vslo(a: Real, s: Real) -> Real:
    return sum(L1_Vsc(t)*exp(-(L1_Vsg(t)*s)) if L1_Vsc(t)<0 else L1_Vsc(t)*exp(-(L1_Vsg(t)*a))*(1-L1_Vsg(t)*(s-a)) for t in range(L1_Vsn))
L1_Vstl = sum(L1_Vsc(t)*exp(-(L1_Vsg(t)*c_gr(94000))) if L1_Vsc(t)<0 else (L1_Vsc(t) if L1_Vsg(t)==0 else 0) for t in range(L1_Vsn))
assert 1<=max(L1_Rtl,0)*L1_Vstl and all(1<=max(L1_Rlo(c_gr(i),c_gr(i+k)),0)*L1_Vslo(c_gr(i),c_gr(i+k)) for i in range(94000) for k in range(2))
L1_Sc0n = L1_nw()
@table(L1_Sc0n)
def L1_Sc0c(t: Nat) -> Real:
    return L1_oc(t)*L1_oq(0,t)*c_gc(L1_k(t),L1_l(0,t))
@table(L1_Sc0n)
def L1_Sc0g(t: Nat) -> Real:
    return c_rd(L1_k(t),L1_l(0,t))
L1_Ux0n = L1_Kpn+L1_Sc0n
@table(L1_Ux0n)
def L1_Ux0c(t: Nat) -> Real:
    return (8)*L1_Kpc(t) if t<L1_Kpn else (-1)*L1_Sc0c(t-L1_Kpn)
@table(L1_Ux0n)
def L1_Ux0g(t: Nat) -> Real:
    return L1_Kpg(t) if t<L1_Kpn else L1_Sc0g(t-L1_Kpn)
L1_U0n = L1_Ux0n+L1_Onn
@table(L1_U0n)
def L1_U0c(t: Nat) -> Real:
    return (1)*L1_Ux0c(t) if t<L1_Ux0n else (L1_of(0))*L1_Onc(t-L1_Ux0n)
@table(L1_U0n)
def L1_U0g(t: Nat) -> Real:
    return L1_Ux0g(t) if t<L1_Ux0n else L1_Ong(t-L1_Ux0n)
def L1_R0N() -> Nat: ...
def L1_R0C(i: Nat) -> Real: ...
def L1_R0G(i: Nat) -> Real: ...
L1_R0n = L1_R0N()
@table(L1_R0n)
def L1_R0c(t: Nat) -> Real:
    return L1_R0C(t)
@table(L1_R0n)
def L1_R0g(t: Nat) -> Real:
    return abs(L1_R0G(t))
def L1_R0lo(a: Real, s: Real) -> Real:
    return sum(L1_R0c(t)*exp(-(L1_R0g(t)*s)) if L1_R0c(t)<0 else L1_R0c(t)*exp(-(L1_R0g(t)*a))*(1-L1_R0g(t)*(s-a)) for t in range(L1_R0n))
L1_R0tl = sum(L1_R0c(t)*exp(-(L1_R0g(t)*c_gr(94000))) if L1_R0c(t)<0 else (L1_R0c(t) if L1_R0g(t)==0 else 0) for t in range(L1_R0n))
def L1_U0lo(a: Real, s: Real) -> Real:
    return sum(L1_U0c(t)*exp(-(L1_U0g(t)*s)) if L1_U0c(t)<0 else L1_U0c(t)*exp(-(L1_U0g(t)*a))*(1-L1_U0g(t)*(s-a)) for t in range(L1_U0n))
L1_U0tl = sum(L1_U0c(t)*exp(-(L1_U0g(t)*c_gr(94000))) if L1_U0c(t)<0 else (L1_U0c(t) if L1_U0g(t)==0 else 0) for t in range(L1_U0n))
assert 1<=max(L1_R0tl,0)*L1_U0tl and all(1<=max(L1_R0lo(c_gr(i),c_gr(i+k)),0)*L1_U0lo(c_gr(i),c_gr(i+k)) for i in range(94000) for k in range(2))
def L1_U0w(w: Real, n: Nat, A: Real, b: Real, z: Real, c: Real, y: Real) -> Real:
    p=b+c
    e=-(p*(c_cen(b,z,c,y)-w)**2)
    return c_kf(b,z,c,y)*c_pl(1,n)*sqrt(pi)*sum(L1_U0c(t)*exp(e*L1_U0g(t)/(p+L1_U0g(t)))/((A+L1_U0g(t))**(n+1)*sqrt(p+L1_U0g(t))) for t in range(L1_U0n))
def L1_R0w(w: Real, n: Nat, A: Real, b: Real, z: Real, c: Real, y: Real) -> Real:
    p=b+c
    e=-(p*(c_cen(b,z,c,y)-w)**2)
    return c_kf(b,z,c,y)*c_pl(1,n)*sqrt(pi)*sum(L1_R0c(t)*exp(e*L1_R0g(t)/(p+L1_R0g(t)))/((A+L1_R0g(t))**(n+1)*sqrt(p+L1_R0g(t))) for t in range(L1_R0n))
L1_Ha0n = L1_ns()
@table(L1_Ha0n)
def L1_Ha0c(t: Nat) -> Real:
    return L1_cw(t)*(L1_om(t)*(2*real(L1_sn(t))+3)-3*L1_al(t)+(L1_om(t)**2-L1_al(t)**2)/(L1_al(t)/1000)) if L1_cn(t)==0 else 0
@table(L1_Ha0n)
def L1_Ha0g(t: Nat) -> Real:
    return L1_al(t)
L1_Hb0n = L1_ns()
@table(L1_Hb0n)
def L1_Hb0c(t: Nat) -> Real:
    return L1_cw(t)*((L1_om(t)**2-L1_al(t)**2)/(L1_al(t)/1000)) if L1_cn(t)==0 else 0
@table(L1_Hb0n)
def L1_Hb0g(t: Nat) -> Real:
    return L1_al(t)*0.999
L1_Hc0n = L1_Ha0n+L1_Hb0n
@table(L1_Hc0n)
def L1_Hc0c(t: Nat) -> Real:
    return (1)*L1_Ha0c(t) if t<L1_Ha0n else (-1)*L1_Hb0c(t-L1_Ha0n)
@table(L1_Hc0n)
def L1_Hc0g(t: Nat) -> Real:
    return L1_Ha0g(t) if t<L1_Ha0n else L1_Hb0g(t-L1_Ha0n)
L1_Hd0n = L1_U0n+L1_Onn
@table(L1_Hd0n)
def L1_Hd0c(t: Nat) -> Real:
    return (1+L1_eta)*L1_U0c(t) if t<L1_U0n else (-L1_as(0))*L1_Onc(t-L1_U0n)
@table(L1_Hd0n)
def L1_Hd0g(t: Nat) -> Real:
    return L1_U0g(t) if t<L1_U0n else L1_Ong(t-L1_U0n)
L1_He0n = L1_Hc0n+L1_Hd0n
@table(L1_He0n)
def L1_He0c(t: Nat) -> Real:
    return (1)*L1_Hc0c(t) if t<L1_Hc0n else (-1)*L1_Hd0c(t-L1_Hc0n)
@table(L1_He0n)
def L1_He0g(t: Nat) -> Real:
    return L1_Hc0g(t) if t<L1_Hc0n else L1_Hd0g(t-L1_Hc0n)
def L1_He0lo(a: Real, s: Real) -> Real:
    return sum(L1_He0c(t)*exp(-(L1_He0g(t)*s)) if L1_He0c(t)<0 else L1_He0c(t)*exp(-(L1_He0g(t)*a))*(1-L1_He0g(t)*(s-a)) for t in range(L1_He0n))
L1_He0tl = sum(L1_He0c(t)*exp(-(L1_He0g(t)*c_gr(94000))) if L1_He0c(t)<0 else (L1_He0c(t) if L1_He0g(t)==0 else 0) for t in range(L1_He0n))
assert 0<=L1_He0tl and all(0<=L1_He0lo(c_gr(i),c_gr(i+k)) for i in range(94000) for k in range(2))
# Left out here: 85 repetitive lines, which define L1_Sc1c, L1_Sc1g, L1_Ux1c, L1_Ux1g, L1_U1c, L1_U1g, L1_R1N, L1_R1C, L1_R1G, L1_R1c, L1_R1g, L1_R1lo and more.

def L1_Xb0(i: Nat) -> Nat: ...
def L1_Xb1(i: Nat) -> Nat: ...
def L1_Xb2(i: Nat) -> Nat: ...
def L1_Xb3(i: Nat) -> Nat: ...
def L1_Xb4(i: Nat) -> Nat: ...
def L1_Xb5(i: Nat) -> Nat: ...
def L1_Xb(i: Nat) -> Nat:
    return L1_Xb0(i)+256*(L1_Xb1(i)+256*(L1_Xb2(i)+256*(L1_Xb3(i)+256*(L1_Xb4(i)+256*L1_Xb5(i)))))
def L1_nF(i: Nat) -> Nat: ...
def L1_nG(i: Nat) -> Nat: ...
def L1_NF() -> Nat: ...
def L1_NT() -> Nat: ...
def L1_NR() -> Nat: ...
def L1_ty(i: Nat, j: Nat) -> Nat: ...
def L1_sc(i: Nat, j: Nat) -> Nat: ...
def L1_pk(i: Nat, j: Nat) -> Nat: ...
def L1_pj(i: Nat, j: Nat) -> Nat: ...
def L1_pa(i: Nat, j: Nat) -> Real: ...
def L1_pb(i: Nat, j: Nat) -> Real: ...
def L1_pz(i: Nat, j: Nat) -> Real: ...
def L1_fi(i: Nat, j: Nat, k: Nat, l: Nat) -> Nat: ...
def L1_CF(i: Nat, j: Nat, k: Nat) -> Real: ...
def L1_rid(i: Nat, j: Nat) -> Nat: ...
def L1_rm(i: Nat) -> Nat: ...
def L1_ri(i: Nat) -> Nat: ...
def L1_Xo(i: Nat) -> Nat: ...
def L1_Xr(i: Nat, j: Nat) -> Real: ...
def L1_Xc(i: Nat, j: Nat) -> Real: ...
def L1_hd(i: Nat, j: Nat) -> Real: ...
def L1_yd(i: Nat, j: Nat) -> Real: ...
def L1_zd(i: Nat, j: Nat) -> Real: ...
def L1_s2() -> Real: ...
def L1_nq() -> Real: ...
def L1_gc(i: Nat) -> Real: ...
assert sum(L1_cw(j) for j in range(L1_ns()))<=L1_tk and L1_as(0)+L1_as(1)+L1_del<=L1_a0() and all(L1_sn(j)<=12 and L1_cn(j)<2 for j in range(L1_ns()))
def L1_nT(a: Nat) -> Nat:
    return L1_nF(a)+L1_nG(a)
def L1_Ty(a: Nat, i: Nat) -> Nat:
    return 0 if i<L1_nF(a) else 1+L1_ty(a,i)%3
def L1_Pk(a: Nat, i: Nat) -> Nat:
    return L1_pk(a,i) if i<L1_nF(a) else 0
def L1_Pj(a: Nat, i: Nat) -> Nat:
    return L1_pj(a,i) if i<L1_nF(a) else 0
@table(13,L1_NT())
def L1_Pa(a: Nat, i: Nat) -> Real:
    return L1_om(L1_sc(a,i))/2+L1_al(L1_sc(a,i))/2 if L1_sc(a,i)<L1_ns() else c_pos(L1_pa(a,i))
@table(13,L1_NT())
def L1_Pb(a: Nat, i: Nat) -> Real:
    return L1_om(L1_sc(a,i))/2+L1_al(L1_sc(a,i))/2 if L1_sc(a,i)<L1_ns() else c_pos(L1_pb(a,i))
@table(13,L1_NT())
def L1_Pz(a: Nat, i: Nat) -> Real:
    return c_zz(L1_cn(L1_sc(a,i))) if L1_sc(a,i)<L1_ns() else L1_pz(a,i)
assert all(L1_sn(j)<=a+2*k+l or (L1_fi(j,a,k,l)<L1_nF(a) and L1_sc(a,L1_fi(j,a,k,l))==j and L1_Pk(a,L1_fi(j,a,k,l))==k and L1_Pj(a,L1_fi(j,a,k,l))==l) for j in range(L1_ns()) for a in range(13) for k in range(13) for l in range(13))
assert all(L1_nb(m)<=L1_nF(c_am(m)) and all(L1_Pk(c_am(m),u)==0 and L1_Pj(c_am(m),u)==0 and L1_Pa(c_am(m),u)==L1_a(L1_sh(m,u)) and L1_Pb(c_am(m),u)==L1_b(L1_sh(m,u)) and L1_Pz(c_am(m),u)==L1_sz(L1_sh(m,u)) for u in range(L1_nb(m))) for m in range(25))
assert all(L1_rm(L1_rid(a,i))==a and L1_ri(L1_rid(a,i))==i for a in range(13) for i in range(L1_nT(a)))
def L1_wt(j: Nat) -> Real:
    return L1_cw(j)*(2*L1_om(j)*L1_sn(j))
@table(13,L1_NF(),L1_NF())
def L1_Bm(a: Nat, i: Nat, j: Nat) -> Real:
    return (sum(L1_CF(a,i,l)*L1_CF(a,j,l) for l in range(L1_nF(a))) if L1_sc(a,i)==L1_sc(a,j) else 0) if L1_sc(a,i)<L1_ns() else (0.000000000000000001 if i==j else 0)
def L1_So(a: Nat, i: Nat, j: Nat) -> Real:
    return c_ov(a+L1_Pk(a,i)+L1_Pk(a,j),L1_om(L1_sc(a,i))/2+L1_om(L1_sc(a,j))/2,L1_om(L1_sc(a,i))/2,L1_Pz(a,i),L1_Pj(a,i),L1_om(L1_sc(a,j))/2,L1_Pz(a,j),L1_Pj(a,j))
def L1_Sg(a: Nat, i: Nat, j: Nat) -> Real:
    return (L1_wt(L1_sc(a,i))*L1_So(a,i,j) if L1_sc(a,j)==L1_sc(a,i) else 0) if L1_sc(a,i)<L1_ns() else (1.0 if i==j else 0)
assert all(psd(L1_nF(a)+L1_nF(a),lambda i,j: (L1_Sg(a,i,j) if j<L1_nF(a) else ((-(2*L1_wt(L1_sc(a,i))) if L1_sc(a,i)<L1_ns() else 0) if j-L1_nF(a)==i else 0)) if i<L1_nF(a) else (0 if j<L1_nF(a) else L1_Bm(a,i-L1_nF(a),j-L1_nF(a)))) for a in range(13))
def L1_ov(a: Nat, i: Nat, j: Nat, x: Nat, y: Nat) -> Real:
    return c_ov(a+(L1_Pk(a,i)+x%2)+(L1_Pk(a,j)+y%2),L1_Pa(a,i)+L1_Pa(a,j),L1_Pb(a,i),L1_Pz(a,i),L1_Pj(a,i)+x//2*2,L1_Pb(a,j),L1_Pz(a,j),L1_Pj(a,j)+y//2*2)
def L1_nr(a: Nat, i: Nat) -> Nat:
    return 3 if L1_Ty(a,i)==1 else 1
@table(13,L1_NT(),3)
def L1_cr(a: Nat, i: Nat, x: Nat) -> Real:
    return c_tc(L1_tk,L1_a0(),a,L1_Pa(a,i),L1_Pb(a,i),x) if L1_Ty(a,i)==1 else -1
def L1_RR(a: Nat, i: Nat, j: Nat) -> Real:
    return sum(L1_cr(a,i,x)*L1_ov(a,i,j,x,y)*L1_cr(a,j,y) for x in range(L1_nr(a,i)) for y in range(L1_nr(a,j)))
def L1_TT(a: Nat, i: Nat, j: Nat) -> Real:
    return sum(L1_cr(a,j,y)*L1_ov(a,i,j,0,y) for y in range(L1_nr(a,j))) if L1_Ty(a,i)==1 and L1_Ty(a,j)==1 else 0
def L1_SS(s: Nat, t: Nat, a: Nat, i: Nat, j: Nat) -> Real:
    return L1_ov(a,i,j,0,0) if L1_Ty(a,i)==s and L1_Ty(a,j)==t else 0
def L1_WU0(a: Nat, i: Nat, j: Nat) -> Real:
    return L1_U0w(c_zz(0),a,L1_Pa(a,i)+L1_Pa(a,j),L1_Pb(a,i),L1_Pz(a,i),L1_Pb(a,j),L1_Pz(a,j)) if L1_Ty(a,i)==1 and L1_Ty(a,j)==1 else 0
def L1_WU1(a: Nat, i: Nat, j: Nat) -> Real:
    return L1_U1w(c_zz(1),a,L1_Pa(a,i)+L1_Pa(a,j),L1_Pb(a,i),L1_Pz(a,i),L1_Pb(a,j),L1_Pz(a,j)) if L1_Ty(a,i)==1 and L1_Ty(a,j)==1 else 0
def L1_WR0(a: Nat, i: Nat, j: Nat) -> Real:
    return L1_R0w(c_zz(0),a,L1_Pa(a,i)+L1_Pa(a,j),L1_Pb(a,i),L1_Pz(a,i),L1_Pb(a,j),L1_Pz(a,j)) if L1_Ty(a,i)==2 and L1_Ty(a,j)==2 else 0
def L1_WR1(a: Nat, i: Nat, j: Nat) -> Real:
    return L1_R1w(c_zz(1),a,L1_Pa(a,i)+L1_Pa(a,j),L1_Pb(a,i),L1_Pz(a,i),L1_Pb(a,j),L1_Pz(a,j)) if L1_Ty(a,i)==3 and L1_Ty(a,j)==3 else 0
def L1_Hf(a: Nat, i: Nat, j: Nat) -> Real:
    return L1_TT(a,i,j)-(1+1/L1_eta)*(L1_WU0(a,i,j)+L1_WU1(a,i,j))-(L1_WR0(a,i,j)+L1_WR1(a,i,j)-L1_SS(2,1,a,i,j)-L1_SS(3,1,a,i,j)-L1_SS(1,2,a,i,j)-L1_SS(1,3,a,i,j))/L1_eta-L1_RR(a,i,j)/L1_del
@table(L1_NR(),L1_NT())
def L1_Ht(r: Nat, j: Nat) -> Real:
    return (2*L1_Hf(L1_rm(r),L1_ri(r),j) if j<L1_ri(r) else L1_Hf(L1_rm(r),L1_ri(r),j)) if j<L1_ri(r)+1 else 0
def L1_X0(a: Nat, i: Nat, c: Nat) -> Real:
    z=L1_Xb(L1_Xo(a)+i*L1_nF(a)+c)
    return L1_Xr(a,i)*L1_Xc(a,c)*(real(z//2) if z%2==0 else -real((z+1)//2))
@table(13,L1_NF(),L1_NT())
def L1_X1(a: Nat, c: Nat, i: Nat) -> Real:
    return sum(L1_CF(a,c,c+l)*L1_X0(a,i,c+l) if L1_sc(a,c+l)==L1_sc(a,c) else 0 for l in range(min(60,L1_nF(a)-c))) if i<L1_nT(a) else 0
@table(13,L1_NF(),L1_NT())
def L1_X(a: Nat, c: Nat, i: Nat) -> Real:
    return sum(L1_CF(a,i,i+l)*L1_X1(a,c,i+l) for l in range(min(60,L1_nF(a)-i))) if i<L1_nF(a) else L1_X1(a,c,i)
@table(13,L1_NF(),L1_NT())
def L1_HX(a: Nat, c: Nat, i: Nat) -> Real:
    return sum(L1_Ht(L1_rid(a,i),j)*L1_X(a,c,j) for j in range(i+1)) if c<L1_nF(a) and i<L1_nT(a) else 0
@table(13,L1_NF(),L1_NT())
def L1_Ot(a: Nat, i: Nat, j: Nat) -> Real:
    return L1_SS(0,1,a,i,j) if j<L1_nT(a) else 0
@table(13,L1_NF(),L1_NF())
def L1_Em(a: Nat, c: Nat, i: Nat) -> Real:
    return ((real(1) if i==c else 0)-sum(L1_Ot(a,i,j)*L1_X(a,c,j) for j in range(L1_nT(a)))) if c<L1_nF(a) and i<L1_nF(a) else 0
@table(13,L1_NF(),L1_NF())
def L1_Gx(a: Nat, c: Nat, i: Nat) -> Real:
    return 2*L1_X(a,c,i)-sum(L1_Bm(a,i,l)*L1_Em(a,c,l) for l in range(L1_nF(a)))
@table(13,L1_NF(),L1_NF())
def L1_Fm(a: Nat, c: Nat, d: Nat) -> Real:
    return sum(L1_X(a,c,i)*L1_HX(a,d,i) for i in range(L1_nT(a)))+sum(L1_Em(a,c,i)*L1_Gx(a,d,i) for i in range(L1_nF(a))) if c<L1_nF(a) and d<L1_nF(a) else 0
def L1_h(p: Nat, r: Nat) -> Real:
    return L1_hd(p,r) if L1_ms(p)==L1_ms(r) else 0
def L1_Am(m: Nat, u: Nat, v: Nat) -> Real:
    return sum(L1_Cf(L1_fl(m,i),u)*L1_Cf(L1_fl(m,j),v)*L1_hd(L1_fl(m,i),L1_fl(m,j)) for i in range(L1_nb(m)) for j in range(L1_nb(m)))
assert all(psd(L1_nF(c_am(m)),lambda c,d: L1_Fm(c_am(m),c,d)+-(L1_Am(m,c,d) if c<L1_nb(m) and d<L1_nb(m) else 0)) for m in range(25))
def L1_kg(p: Nat, q: Nat) -> Nat:
    return L1_ms(p)+24-L1_ms(q)
def L1_Gb0(i: Nat) -> Nat: ...
def L1_Gb1(i: Nat) -> Nat: ...
def L1_Gb2(i: Nat) -> Nat: ...
def L1_Gb3(i: Nat) -> Nat: ...
def L1_Gb4(i: Nat) -> Nat: ...
def L1_Gb5(i: Nat) -> Nat: ...
def L1_Gb(i: Nat) -> Nat:
    return L1_Gb0(i)+256*(L1_Gb1(i)+256*(L1_Gb2(i)+256*(L1_Gb3(i)+256*(L1_Gb4(i)+256*L1_Gb5(i)))))
def L1_Gs(i: Nat, j: Nat) -> Real: ...
def L1_Gn(i: Nat) -> Nat: ...
def L1_GK() -> Nat: ...
def L1_Gc(i: Nat, j: Nat) -> Nat: ...
def L1_Go(i: Nat, j: Nat) -> Nat: ...
def L1_Gm(i: Nat, j: Nat) -> Nat: ...
def L1_Gr(i: Nat, j: Nat, k: Nat) -> Nat: ...
def L1_Gw(i: Nat, j: Nat, k: Nat) -> Nat: ...
def L1_Gd(p: Nat, q: Nat, L: Nat, k: Nat) -> Nat:
    c=L1_Gc(L,k)
    w=L1_Gw(p,q,c)
    z=(0 if w==0 else L1_Gb(L1_Go(L,k)+L1_Gr(p,q,c)))
    v=(z+1)//2*L1_Gm(L,k)*(w//2)
    return 67108864+v if (z+w)%2==0 else 67108864-v
@table(L1_M,L1_M,L1_GK())
def L1_GX(p: Nat, q: Nat, k: Nat) -> Nat:
    return L1_Gd(p,q,L1_kg(p,q),k) if k<L1_Gn(L1_kg(p,q)) else 0
@table(L1_M,L1_M,L1_GK())
def L1_Gv(p: Nat, q: Nat, k: Nat) -> Real:
    return L1_Gs(p,q)*(real(L1_GX(p,q,k))-67108864)
@table(L1_M,L1_M)
def L1_Gt(p: Nat, q: Nat) -> Nat:
    return sum(L1_GX(p,q,k) for k in range(L1_Gn(L1_kg(p,q))))
@table(L1_M,L1_M)
def L1_Gz(p: Nat, q: Nat) -> Nat:
    return 0 if L1_Gs(p,q)==0 else 1
def L1_Gg(p: Nat, q: Nat, r: Nat, s: Nat) -> Real:
    return 0 if L1_Gz(p,q)==0 or L1_Gz(r,s)==0 or L1_kg(r,s)!=L1_kg(p,q) else L1_Gs(p,q)*L1_Gs(r,s)*(real(sum(L1_GX(p,q,k)*L1_GX(r,s,k) for k in range(L1_Gn(L1_kg(p,q)))))-real(67108864)*(L1_Gt(p,q)+L1_Gt(r,s))+real(67108864)*67108864*L1_Gn(L1_kg(p,q)))
def L1_Tb0(i: Nat) -> Nat: ...
def L1_Tb1(i: Nat) -> Nat: ...
def L1_Tb2(i: Nat) -> Nat: ...
def L1_Tb3(i: Nat) -> Nat: ...
def L1_Tb4(i: Nat) -> Nat: ...
def L1_Tb5(i: Nat) -> Nat: ...
def L1_Tb(i: Nat) -> Nat:
    return L1_Tb0(i)+256*(L1_Tb1(i)+256*(L1_Tb2(i)+256*(L1_Tb3(i)+256*(L1_Tb4(i)+256*L1_Tb5(i)))))
def L1_Ts(i: Nat, j: Nat) -> Real: ...
def L1_Tn(i: Nat) -> Nat: ...
def L1_TK() -> Nat: ...
def L1_Tc(i: Nat, j: Nat) -> Nat: ...
def L1_To(i: Nat, j: Nat) -> Nat: ...
def L1_Tm(i: Nat, j: Nat) -> Nat: ...
def L1_Tr(i: Nat, j: Nat, k: Nat) -> Nat: ...
def L1_Tw(i: Nat, j: Nat, k: Nat) -> Nat: ...
def L1_Td(p: Nat, q: Nat, L: Nat, k: Nat) -> Nat:
    c=L1_Tc(L,k)
    w=L1_Tw(p,q,c)
    z=(0 if w==0 else L1_Tb(L1_To(L,k)+L1_Tr(p,q,c)))
    v=(z+1)//2*L1_Tm(L,k)*(w//2)
    return 67108864+v if (z+w)%2==0 else 67108864-v
@table(L1_M,L1_M,L1_TK())
def L1_TX(p: Nat, q: Nat, k: Nat) -> Nat:
    return L1_Td(p,q,L1_kg(p,q),k) if k<L1_Tn(L1_kg(p,q)) else 0
@table(L1_M,L1_M,L1_TK())
def L1_Tv(p: Nat, q: Nat, k: Nat) -> Real:
    return L1_Ts(p,q)*(real(L1_TX(p,q,k))-67108864)
@table(L1_M,L1_M)
def L1_Tt(p: Nat, q: Nat) -> Nat:
    return sum(L1_TX(p,q,k) for k in range(L1_Tn(L1_kg(p,q))))
@table(L1_M,L1_M)
def L1_Tz(p: Nat, q: Nat) -> Nat:
    return 0 if L1_Ts(p,q)==0 else 1
def L1_Tg(p: Nat, q: Nat, r: Nat, s: Nat) -> Real:
    return 0 if L1_Tz(p,q)==0 or L1_Tz(r,s)==0 or L1_kg(r,s)!=L1_kg(p,q) else L1_Ts(p,q)*L1_Ts(r,s)*(real(sum(L1_TX(p,q,k)*L1_TX(r,s,k) for k in range(L1_Tn(L1_kg(p,q)))))-real(67108864)*(L1_Tt(p,q)+L1_Tt(r,s))+real(67108864)*67108864*L1_Tn(L1_kg(p,q)))
def L1_Lb0(i: Nat) -> Nat: ...
def L1_Lb1(i: Nat) -> Nat: ...
def L1_Lb2(i: Nat) -> Nat: ...
def L1_Lb3(i: Nat) -> Nat: ...
def L1_Lb4(i: Nat) -> Nat: ...
def L1_Lb5(i: Nat) -> Nat: ...
def L1_Lb(i: Nat) -> Nat:
    return L1_Lb0(i)+256*(L1_Lb1(i)+256*(L1_Lb2(i)+256*(L1_Lb3(i)+256*(L1_Lb4(i)+256*L1_Lb5(i)))))
def L1_Ls(i: Nat, j: Nat) -> Real: ...
def L1_Ln(i: Nat) -> Nat: ...
def L1_LK() -> Nat: ...
def L1_Lc(i: Nat, j: Nat) -> Nat: ...
def L1_Lo(i: Nat, j: Nat) -> Nat: ...
def L1_Lm(i: Nat, j: Nat) -> Nat: ...
def L1_Lr(i: Nat, j: Nat, k: Nat) -> Nat: ...
def L1_Lw(i: Nat, j: Nat, k: Nat) -> Nat: ...
def L1_Ld(p: Nat, q: Nat, L: Nat, k: Nat) -> Nat:
    c=L1_Lc(L,k)
    w=L1_Lw(p,q,c)
    z=(0 if w==0 else L1_Lb(L1_Lo(L,k)+L1_Lr(p,q,c)))
    v=(z+1)//2*L1_Lm(L,k)*(w//2)
    return 67108864+v if (z+w)%2==0 else 67108864-v
@table(L1_M,L1_M,L1_LK())
def L1_LX(p: Nat, q: Nat, k: Nat) -> Nat:
    return L1_Ld(p,q,L1_ky(p,q),k) if k<L1_Ln(L1_ky(p,q)) else 0
@table(L1_M,L1_M,L1_LK())
def L1_Lv(p: Nat, q: Nat, k: Nat) -> Real:
    return L1_Ls(p,q)*(real(L1_LX(p,q,k))-67108864)
@table(L1_M,L1_M)
def L1_Lt(p: Nat, q: Nat) -> Nat:
    return sum(L1_LX(p,q,k) for k in range(L1_Ln(L1_ky(p,q))))
@table(L1_M,L1_M)
def L1_Lz(p: Nat, q: Nat) -> Nat:
    return 0 if L1_Ls(p,q)==0 else 1
def L1_Lg(p: Nat, q: Nat, r: Nat, s: Nat) -> Real:
    return 0 if L1_Lz(p,q)==0 or L1_Lz(r,s)==0 or L1_ky(r,s)!=L1_ky(p,q) else L1_Ls(p,q)*L1_Ls(r,s)*(real(sum(L1_LX(p,q,k)*L1_LX(r,s,k) for k in range(L1_Ln(L1_ky(p,q)))))-real(67108864)*(L1_Lt(p,q)+L1_Lt(r,s))+real(67108864)*67108864*L1_Ln(L1_ky(p,q)))
@table(L1_LK(),L1_M,L1_M)
def L1_L1(k: Nat, p: Nat, q: Nat) -> Real:
    return sum(L1_Cf(L1_fl(L1_ms(q),i),L1_li(q))*L1_Lv(p,L1_fl(L1_ms(q),i),k) for i in range(L1_nb(L1_ms(q)))) if k<L1_Ln(L1_ky(p,q)) else 0
@table(L1_LK(),L1_M,L1_M)
def L1_L2(k: Nat, p: Nat, q: Nat) -> Real:
    return sum(L1_Cf(L1_fl(L1_ms(p),i),L1_li(p))*L1_L1(k,L1_fl(L1_ms(p),i),q) for i in range(L1_nb(L1_ms(p)))) if k<L1_Ln(L1_ky(p,q)) else 0
def L1_hn(L: Nat) -> Nat: ...
def L1_sx(L: Nat, k: Nat) -> Nat: ...
def L1_sy(e: Nat) -> Real:
    return real(1) if e==0 else -1
def L1_hw(p: Nat, q: Nat) -> Real:
    return 1/2 if p==q else 1
assert all(L1_hn(L)<=L1_bn(L) and all((I<L1_hn(L) and L1_bp(L,I)<=L1_bq(L,I)) or (L1_hn(L)<=I and L1_bq(L,I)<L1_bp(L,I)) for I in range(L1_bn(L))) for L in range(49))
assert all(L1_Lv(q,p,k)==L1_sy(L1_sx(L1_ky(p,q),k))*L1_Lv(p,q,k) for p in range(L1_M) for q in range(L1_M) for k in range(L1_Ln(L1_ky(p,q))))
assert all(L1_sx(L,k)<2 for L in range(49) for k in range(L1_Ln(L)))
@table(33,L1_LK(),L1_hn(24))
def L1_L3(L: Nat, k: Nat, I: Nat) -> Real:
    return L1_hw(L1_bp(L,I),L1_bq(L,I))*L1_L2(k,L1_bp(L,I),L1_bq(L,I)) if k<L1_Ln(L) and I<L1_hn(L) else 0
def L1_Rf(L: Nat, I: Nat, J: Nat, e: Nat) -> Real:
    return L1_Vp(L1_bp(L,I),L1_bq(L,I),L1_bp(L,J),L1_bq(L,J))+L1_sy(e)*L1_Vp(L1_bp(L,I),L1_bq(L,I),L1_bq(L,J),L1_bp(L,J))
@table(L1_M,L1_M,2,L1_hn(24))
def L1_Rt(p: Nat, q: Nat, e: Nat, J: Nat) -> Real:
    return L1_Rf(L1_ky(p,q),L1_ps(p,q),J,e) if p<=q and J<L1_hn(L1_ky(p,q)) else 0
def L1_RL0(p: Nat, q: Nat, k: Nat, L: Nat, e: Nat) -> Real:
    return sum(L1_Rt(p,q,e,J)*L1_L3(L,k,J) for J in range(L1_hn(L)))
@table(L1_M,L1_M,L1_LK())
def L1_RL(p: Nat, q: Nat, k: Nat) -> Real:
    return L1_RL0(p,q,k,L1_ky(p,q),L1_sx(L1_ky(p,q),k)) if p<=q and k<L1_Ln(L1_ky(p,q)) else 0
@table(L1_LK(),L1_M,L1_M)
def L1_RM(k: Nat, p: Nat, q: Nat) -> Real:
    return L1_RL(p,q,k)
@table(49,L1_LK(),L1_LK())
def L1_LL(L: Nat, k: Nat, l: Nat) -> Real:
    return 2*sum(L1_L3(L,k,I)*L1_RM(l,L1_bp(L,I),L1_bq(L,I)) for I in range(L1_hn(L))) if k<L1_Ln(L) and l<L1_Ln(L) and L1_sx(L,k)==L1_sx(L,l) else 0
assert all(psd(L1_Ln(L),lambda k,l: (real(1) if k==l else 0)-L1_LL(L,k,l)) for L in range(49))
def L1_dl(p: Nat, q: Nat) -> Real:
    return real(1) if p==q else 0
@table(L1_M,L1_M)
def L1_Y(p: Nat, r: Nat) -> Real:
    return sum(L1_yd(p,k)*L1_yd(r,k) for k in range(L1_M))-sum(L1_zd(p,k)*L1_zd(r,k) for k in range(L1_M))-abs(L1_s2())*L1_dl(p,r)
assert all(L1_ms(p)==L1_ms(r) or L1_Y(p,r)==0 for p in range(L1_M) for r in range(L1_M))
L1_ww = abs(L1_nq())+abs(L1_s2())*(real(11)-1)+2*sum(L1_zd(p,k)*L1_zd(p,k) for k in range(L1_M) for p in range(L1_M))
def L1_f(p: Nat, q: Nat, r: Nat, s: Nat) -> Real:
    return L1_Tg(r,p,q,s)+2*L1_Tg(s,p,q,r)-L1_Gg(r,p,q,s)+L1_Y(p,r)*L1_dl(q,s)
def L1_Dm(p: Nat, q: Nat, r: Nat, s: Nat) -> Real:
    return L1_Lg(p,q,r,s)+L1_f(p,q,r,s)+L1_f(q,p,s,r)
def L1_cg(L: Nat, k: Nat) -> Real:
    return L1_gc(k) if L==24 else 0
def L1_Qm(p: Nat, s: Nat) -> Real:
    return L1_h(p,s)-sum(L1_Gg(r,p,r,s) for r in range(L1_M))-3*sum(L1_Tg(r,p,r,s) for r in range(L1_M))-2*sum(L1_Gv(p,s,k)*L1_cg(L1_kg(p,s),k) for k in range(L1_Gn(L1_kg(p,s))))-(real(11)-1)*L1_Y(p,s)+L1_ww*L1_dl(p,s)
assert psd(L1_M,lambda p,s: L1_Qm(p,s))
L1_ko = sum((real(11)*(L1_oc(t)*L1_oc(t)*c_gc(L1_k(t),L1_k(t)))+L1_oq(0,t)*L1_oq(0,t)*c_gc(L1_l(0,t),L1_l(0,t))+L1_oq(1,t)*L1_oq(1,t)*c_gc(L1_l(1,t),L1_l(1,t)))/2+L1_oq(0,t)*L1_oq(1,t)*c_gc(L1_l(0,t),L1_l(1,t))*exp(-(c_rd(L1_l(0,t),L1_l(1,t))*2.721**2)) for t in range(L1_nw()))
L1_c0 = 11*(L1_of(0)+L1_of(1)-L1_a0()-L1_cc()*(real(11)-1)/2)-L1_ko
L1_E0 = -sum(L1_cg(L,k)*L1_cg(L,k) for L in range(49) for k in range(L1_Gn(L)))-11*L1_ww
assert -90.05123<=show(L1_E0+L1_c0+32/2.721)
def L1_Df(e: Nat, p: Nat, q: Nat, r: Nat, s: Nat) -> Real:
    return (L1_dl(p,r)*L1_dl(q,s) if e==1 and p==q else 0)+(L1_Dm(p,q,r,s)+L1_sy(e)*L1_Dm(p,q,s,r))
assert all(psd(L1_hn(7*x+y),lambda I,J: L1_Df(e,L1_bp(7*x+y,I),L1_bq(7*x+y,I),L1_bp(7*x+y,J),L1_bq(7*x+y,J))) for x in range(7) for y in range(7) for e in range(2))
# Left out here: 646 repetitive lines, which define L4_RN, L4_RC, L4_RG, L4_Rc, L4_Rg, L4_KpN, L4_KpC, L4_KpG, L4_Kpc, L4_Kpg, L4_KmN, L4_KmC and more.
```

The certificate's arrays, by value or by size: U1_KpN = 33; U1_KpC: 33; U1_KpG: 33; U1_KmN = 52; U1_KmC: 52; U1_KmG: 52; U1_ep = 1.5883457208173634e-06; U1_M0 = 97; U1_nb = [0, 0, 0, 0, 0, 0, 0, 0, 0, 2, 7, 18, 43, 18, 7, 2, 0, 0, 0, 0, 0, 0, 0, 0, 0]; U1_ms: 97; U1_li: 97; U1_fl: 25 × 43; U1_sh: 25 × 43; U1_sa: 70; U1_sb: 70; U1_sz: 70; U1_C0: 25 × 43 × 43; U1_bn: 49; U1_bp: 49 × 2603; U1_bq: 49 × 2603; U1_ps: 97 × 97; U1_ND = 2863; U1_du: 2863; U1_dv: 2863; U1_dn: 2863; U1_dd: 2863; U1_id: 97 × 97; U1_BN = 2603; U1_D = 30000; U1_I: 30000 × 11; U1_w: 30000; U4_KpN = 33; U4_KpC: 33; U4_KpG: 33; U4_KmN = 52; U4_KmC: 52; U4_KmG: 52; U4_ep = 1.5883457208173634e-06; U4_M0 = 74; U4_nb = [0, 0, 0, 0, 0, 0, 0, 0, 0, 0, 4, 12, 42, 12, 4, 0, 0, 0, 0, 0, 0, 0, 0, 0, 0]; U4_ms: 74; U4_li: 74; U4_fl: 25 × 42; U4_sh: 25 × 42; U4_sa: 58; U4_sb: 58; U4_sz: 58; U4_C0: 25 × 42 × 42; U4_bn: 49; U4_bp: 49 × 2084; U4_bq: 49 × 2084; U4_ps: 74 × 74; U4_ND = 1847; U4_du: 1847; U4_dv: 1847; U4_dn: 1847; U4_dd: 1847; U4_id: 74 × 74; U4_BN = 2084; U4_D = 3500; U4_I: 3500 × 4; U4_w: 3500; L1_KpN = 64; L1_KpC: 64; L1_KpG: 64; L1_KmN = 52; L1_KmC: 52; L1_KmG: 52; L1_hn: 49; L1_ep = 1.4971125549076656e-07; L1_M0 = 144; L1_nb = [0, 0, 0, 0, 0, 0, 0, 0, 3, 7, 13, 26, 46, 26, 13, 7, 3, 0, 0, 0, 0, 0, 0, 0, 0]; L1_ms: 144; L1_li: 144; L1_fl: 25 × 46; L1_sh: 25 × 46; L1_sa: 95; L1_sb: 95; L1_sz: 95; L1_C0: 25 × 46 × 46; ….

The calls to `show` printed:

```text
[-10.86357700317389711197058 +/- 3.68e-24]
[-7.858871204962214005426820 +/- 4.64e-25]
[-90.05122375766658052060191 +/- 3.86e-24]
[-68.51722850179298776205303 +/- 3.44e-24]
```

## Proof

Comments that start with `-->` or `/->` are Lean's own output: what is new in the first goal and its hypotheses before the next tactic, apart from very long entries. In them, … is a subterm that hasn't changed since that goal or hypothesis was last shown.

```lean
open MeasureTheory Finset ComplexConjugate Function Topology
open scoped SchwartzMap
noncomputable section
set_option maxHeartbeats 1000000
section
section
variable {E F : Type*} [NormedAddCommGroup E] [NormedAddCommGroup F] {f g : E → ℂ}
def Cd (f : E → ℂ) : Prop := Continuous f ∧ ∀ k : ℕ, ∃ C, ∀ x, (1+‖x‖)^k * ‖f x‖ ≤ C
def Bd (f : E → ℂ) : Prop := Continuous f ∧ ∃ C, ∀ x, ‖f x‖ ≤ C
lemma Cd.bd (h : Cd f) : Bd f := ⟨h.1, by simpa using h.2 0⟩
lemma Bd.comp (h : Bd f) {u : F → E} (hu : Continuous u) : Bd fun x => f (u x) :=
  ⟨h.1.comp hu, h.2.imp fun _ h _ => h _⟩
lemma Cd.zero : Cd fun _ : E => 0 := ⟨continuous_const, fun _ => ⟨0, by simp⟩⟩
lemma Cd.add (h : Cd f) (i : Cd g) : Cd fun x => f x + g x := by
  refine ⟨h.1.add i.1, fun k => ?_⟩
  --> k : ℕ  ⊢ ∃ C, ∀ (x : E), (1 + ‖x‖) ^ k * ‖(fun x => f x + g x) x‖ ≤ C
  obtain ⟨C, h⟩ := h.2 k; obtain ⟨D, i⟩ := i.2 k
  --> C : ℝ;  h : ∀ (x : E), (1 + ‖x‖) ^ k * ‖f x‖ ≤ C;  D : ℝ;  i : ∀ (x : E), (1 + ‖x‖) ^ k * ‖g x‖ ≤ D
  exact ⟨C+D, fun x => by grw [norm_add_le]; /-> x : E  ⊢ (1 + ‖x‖) ^ k * (‖f x‖ + ‖g x‖) ≤ C + D -/ linarith [h x, i x]⟩
lemma Bd.mul (h : Bd f) (i : Cd g) : Cd fun x => f x * g x := by
  refine ⟨h.1.mul i.1, fun k => ?_⟩
  --> k : ℕ  ⊢ ∃ C, ∀ (x : E), (1 + ‖x‖) ^ k * ‖(fun x => f x * g x) x‖ ≤ C
  obtain ⟨C, h⟩ := h.2; obtain ⟨D, i⟩ := i.2 k
  --> C : ℝ;  h : ∀ (x : E), ‖f x‖ ≤ C;  D : ℝ;  i : ∀ (x : E), (1 + ‖x‖) ^ k * ‖g x‖ ≤ D
  refine ⟨C*D, fun x => ?_⟩
  --> x : E  ⊢ (1 + ‖x‖) ^ k * ‖(fun x => f x * g x) x‖ ≤ C * D
  rw [norm_mul, mul_left_comm]
  --> ⊢ ‖f x‖ * ((1 + ‖x‖) ^ k * ‖g x‖) ≤ C * D
  exact mul_le_mul (h x) (i x) (by positivity) ((norm_nonneg _).trans (h x))
lemma Cd.mul (h : Cd f) (i : Cd g) : Cd fun x => f x * g x := h.bd.mul i
lemma Cd.cm (h : Cd f) (c : ℂ) : Cd fun x => c * f x := Bd.mul ⟨continuous_const, _, fun _ => le_rfl⟩ h
lemma Cd.cj (h : Cd f) : Cd fun x => conj (f x) := ⟨Complex.continuous_conj.comp h.1, by simpa using h.2⟩
lemma Cd.sum {ι} (s : Finset ι) {f : ι → E → ℂ} (h : ∀ i, Cd (f i)) : Cd fun x => ∑ i ∈ s, f i x := by
  classical
  induction s using Finset.induction with
  --> ⊢ Cd fun x => ∑ i ∈ ∅, f i x
  | empty => simpa using Cd.zero
  --> a : ι;  ha : a ∉ s;  ih : Cd fun x => ∑ i ∈ s, f i x  ⊢ Cd fun x => ∑ i ∈ insert a s, f i x
  | insert a s ha ih => simpa [sum_insert ha] using (h a).add ih
lemma Cd.comp (h : Cd f) {u : F → E} (hu : Continuous u) (hn : ∀ x, ‖x‖ ≤ ‖u x‖) : Cd fun x => f (u x) :=
  ⟨h.1.comp hu, fun k => (h.2 k).imp fun C h x => by grw [hn x]; /-> ⊢ (1 + ‖u x‖) ^ k * ‖(fun x => f (u x)) x‖ ≤ C -/ exact h _⟩
lemma Cd.cs (h : Continuous f) (c : HasCompactSupport f) : Cd f := by
  refine ⟨h, fun k => ?_⟩
  --> k : ℕ  ⊢ ∃ C, ∀ (x : E), (1 + ‖x‖) ^ k * ‖f x‖ ≤ C
  obtain ⟨C, h⟩ := (c.norm.mul_left (f := fun x => (1+‖x‖)^k)).exists_bound_of_continuous (by fun_prop)
  --> C : ℝ;  h : ∀ (x : E), ‖((fun x => (1 + ‖x‖) ^ k) * fun x => ‖f x‖) x‖ ≤ C
  exact ⟨C, fun x => (le_abs_self _).trans (h x)⟩
lemma Cd.prod (h : Cd f) {g : F → ℂ} (i : Cd g) : Cd fun x : E × F => f x.1 * g x.2 := by
  refine ⟨h.1.fst'.mul i.1.snd', fun k => ?_⟩
  --> k : ℕ  ⊢ ∃ C, ∀ (x : E × F), (1 + ‖x‖) ^ k * ‖(fun x => f x.1 * g x.2) x‖ ≤ C
  obtain ⟨C, h⟩ := h.2 k; obtain ⟨D, i⟩ := i.2 k
  --> C : ℝ;  h : ∀ (x : E), (1 + ‖x‖) ^ k * ‖f x‖ ≤ C;  D : ℝ;  i : ∀ (x : F), (1 + ‖x‖) ^ k * ‖g x‖ ≤ D
  refine ⟨C*D, fun x => ?_⟩
  --> x : E × F  ⊢ (1 + ‖x‖) ^ k * ‖(fun x => f x.1 * g x.2) x‖ ≤ C * D
  have : 1+‖x‖ ≤ (1+‖x.1‖)*(1+‖x.2‖) := by
    rw [Prod.norm_def]; /-> ⊢ 1 + max ‖x.1‖ ‖x.2‖ ≤ (1 + ‖x.1‖) * (1 + ‖x.2‖) -/ rcases max_choice ‖x.1‖ ‖x.2‖ with e|e <;> nlinarith [norm_nonneg x.1, norm_nonneg x.2]
  grw [this]; rw [norm_mul, mul_pow, mul_mul_mul_comm]
  --> ⊢ (1 + ‖x.1‖) ^ k * ‖f x.1‖ * ((1 + ‖x.2‖) ^ k * ‖g x.2‖) ≤ C * D
  exact mul_le_mul (h _) (i _) (by positivity) (le_trans (by positivity) (h 0))
variable [NormedSpace ℝ E]
lemma scd (f : 𝓢(E,ℂ)) : Cd f := ⟨f.continuous, fun k => ⟨_, fun x => by
  --> ⊢ (1 + ‖x‖) ^ k * ‖f x‖ ≤ ?m.25 k
  simpa only [norm_iteratedFDeriv_zero] using SchwartzMap.one_add_le_sup_seminorm_apply (𝕜 := ℝ) (m := (k,0)) le_rfl le_rfl f x⟩⟩
variable [FiniteDimensional ℝ E] [MeasurableSpace E] [BorelSpace E] {μ : Measure E} [μ.IsAddHaarMeasure]
lemma intw : ∃ k : ℕ, Integrable (fun x : E => ((1+‖x‖)^k)⁻¹) μ :=
  ⟨Module.finrank ℝ E+1, (integrable_one_add_norm (μ := μ) (r := (Module.finrank ℝ E+1:ℕ)) (by simp)).congr
    (.of_forall fun x => by simp only; rw [Real.rpow_neg (by positivity), Real.rpow_natCast])⟩
lemma Cd.int (h : Cd f) : Integrable f μ := by
  obtain ⟨k, i⟩ := intw (μ := μ); obtain ⟨C, c⟩ := h.2 k
  --> k : ℕ;  i : Integrable (fun x => ((1 + ‖x‖) ^ k)⁻¹) μ;  C : ℝ
  --> c : ∀ (x : E), (1 + ‖x‖) ^ k * ‖f x‖ ≤ C
  exact (i.mul_const C).mono' h.1.aestronglyMeasurable (.of_forall fun x => (le_inv_mul_iff₀ (by positivity)).2 (c x))
lemma Cd.ri (h : Cd f) : Integrable (fun x => (f x).re) μ := h.int.re
lemma Cd.re (h : Cd f) : (∫ x, f x ∂μ).re = ∫ x, (f x).re ∂μ := (integral_re h.int).symm
def mkB {S} [AddCommGroup S] [Module ℝ S] (μ : Measure E) [μ.IsAddHaarMeasure] (J : S →ₗ[ℝ] E → ℂ) (h : ∀ u, Cd (J u)) : S →ₗ[ℝ] S →ₗ[ℝ] ℝ :=
  LinearMap.mk₂ ℝ (fun u v => (∫ x, conj (J u x) * J v x ∂μ).re)
   (fun u v w => by simp only [map_add, Pi.add_apply, add_mul]; rw [integral_add ((h _).cj.mul (h _)).int ((h _).cj.mul (h _)).int]; /-> ⊢ (∫ (a : E), (starRingEnd ℂ) (J u a) * J w a ∂μ + ∫ (a : E), (starRingEnd ℂ) (J v a) * J w a ∂μ).re = (∫ (x : E), (starRingEnd ℂ) (J u x) * J w x ∂μ).re + (∫ (x : E), (starRingEnd ℂ) (J v x) * J w x ∂μ).re -/ rfl)
   (fun u v w => by simp [mul_assoc, integral_const_mul])
   (fun u v w => by simp only [map_add, Pi.add_apply, mul_add]; rw [integral_add ((h _).cj.mul (h _)).int ((h _).cj.mul (h _)).int]; /-> ⊢ (∫ (a : E), (starRingEnd ℂ) (J u a) * J v a ∂μ + ∫ (a : E), (starRingEnd ℂ) (J u a) * J w a ∂μ).re = (∫ (x : E), (starRingEnd ℂ) (J u x) * J v x ∂μ).re + (∫ (x : E), (starRingEnd ℂ) (J u x) * J w x ∂μ).re -/ rfl)
   (fun u v w => by simp [mul_left_comm _ (u:ℂ), integral_const_mul])
lemma baz0 (U R : ℝ) (h : 0 ≤ R ∧ 1 ≤ R*U) (a b : ℂ) : 2*(conj a*b).re ≤ (conj a*(R*a)).re + (conj b*(U*b)).re := by
  have : 0 < R := h.1.lt_of_ne (by rintro rfl; /-> h : 0 ≤ 0 ∧ 1 ≤ 0 * U  ⊢ False -/ linarith [h.2])
  apply le_of_mul_le_mul_left _ this
  --> ⊢ R * (2 * ((starRingEnd ℂ) a * b).re) ≤ R * (((starRingEnd ℂ) a * (↑R * a)).re + ((starRingEnd ℂ) b * (↑U * b)).re)
  simp
  --> ⊢ R * (2 * (a.re * b.re + a.im * b.im)) ≤ R * (a.re * (R * a.re) + a.im * (R * a.im) + (b.re * (U * b.re) + b.im * (U * b.im)))
  nlinarith [sq_nonneg (R*a.re-b.re), sq_nonneg (R*a.im-b.im), mul_le_mul_of_nonneg_right h.2 (show 0 ≤ b.re^2+b.im^2 by positivity)]
end
macro "bil" loc:(Lean.Parser.Tactic.location)? : tactic => `(tactic| simp only [map_add, map_sub, map_neg, map_smul, map_sum, map_zero, LinearMap.add_apply, LinearMap.sub_apply, LinearMap.neg_apply, LinearMap.smul_apply, LinearMap.sum_apply, LinearMap.zero_apply, LinearMap.comp_apply, LinearMap.id_apply, smul_eq_mul] $[$loc]?)
macro "sc" i:ident h:ident : tactic => `(tactic| refine Finset.sum_congr rfl fun $i $h => ?_)
macro "ic" i:ident : tactic => `(tactic| (refine integral_congr_ae (Filter.Eventually.of_forall fun $i => ?_); try dsimp only))
lemma bss {S ι κ} [AddCommGroup S] [Module ℝ S] (B : S →ₗ[ℝ] S →ₗ[ℝ] ℝ) (s : Finset ι) (t : Finset κ) (a : ι → ℝ) (b : κ → ℝ) (u : ι → S) (v : κ → S) :
    B (∑ i ∈ s, a i • u i) (∑ j ∈ t, b j • v j) = ∑ i ∈ s, ∑ j ∈ t, a i * B (u i) (v j) * b j := by
  bil; simp only [mul_sum]; rw [sum_comm]; sc i hi; sc j hj; ring
abbrev SS := 𝓢(Space,ℂ)
def ip : SS →ₗ[ℝ] SS →ₗ[ℝ] ℝ := mkB volume ⟨⟨fun f : SS => ⇑f, fun _ _ => rfl⟩, fun _ _ => rfl⟩ scd
lemma ip1 (f g : SS) : ip f g = (∫ x, conj (f x) * g x).re := rfl
lemma ip2 (f g : SS) : ip f g = ∫ x, (conj (f x) * g x).re := ((scd f).cj.mul (scd g)).re
lemma ipi (f g : SS) : Integrable fun x => (conj (f x) * g x).re := ((scd f).cj.mul (scd g)).ri
lemma ips (f g : SS) : ip f g = ip g f := by rw [ip2, ip2]; ic x; simp; /-> x : Space  ⊢ (f x).re * (g x).re + (f x).im * (g x).im = (g x).re * (f x).re + (g x).im * (f x).im -/ ring
lemma ip0 (f : SS) : 0 ≤ ip f f := by rw [ip2]; /-> ⊢ 0 ≤ ∫ (x : Space), ((starRingEnd ℂ) (f x) * f x).re -/ exact integral_nonneg fun x => by simp; /-> x : Space  ⊢ 0 ≤ (f x).re * (f x).re + (f x).im * (f x).im -/ nlinarith
attribute [irreducible] ip
@[fun_prop] lemma tgc (k : Fin 3) : HasTemperateGrowth fun x : Space => x k := (EuclideanSpace.proj k : Space →L[ℝ] ℝ).hasTemperateGrowth
@[fun_prop] lemma tgr {f : Space → ℝ} (h : HasTemperateGrowth f) : HasTemperateGrowth fun x => (f x : ℂ) := Complex.ofRealCLM.hasTemperateGrowth.comp h
lemma ebd {q : Space → ℝ} (h : HasTemperateGrowth q) (n : ℕ) : ∃ (k : ℕ) (C : ℝ), 0 ≤ C ∧ ∀ x, ‖iteratedFDeriv ℝ n (fun x => Real.exp (q x)) x‖ ≤ C * (1+‖x‖)^k * Real.exp (q x) := …  -- left out, as it's proved elsewhere
lemma tge {q : Space → ℝ} (h : HasTemperateGrowth q) (n : ∀ x, q x ≤ 0) : HasTemperateGrowth fun x => Real.exp (q x) := by
  refine ⟨h.1.exp, fun m => ?_⟩
  --> m : ℕ  ⊢ ∃ k C, ∀ (x : Space), ‖iteratedFDeriv ℝ m (fun x => Real.exp (q x)) x‖ ≤ C * (1 + ‖x‖) ^ k
  obtain ⟨k, C, c, b⟩ := ebd h m
  --> k : ℕ;  C : ℝ;  c : 0 ≤ C
  --> b : ∀ (x : Space), ‖iteratedFDeriv ℝ m (fun x => Real.exp (q x)) x‖ ≤ C * (1 + ‖x‖) ^ k * Real.exp (q x)
  exact ⟨k, C, fun x => by grw [b x, n x]; /-> x : Space  ⊢ C * (1 + ‖x‖) ^ k * Real.exp 0 ≤ C * (1 + ‖x‖) ^ k -/ simp⟩
lemma ns (x : Space) : ‖x‖^2 = x 0^2+x 1^2+x 2^2 := by simp [EuclideanSpace.norm_sq_eq, Fin.sum_univ_three]
def ga (α β z : ℝ) (x : Space) : ℝ := Real.exp (-(α*(x 0^2+x 1^2)+β*(x 2-z)^2))
def Wp (x : Space) : ℂ := x 0 + Complex.I * x 1
def Wm (x : Space) : ℂ := x 0 - Complex.I * x 1
def pr (α β z : ℝ) (a b j : ℕ) (x : Space) : ℂ := Wp x^a * Wm x^b * ((x 2:ℂ)-z)^j * ga α β z x
variable {α β : ℝ}
lemma gab (h : 0 < α ∧ 0 < β) (z t : ℝ) (ht : 0 ≤ t) : ∃ C, ∀ x, Real.exp (t*‖x‖) * ga α β z x ≤ C := by
  have o (a y : ℝ) (h : 0 < a) : t*|y| - a*y^2 ≤ t^2/(4*a) := by
    rw [le_div_iff₀ (by positivity), ← sq_abs y]; /-> ⊢ (t * |y| - a * |y| ^ 2) * (4 * a) ≤ t ^ 2 -/ nlinarith [sq_nonneg (t-2*a*|y|)]
  refine ⟨Real.exp (2*(t^2/(4*α))+t^2/(4*β)+t*|z|), fun x => ?_⟩
  --> x : Space
  --> ⊢ Real.exp (t * ‖x‖) * ga α β z x ≤ Real.exp (2 * (t ^ 2 / (4 * α)) + t ^ 2 / (4 * β) + t * |z|)
  rw [ga, ← Real.exp_add, Real.exp_le_exp]
  --> ⊢ t * ‖x‖ + -(α * (x.ofLp 0 ^ 2 + x.ofLp 1 ^ 2) + β * (x.ofLp 2 - z) ^ 2) ≤ … + t * |z|
  have : ‖x‖ ≤ |x 0|+|x 1|+|x 2| := by
    apply abs_le_of_sq_le_sq' _ (by positivity) |>.2
    --> ⊢ ‖x‖ ^ 2 ≤ (|x.ofLp 0| + |x.ofLp 1| + |x.ofLp 2|) ^ 2
    rw [ns, ← sq_abs (x 0), ← sq_abs (x 1), ← sq_abs (x 2), ← sub_nonneg]; ring_nf; /-> ⊢ 0 ≤ |x.ofLp 0| * |x.ofLp 1| * 2 + |x.ofLp 0| * |x.ofLp 2| * 2 + |x.ofLp 1| * |x.ofLp 2| * 2 -/ positivity
  nlinarith [o α (x 0) h.1, o α (x 1) h.1, o β (x 2-z) h.2, abs_sub_abs_le_abs_sub (x 2) z]
lemma prS (h : 0 < α ∧ 0 < β) (z a b j) : ∃ f : SS, ∀ x, f x = pr α β z a b j x := by
  have t : HasTemperateGrowth fun x : Space => -(α*(x 0^2+x 1^2)+β*(x 2-z)^2) := by fun_prop
  let g : 𝓢(Space,ℝ) := ⟨ga α β z, t.1.exp, fun k n => by
    --> k n : ℕ  ⊢ ∃ C, ∀ (x : Space), ‖x‖ ^ k * ‖iteratedFDeriv ℝ n (ga α β z) x‖ ≤ C
    obtain ⟨l, C, c, b⟩ := ebd t n
    --> l : ℕ;  C : ℝ;  c : 0 ≤ C
    --> b : ∀ (x : Space), ‖iteratedFDeriv ℝ n (fun x => Real.exp (-(α * (x.ofLp 0 ^ 2 + x.ofLp 1 ^ 2) + β * (x.ofLp 2 - z) ^ 2))) x‖ ≤ C * (1 + ‖x‖) ^ l * Real.exp (-(α * (x.ofLp 0 ^ 2 + x.ofLp 1 ^ 2) + β * (x.ofLp 2 - z) ^ 2))
    obtain ⟨D, d⟩ := gab h z (k+l:ℕ) (by positivity)
    --> D : ℝ;  d : ∀ (x : Space), Real.exp (↑(k + l) * ‖x‖) * ga α β z x ≤ D
    refine ⟨C*D, fun x => ?_⟩
    --> x : Space  ⊢ ‖x‖ ^ k * ‖iteratedFDeriv ℝ n (ga α β z) x‖ ≤ C * D
    have e := Real.add_one_le_exp ‖x‖
    --> e : ‖x‖ + 1 ≤ Real.exp ‖x‖
    have p : 0 < ga α β z x := Real.exp_pos _
    calc _ ≤ Real.exp ‖x‖^k * (C*Real.exp ‖x‖^l*ga α β z x) := by
          gcongr; linarith; refine (b x).trans ?_; unfold ga; gcongr; /-> ⊢ 1 + ‖x‖ ≤ Real.exp ‖x‖ -/ linarith
      _ ≤ _ := by grw [← d x]; rw [Real.exp_nat_mul]; apply le_of_eq; /-> ⊢ Real.exp ‖x‖ ^ k * (C * Real.exp ‖x‖ ^ l * ga α β z x) = C * (Real.exp ‖x‖ ^ (k + l) * ga α β z x) -/ ring⟩
  refine ⟨SchwartzMap.smulLeftCLM ℂ (fun x => Wp x^a * Wm x^b * ((x 2:ℂ)-z)^j) (g.postcompCLM Complex.ofRealCLM), fun x => ?_⟩
  --> x : Space
  --> ⊢ ((SchwartzMap.smulLeftCLM ℂ fun x => Wp x ^ a * Wm x ^ b * (↑(x.ofLp 2) - ↑z) ^ j) ((SchwartzMap.postcompCLM Complex.ofRealCLM) g)) x = pr α β z a b j x
  rw [SchwartzMap.smulLeftCLM_apply_apply (by unfold Wp Wm; fun_prop)]; /-> ⊢ (Wp x ^ a * Wm x ^ b * (↑(x.ofLp 2) - ↑z) ^ j) • … x = pr α β z a b j x -/ rfl
def sp (α β z : ℝ) (a b j : ℕ) : SS := if h : 0 < α ∧ 0 < β then (prS h z a b j).choose else 0
lemma spa (h : 0 < α ∧ 0 < β) (z a b j) : ⇑(sp α β z a b j) = pr α β z a b j := by
  rw [sp, dif_pos h]; /-> ⊢ ⇑⋯.choose = pr α β z a b j -/ exact funext (prS h z a b j).choose_spec
lemma pcd (h : 0 < α ∧ 0 < β) (z a b j) : Cd (pr α β z a b j) := spa h z a b j ▸ scd _
def ev (k : Fin 3) : Space := EuclideanSpace.single k 1
def DD (k : Fin 3) : SS →ₗ[ℂ] SS := (LineDeriv.lineDerivOpCLM ℂ SS (ev k)).toLinearMap
lemma DDa (k f x) : DD k f x = fderiv ℝ f x (ev k) := rfl
lemma DDl (k) (f : SS) (x) : HasDerivAt (fun t : ℝ => f (x+t•ev k)) (DD k f x) 0 := f.differentiableAt.hasFDerivAt.hasLineDerivAt _
attribute [irreducible] DD
lemma cl (x v : Space) (k) : HasDerivAt (fun t : ℝ => (x+t•v) k) (v k) 0 := by
  simpa using ((hasDerivAt_id (0:ℝ)).mul_const (v k)).const_add (x k)
lemma gal (α β z) (x v : Space) : HasDerivAt (fun t : ℝ => ga α β z (x+t•v)) (-2*(α*(x 0*v 0+x 1*v 1)+β*(x 2-z)*v 2)*ga α β z x) 0 := by
  refine (((((cl x v 0).fun_pow 2).fun_add ((cl x v 1).fun_pow 2)).const_mul α).fun_add ((((cl x v 2).sub_const z).fun_pow 2).const_mul β)).fun_neg.exp.congr_deriv ?_
  --> ⊢ Real.exp (-(α * ((x + 0 • v).ofLp 0 ^ 2 + (x + 0 • v).ofLp 1 ^ 2) + β * ((x + 0 • v).ofLp 2 - z) ^ 2)) * -(α * (↑2 * (x + 0 • v).ofLp 0 ^ (2 - 1) * v.ofLp 0 + ↑2 * (x + 0 • v).ofLp 1 ^ (2 - 1) * v.ofLp 1) + β * (↑2 * ((x + 0 • v).ofLp 2 - z) ^ (2 - 1) * v.ofLp 2)) = … * ga α β z x
  simp [ga]; /-> ⊢ Real.exp (-(β * (x.ofLp 2 - z) ^ 2) + -(α * (x.ofLp 0 ^ 2 + x.ofLp 1 ^ 2))) * (-(β * (2 * (x.ofLp 2 - z) * v.ofLp 2)) + -(α * (2 * x.ofLp 0 * v.ofLp 0 + 2 * x.ofLp 1 * v.ofLp 1))) = -(2 * … * Real.exp (-(β * (x.ofLp 2 - z) ^ 2) + -(α * (x.ofLp 0 ^ 2 + x.ofLp 1 ^ 2)))) -/ ring
lemma Dsp (h : 0 < α ∧ 0 < β) (z a b j k) : DD k (sp α β z a b j) =
    Wp (ev k) • ((a:ℂ) • sp α β z (a-1) b j - (α:ℂ) • sp α β z a (b+1) j) + Wm (ev k) • ((b:ℂ) • sp α β z a (b-1) j - (α:ℂ) • sp α β z (a+1) b j)
    + (ev k 2:ℂ) • ((j:ℂ) • sp α β z a b (j-1) - (2*β:ℂ) • sp α β z a b (j+1)) := by
  ext x
  --> x : Space  ⊢ ((DD k) (sp α β z a b j)) x = (… + …) x
  refine (DDl k _ x).unique ?_
  --> ⊢ HasDerivAt (fun t => (sp α β z a b j) (x + t • ev k)) (… x) 0
  generalize ev k = v
  --> v : Space
  --> ⊢ HasDerivAt (fun t => (sp α β z a b j) (x + t • v)) ((Wp v • … + Wm v • … + ↑(v.ofLp 2) • …) x) 0
  have c := fun k => (cl x v k).ofReal_comp
  --> c : ∀ (k : Fin 3), HasDerivAt (fun y => ↑((x + y • v).ofLp k)) (↑(v.ofLp k)) 0
  rw [spa h]
  --> ⊢ HasDerivAt (fun t => pr α β z a b j (x + t • v)) … 0
  refine ((((((c 0).fun_add ((c 1).const_mul Complex.I)).fun_pow a).fun_mul (((c 0).fun_sub ((c 1).const_mul Complex.I)).fun_pow b)).fun_mul (((c 2).sub_const (z:ℂ)).fun_pow j)).fun_mul (gal α β z x v).ofReal_comp).congr_deriv ?_
  simp [spa h, pr, pow_succ, Wp, Wm]
  generalize ((x 0:ℂ) + Complex.I * x 1)^a = A
  --> A : ℂ  ⊢ (long)
  generalize ((x 0:ℂ) - Complex.I * x 1)^b = B
  --> B : ℂ  ⊢ (long)
  linear_combination (-2*α*A*B*((x 2:ℂ)-z)^j*ga α β z x*x 1*v 1) * Complex.I_sq
lemma D0 (k) (f : SS) : ∫ x, DD k f x = 0 := by
  simpa [DDa] using integral_mul_fderiv_eq_neg_fderiv_mul_of_integrable (μ := volume) (f := fun _ => (1:ℂ)) (g := f) (v := ev k) (by simp) (by simpa [← DDa] using (DD k f).integrable) (by simpa using f.integrable) (by simp) (fun _ _ => f.differentiableAt)
lemma ibp (k) (f g : SS) : ip f (DD k g) = -ip (DD k f) g := by
  simp only [ip2, DDa]
  --> ⊢ ∫ (x : Space), ((starRingEnd ℂ) (f x) * (fderiv ℝ (⇑g) x) (ev k)).re = -∫ (x : Space), ((starRingEnd ℂ) ((fderiv ℝ (⇑f) x) (ev k)) * g x).re
  exact SchwartzMap.integral_bilinear_lineDerivOp_right_eq_neg_left (μ := volume) f g (innerSL ℝ : ℂ →L[ℝ] ℂ →L[ℝ] ℝ) (ev k) |> fun h => by
    --> h : ∫ (x : Space), ((innerSL ℝ) (f x)) ((LineDeriv.lineDerivOp (ev k) g) x) = -∫ (x : Space), ((innerSL ℝ) ((LineDeriv.lineDerivOp (ev k) f) x)) (g x)
    have e (a b : ℂ) : (conj a*b).re = (innerSL ℝ : ℂ →L[ℝ] ℂ →L[ℝ] ℝ) a b := by rw [mul_comm]; /-> ⊢ (b * (starRingEnd ℂ) a).re = ((innerSL ℝ) a) b -/ rfl
    simp only [e]; /-> ⊢ ∫ (x : Space), ((innerSL ℝ) (f x)) ((fderiv ℝ (⇑g) x) (ev k)) = -∫ (x : Space), ((innerSL ℝ) ((fderiv ℝ (⇑f) x) (ev k))) (g x) -/ exact h
def Lap : SS →ₗ[ℂ] SS := -∑ k, DD k ∘ₗ DD k
lemma ipL (f g) : ip f (Lap g) = ∑ k, ip (DD k f) (DD k g) := by simp [Lap, ibp]
lemma Lsp (h : 0 < α ∧ 0 < β) (z a b j) : Lap (sp α β z a b j) = (4*α*(a+b+1)+2*β*(2*j+1)) • sp α β z a b j
    - (4*α^2) • sp α β z (a+1) (b+1) j - (4*β^2) • sp α β z a b (j+2) - (4*a*b:ℝ) • sp α β z (a-1) (b-1) j - (j*(j-1:ℕ):ℝ) • sp α β z a b (j-1-1) := by
  have e0 : Wp (ev 0) = 1 ∧ Wm (ev 0) = 1 ∧ ev 0 2 = 0 ∧ Wp (ev 1) = .I ∧ Wm (ev 1) = -.I ∧ ev 1 2 = 0 ∧ Wp (ev 2) = 0 ∧ Wm (ev 2) = 0 ∧ ev 2 2 = 1 := by simp [Wp, Wm, ev]
  have e (a : ℕ) (f : ℕ → SS) : ∀ x, (a:ℂ) * f (a-1+1) x = a * f a x := by cases a <;> simp
  unfold Lap; bil
  --> ⊢ -∑ x, (DD x) ((DD x) (sp α β z a b j)) = …
  simp only [Fin.sum_univ_three, Dsp h, map_add, map_sub, map_smul, e0, Complex.ofReal_zero, zero_smul, add_zero, zero_add]
  ext x
  --> x : Space  ⊢ (long)
  have e1 := e a (sp α β z · b j) x; have e2 := e b (sp α β z a · j) x; have e3 := e j (sp α β z a b ·) x
  --> e1 : ↑a * (sp α β z (a - 1 + 1) b j) x = ↑a * (sp α β z a b j) x
  --> e2 : ↑b * (sp α β z a (b - 1 + 1) j) x = ↑b * (sp α β z a b j) x
  --> e3 : ↑j * (sp α β z a b (j - 1 + 1)) x = ↑j * (sp α β z a b j) x  ⊢ (long)
  simp [-mul_eq_mul_left_iff, add_assoc j]
  linear_combination (norm := skip) 2*α*e1+2*α*e2+2*β*e3
  ring_nf; simp only [Complex.I_sq]; ring
def mom : ℕ → ℝ | 0 => 1 | 1 => 0 | k+2 => (k+1)/2*mom k
def mz (β : ℝ) (j : ℕ) : ℝ := mom j / β^(j/2)
def pl (α : ℝ) (a : ℕ) : ℝ := Real.pi * a.factorial / α^(a+1)
lemma ipr (h : 0 < α ∧ 0 < β) (z a b j) : ∫ x, pr α β z a b j x = ((if a = b then pl α a * (√(Real.pi/β) * mz β j) else 0 : ℝ):ℂ) := by
  let I : SS →L[ℂ] ℂ := SchwartzMap.integralCLM ℂ volume
  have d (k f) : I (DD k f) = 0 := D0 k f
  have ha : (α:ℂ) ≠ 0 := by simp [h.1.ne']
  have hb : (β:ℂ) ≠ 0 := by simp [h.2.ne']
  have r (a b j) : I (sp α β z a (b+1) j) = a/α * I (sp α β z (a-1) b j) ∧ I (sp α β z (a+1) b j) = b/α * I (sp α β z a (b-1) j) ∧ I (sp α β z a b (j+1)) = j/(2*β) * I (sp α β z a b (j-1)) := by
    have x := d 0 (sp α β z a b j); have y := d 1 (sp α β z a b j); have w := d 2 (sp α β z a b j)
    --> x : I ((DD 0) (sp α β z a b j)) = 0;  y : I ((DD 1) (sp α β z a b j)) = 0
    --> w : I ((DD 2) (sp α β z a b j)) = 0
    simp only [Dsp h, map_add, map_sub, map_smul] at x y w
    --> x : Wp (ev 0) • (↑a • I (sp α β z (a - 1) b j) - ↑α • I (sp α β z a (b + 1) j)) + Wm (ev 0) • (↑b • I (sp α β z a (b - 1) j) - ↑α • I (sp α β z (a + 1) b j)) + ↑((ev 0).ofLp 2) • (↑j • I (sp α β z a b (j - 1)) - (2 * ↑β) • I (sp α β z a b (j + 1))) = 0
    --> y : Wp (ev 1) • (↑a • I (sp α β z (a - 1) b j) - ↑α • I (sp α β z a (b + 1) j)) + Wm (ev 1) • (↑b • I (sp α β z a (b - 1) j) - ↑α • I (sp α β z (a + 1) b j)) + ↑((ev 1).ofLp 2) • (↑j • I (sp α β z a b (j - 1)) - (2 * ↑β) • I (sp α β z a b (j + 1))) = 0
    --> w : Wp (ev 2) • (↑a • I (sp α β z (a - 1) b j) - ↑α • I (sp α β z a (b + 1) j)) + Wm (ev 2) • (↑b • I (sp α β z a (b - 1) j) - ↑α • I (sp α β z (a + 1) b j)) + ↑((ev 2).ofLp 2) • (↑j • I (sp α β z a b (j - 1)) - (2 * ↑β) • I (sp α β z a b (j + 1))) = 0
    simp [Wp, Wm, ev] at x y w
    --> x : ↑a * I (sp α β z (a - 1) b j) - ↑α * I (sp α β z a (b + 1) j) + (↑b * I (sp α β z a (b - 1) j) - ↑α * I (sp α β z (a + 1) b j)) = 0
    --> y : Complex.I * (↑a * I (sp α β z (a - 1) b j) - ↑α * I (sp α β z a (b + 1) j)) + -(Complex.I * (↑b * I (sp α β z a (b - 1) j) - ↑α * I (sp α β z (a + 1) b j))) = 0
    --> w : ↑j * I (sp α β z a b (j - 1)) - 2 * ↑β * I (sp α β z a b (j + 1)) = 0
    have y := mul_left_cancel₀ Complex.I_ne_zero (add_neg_eq_zero.1 y)
    --> y : ↑a * I (sp α β z (a - 1) b j) - ↑α * I (sp α β z a (b + 1) j) = ↑b * I (sp α β z a (b - 1) j) - ↑α * I (sp α β z (a + 1) b j)
    refine ⟨?_, ?_, ?_⟩ <;> field_simp
    --> ⊢ I (sp α β z a (b + 1) j) * ↑α = ↑a * I (sp α β z (a - 1) b j)
    · linear_combination -(x+y)/2
    --> ⊢ I (sp α β z (a + 1) b j) * ↑α = ↑b * I (sp α β z a (b - 1) j)
    · linear_combination (y-x)/2
    --> ⊢ I (sp α β z a b (j + 1)) * 2 * ↑β = ↑j * I (sp α β z a b (j - 1))
    · linear_combination -w
  rw [← spa h]; change I _ = _
  --> ⊢ I (sp α β z a b j) = ↑(if a = b then pl α a * (√(Real.pi / β) * mz β j) else 0)
  induction a generalizing b with
  | succ a ih =>
    --> ih : ∀ (b : ℕ), I (sp α β z a b j) = ↑(if a = b then pl α a * (√(Real.pi / β) * mz β j) else 0)
    --> ⊢ I (sp α β z (a + 1) b j) = ↑(if a + 1 = b then pl α (a + 1) * (√(Real.pi / β) * mz β j) else 0)
    rw [(r _ _ _).2.1, ih]
    --> ⊢ ↑b / ↑α * ↑(if a = b - 1 then pl α a * (√(Real.pi / β) * mz β j) else 0) = …
    rcases b with _|b; /-> ⊢ ↑0 / ↑α * ↑(if a = 0 - 1 then pl α a * (√(Real.pi / β) * mz β j) else 0) = ↑(if a + 1 = 0 then … else 0) -/ simp
    --> ⊢ ↑(b + 1) / ↑α * ↑(if a = b + 1 - 1 then pl α a * (√(Real.pi / β) * mz β j) else 0) = ↑(if a + 1 = b + 1 then … else 0)
    by_cases e : a = b <;> simp [e, pl, Nat.factorial_succ]; /-> e : a = b  ⊢ (↑b + 1) / ↑α * (↑Real.pi * ↑b.factorial / ↑α ^ (b + 1) * (↑√(Real.pi / β) * ↑(mz β j))) = ↑Real.pi * ((↑b + 1) * ↑b.factorial) / ↑α ^ (b + 1 + 1) * (↑√(Real.pi / β) * ↑(mz β j)) -/ ring
  | zero =>
    --> ⊢ I (sp α β z 0 b j) = ↑(if 0 = b then pl α 0 * (√(Real.pi / β) * mz β j) else 0)
    rcases b with _|b; swap; /-> ⊢ I (sp α β z 0 (b + 1) j) = ↑(if 0 = b + 1 then pl α 0 * (√(Real.pi / β) * mz β j) else 0) -/ simp [(r _ _ _).1]
    --> ⊢ I (sp α β z 0 0 j) = ↑(if 0 = 0 then pl α 0 * (√(Real.pi / β) * mz β j) else 0)
    induction j using Nat.twoStepInduction with
    --> ⊢ I (sp α β z 0 0 1) = ↑(if 0 = 0 then pl α 0 * (√(Real.pi / β) * mz β 1) else 0)
    | one => simp [(r _ _ _).2.2, mz, mom]
    --> ih : I (sp α β z 0 0 j) = ↑(if 0 = 0 then pl α 0 * (√(Real.pi / β) * mz β j) else 0)
    --> a✝ : I (sp α β z 0 0 (j + 1)) = ↑(if 0 = 0 then pl α 0 * (√(Real.pi / β) * mz β (j + 1)) else 0)
    --> ⊢ I (sp α β z 0 0 (j + 2)) = ↑(if 0 = 0 then pl α 0 * (√(Real.pi / β) * mz β (j + 2)) else 0)
    | more j ih _ => rw [(r _ _ _).2.2]; simp [ih, mz, mom]; /-> ⊢ (↑j + 1) / (2 * ↑β) * (↑(pl α 0) * (↑√(Real.pi / β) * (↑(mom j) / ↑β ^ (j / 2)))) = ↑(pl α 0) * (↑√(Real.pi / β) * ((↑j + 1) / 2 * ↑(mom j) / ↑β ^ (j / 2 + 1))) -/ ring
    | zero =>
      --> ⊢ I (sp α β z 0 0 0) = ↑(if 0 = 0 then pl α 0 * (√(Real.pi / β) * mz β 0) else 0)
      change ∫ x, sp α β z 0 0 0 x = _
      --> ⊢ ∫ (x : Space), (sp α β z 0 0 0) x = ↑(if 0 = 0 then pl α 0 * (√(Real.pi / β) * mz β 0) else 0)
      simp only [spa h, pr, pow_zero, one_mul, integral_complex_ofReal]; congr 1
      --> ⊢ ∫ (x : Space), ga α β z x = if True then pl α 0 * (√(Real.pi / β) * mz β 0) else 0
      rw [← (PiLp.volume_preserving_toLp (Fin 3)).integral_comp (MeasurableEquiv.toLp 2 _).measurableEmbedding]
      --> ⊢ ∫ (x : Fin 3 → ℝ), ga α β z (WithLp.toLp 2 x) ∂volume = if True then pl α 0 * (√(Real.pi / β) * mz β 0) else 0
      have := integral_fintype_prod_volume_eq_prod (fun (k : Fin 3) (t : ℝ) => Real.exp (-![α,α,β] k*(t-![0,0,z] k)^2))
      --> this : ∫ (x : Fin 3 → ℝ), ∏ i, Real.exp (-![α, α, β] i * (x i - ![0, 0, z] i) ^ 2) = ∏ i, ∫ (x : ℝ), Real.exp (-![α, α, β] i * (x - ![0, 0, z] i) ^ 2)
      have g (a z : ℝ) : ∫ t, Real.exp (-a*(t-z)^2) = √(Real.pi/a) := (integral_sub_right_eq_self (fun t => Real.exp (-a*t^2)) z).trans (integral_gaussian a)
      simp only [g, Fin.prod_univ_three, ← Real.exp_add] at this
      --> this : ∫ (x : Fin 3 → ℝ), Real.exp (-![α, α, β] 0 * (x 0 - ![0, 0, z] 0) ^ 2 + -![α, α, β] 1 * (x 1 - ![0, 0, z] 1) ^ 2 + -![α, α, β] 2 * (x 2 - ![0, 0, z] 2) ^ 2) = √(Real.pi / ![α, α, β] 0) * √(Real.pi / ![α, α, β] 1) * √(Real.pi / ![α, α, β] 2)
      refine Eq.trans ?_ (this.trans ?_)
      --> ⊢ … = ∫ (x : Fin 3 → ℝ), Real.exp (-![α, α, β] 0 * (x 0 - ![0, 0, z] 0) ^ 2 + -![α, α, β] 1 * (x 1 - ![0, 0, z] 1) ^ 2 + -![α, α, β] 2 * (x 2 - ![0, 0, z] 2) ^ 2)
      · ic x; simp [ga]; /-> x : Fin 3 → ℝ  ⊢ -(β * (x 2 - z) ^ 2) + -(α * (x 0 ^ 2 + x 1 ^ 2)) = -(α * x 0 ^ 2) + -(α * x 1 ^ 2) + -(β * (x 2 - z) ^ 2) -/ ring
      --> ⊢ √(Real.pi / ![α, α, β] 0) * √(Real.pi / ![α, α, β] 1) * √(Real.pi / ![α, α, β] 2) = …
      · change √(Real.pi/α)*√(Real.pi/α)*√(Real.pi/β) = _
        --> ⊢ √(Real.pi / α) * √(Real.pi / α) * √(Real.pi / β) = if True then pl α 0 * (√(Real.pi / β) * mz β 0) else 0
        rw [Real.mul_self_sqrt (div_pos Real.pi_pos h.1).le]; /-> ⊢ Real.pi / α * √(Real.pi / β) = if True then pl α 0 * (√(Real.pi / β) * mz β 0) else 0 -/ simp [pl, mz, mom]
lemma cjpr (α β z a b j x) : conj (pr α β z a b j x) = pr α β z b a j x := by
  have : conj (Wp x) = Wm x ∧ conj (Wm x) = Wp x := by simp [Wp, Wm, sub_eq_add_neg]
  simp only [pr, map_mul, map_pow, this, map_sub, Complex.conj_ofReal]; /-> ⊢ Wm x ^ a * Wp x ^ b * (↑(x.ofLp 2) - ↑z) ^ j * ↑(ga α β z x) = Wp x ^ b * Wm x ^ a * (↑(x.ofLp 2) - ↑z) ^ j * ↑(ga α β z x) -/ ring
def kf (b z c y : ℝ) := Real.exp (-(b*c/(b+c)*(z-y)^2))
def cen (b z c y : ℝ) := (b*z+c*y)/(b+c)
lemma mulpr {β δ : ℝ} (h : 0 < β+δ) (α γ z y a b c d j l x) : pr α β z a b j x * pr γ δ y c d l x =
    kf β z δ y * (pr (α+γ) (β+δ) (cen β z δ y) (a+c) (b+d) 0 x * (((x 2:ℂ)-z)^j * ((x 2:ℂ)-y)^l)) := by
  have : (ga α β z x : ℂ) * ga γ δ y x = kf β z δ y * ga (α+γ) (β+δ) (cen β z δ y) x := by
    norm_cast; simp only [ga, kf, cen, ← Real.exp_add]; congr 1; field_simp; /-> ⊢ (-(α * (x.ofLp 0 ^ 2 + x.ofLp 1 ^ 2) + β * (x.ofLp 2 - z) ^ 2) + -((x.ofLp 0 ^ 2 + x.ofLp 1 ^ 2) * γ + δ * (x.ofLp 2 - y) ^ 2)) * (β + δ) = -(β * δ * (z - y) ^ 2) + -((x.ofLp 0 ^ 2 + x.ofLp 1 ^ 2) * (β + δ) * (α + γ) + (x.ofLp 2 * (β + δ) - (β * z + δ * y)) ^ 2) -/ ring
  unfold pr; /-> ⊢ Wp x ^ a * Wm x ^ b * (↑(x.ofLp 2) - ↑z) ^ j * ↑(ga α β z x) * (Wp x ^ c * Wm x ^ d * (↑(x.ofLp 2) - ↑y) ^ l * ↑(ga γ δ y x)) = ↑(kf β z δ y) * (Wp x ^ (a + c) * Wm x ^ (b + d) * (↑(x.ofLp 2) - ↑(cen β z δ y)) ^ 0 * ↑(ga (α + γ) (β + δ) (cen β z δ y) x) * …) -/ linear_combination (Wp x^(a+c)*Wm x^(b+d)*((x 2:ℂ)-z)^j * ((x 2:ℂ)-y)^l) * this
def ov (n : ℕ) (A b z : ℝ) (j : ℕ) (c y : ℝ) (l : ℕ) : ℝ := kf b z c y * pl A n * √(Real.pi/(b+c)) *
  ∑ r ∈ range (j+1), ∑ s ∈ range (l+1), (j.choose r:ℝ) * (l.choose s:ℝ) * (cen b z c y-z)^(j-r) * (cen b z c y-y)^(l-s) * mz (b+c) (r+s)
lemma ipp {γ δ : ℝ} (h : 0 < α+γ ∧ 0 < β+δ) (z y a b c d j l) : ∫ x, pr α β z a b j x * pr γ δ y c d l x = ((if a+c = b+d then ov (a+c) (α+γ) β z j δ y l else 0:ℝ):ℂ) := by
  simp only [mulpr h.2, ov]
  --> ⊢ ∫ (x : Space), ↑(kf β z δ y) * (pr (α + γ) (β + δ) (cen β z δ y) (a + c) (b + d) 0 x * ((↑(x.ofLp 2) - ↑z) ^ j * (↑(x.ofLp 2) - ↑y) ^ l)) = ↑(if a + c = b + d then kf β z δ y * pl (α + γ) (a + c) * √(Real.pi / (β + δ)) * ∑ r ∈ range (j + 1), ∑ s ∈ range (l + 1), ↑(j.choose r) * ↑(l.choose s) * (cen β z δ y - z) ^ (j - r) * (cen β z δ y - y) ^ (l - s) * mz (β + δ) (r + s) else 0)
  generalize cen β z δ y = P
  --> P : ℝ
  --> ⊢ ∫ (x : Space), ↑(kf β z δ y) * (pr (α + γ) (β + δ) P (a + c) (b + d) 0 x * …) = ↑(if a + c = b + d then … * ∑ r ∈ range (j + 1), ∑ s ∈ range (l + 1), ↑(j.choose r) * ↑(l.choose s) * (P - z) ^ (j - r) * (P - y) ^ (l - s) * mz (β + δ) (r + s) else 0)
  have e (x : Space) : pr (α+γ) (β+δ) P (a+c) (b+d) 0 x * (((x 2:ℂ)-z)^j * ((x 2:ℂ)-y)^l) = ∑ r ∈ range (j+1) ×ˢ range (l+1), (j.choose r.1 * l.choose r.2 * (P-z)^(j-r.1) * (P-y)^(l-r.2) : ℂ) * pr (α+γ) (β+δ) P (a+c) (b+d) (r.1+r.2) x := by
    rw [← sub_add_sub_cancel (x 2:ℂ) P z, ← sub_add_sub_cancel (x 2:ℂ) P y, add_pow, add_pow, sum_mul_sum, ← sum_product', mul_sum]
    --> ⊢ ∑ i ∈ range (j + 1) ×ˢ range (l + 1), … * ((↑(x.ofLp 2) - ↑P) ^ i.1 * (↑P - ↑z) ^ (j - i.1) * ↑(j.choose i.1) * ((↑(x.ofLp 2) - ↑P) ^ i.2 * (↑P - ↑y) ^ (l - i.2) * ↑(l.choose i.2))) = …
    sc r hr; simp only [pr, pow_add, pow_zero]; /-> r : ℕ × ℕ;  hr : r ∈ range (j + 1) ×ˢ range (l + 1)  ⊢ Wp x ^ a * Wp x ^ c * (Wm x ^ b * Wm x ^ d) * 1 * ↑(ga (α + γ) (β + δ) P x) * ((↑(x.ofLp 2) - ↑P) ^ r.1 * (↑P - ↑z) ^ (j - r.1) * ↑(j.choose r.1) * ((↑(x.ofLp 2) - ↑P) ^ r.2 * (↑P - ↑y) ^ (l - r.2) * ↑(l.choose r.2))) = … * (Wp x ^ a * Wp x ^ c * (Wm x ^ b * Wm x ^ d) * ((↑(x.ofLp 2) - ↑P) ^ r.1 * (↑(x.ofLp 2) - ↑P) ^ r.2) * ↑(ga (α + γ) (β + δ) P x)) -/ ring
  simp only [e]
  --> ⊢ ∫ (x : Space), ↑(kf β z δ y) * ∑ r ∈ range (j + 1) ×ˢ range (l + 1), ↑(j.choose r.1) * ↑(l.choose r.2) * (↑P - ↑z) ^ (j - r.1) * (↑P - ↑y) ^ (l - r.2) * pr (α + γ) (β + δ) P (a + c) (b + d) (r.1 + r.2) x = …
  rw [integral_const_mul, integral_finset_sum _ fun r _ => ((pcd h _ _ _ _).cm _).int]
  --> ⊢ ↑(kf β z δ y) * ∑ i ∈ range (j + 1) ×ˢ range (l + 1), ∫ (a_1 : Space), ↑(j.choose i.1) * ↑(l.choose i.2) * (↑P - ↑z) ^ (j - i.1) * (↑P - ↑y) ^ (l - i.2) * pr (α + γ) (β + δ) P (a + c) (b + d) (i.1 + i.2) a_1 ∂volume = …
  simp only [integral_const_mul, ipr h, sum_product]
  --> ⊢ ↑(kf β z δ y) * ∑ x ∈ range (j + 1), ∑ x_1 ∈ range (l + 1), ↑(j.choose x) * ↑(l.choose x_1) * (↑P - ↑z) ^ (j - x) * (↑P - ↑y) ^ (l - x_1) * ↑(if a + c = b + d then pl (α + γ) (a + c) * (√(Real.pi / (β + δ)) * mz (β + δ) (x + x_1)) else 0) = …
  split_ifs
  --> h✝ : a + c = b + d
  --> ⊢ ↑(kf β z δ y) * ∑ x ∈ range (j + 1), ∑ x_1 ∈ range (l + 1), … * ↑(pl (α + γ) (a + c) * …) = ↑(… * …)
  · push_cast; simp only [mul_sum]; sc r hr; sc s hs; /-> r : ℕ;  hr : r ∈ range (j + 1);  s : ℕ;  hs : s ∈ range (l + 1)  ⊢ ↑(kf β z δ y) * (↑(j.choose r) * ↑(l.choose s) * (↑P - ↑z) ^ (j - r) * (↑P - ↑y) ^ (l - s) * (↑(pl (α + γ) (a + c)) * (↑√(Real.pi / (β + δ)) * ↑(mz (β + δ) (r + s))))) = ↑(kf β z δ y) * ↑(pl (α + γ) (a + c)) * ↑√(Real.pi / (β + δ)) * (↑(j.choose r) * ↑(l.choose s) * (↑P - ↑z) ^ (j - r) * (↑P - ↑y) ^ (l - s) * ↑(mz (β + δ) (r + s))) -/ ring
  --> h✝ : ¬a + c = b + d  ⊢ ↑(kf β z δ y) * ∑ x ∈ range (j + 1), ∑ x_1 ∈ range (l + 1), … * ↑0 = ↑0
  · simp
lemma ov0 (n A b z c y) : ov n A b z 0 c y 0 = kf b z c y * pl A n * √(Real.pi/(b+c)) := by simp [ov, mz, mom]
def zp (z : ℝ) : Space := !₂[0,0,z]
lemma nz (x : Space) (z) : ‖x-zp z‖^2 = x 0^2+x 1^2+(x 2-z)^2 := by simp [ns, zp]
lemma gaz (γ z x) : ga γ γ z x = Real.exp (-(γ*‖x-zp z‖^2)) := by rw [ga, nz]; congr 1; /-> ⊢ -(γ * (x.ofLp 0 ^ 2 + x.ofLp 1 ^ 2) + γ * (x.ofLp 2 - z) ^ 2) = -(γ * (x.ofLp 0 ^ 2 + x.ofLp 1 ^ 2 + (x.ofLp 2 - z) ^ 2)) -/ ring
structure GS where
  n : ℕ
  c : ℕ → ℝ
  g : ℕ → ℝ
  p : ∀ t, 0 ≤ g t
def GS.f (K : GS) (s : ℝ) := ∑ t ∈ range K.n, K.c t * Real.exp (-(K.g t*s))
lemma GS.bd (K : GS) : Bd fun x : Space => (K.f (‖x‖^2):ℂ) := by
  refine ⟨by unfold GS.f; fun_prop, ∑ t ∈ range K.n, ‖K.c t‖, fun x => ?_⟩
  --> x : Space  ⊢ ‖(fun x => ↑(K.f (‖x‖ ^ 2))) x‖ ≤ ∑ t ∈ range K.n, ‖K.c t‖
  rw [Complex.norm_real]; refine norm_sum_le_of_le _ fun t _ => ?_
  --> t : ℕ;  x✝ : t ∈ range K.n  ⊢ ‖K.c t * Real.exp (-(K.g t * ‖x‖ ^ 2))‖ ≤ ‖K.c t‖
  rw [norm_mul]; apply mul_le_of_le_one_right (norm_nonneg _)
  --> ⊢ ‖Real.exp (-(K.g t * ‖x‖ ^ 2))‖ ≤ 1
  have := K.p t; simp; /-> this : 0 ≤ K.g t  ⊢ 0 ≤ K.g t * ‖x‖ ^ 2 -/ positivity
lemma gtg {γ} (h : 0 ≤ γ) (z) : HasTemperateGrowth (ga γ γ z) := tge (by fun_prop) fun x => neg_nonpos.2 (by positivity)
lemma GS.tg (K : GS) (z) : HasTemperateGrowth fun x : Space => K.f (‖x-zp z‖^2) := by
  simp only [GS.f, ← gaz]; /-> ⊢ HasTemperateGrowth fun x => ∑ x_1 ∈ range K.n, K.c x_1 * ga (K.g x_1) (K.g x_1) z x -/ exact HasTemperateGrowth.sum fun t _ => (HasTemperateGrowth.const _).mul (gtg (K.p t) z)
def ML (w : Space → ℝ) : SS →ₗ[ℝ] SS := (SchwartzMap.smulLeftCLM ℂ w).toLinearMap
lemma MLa {w} (h : HasTemperateGrowth w) (f x) : ML w f x = w x * f x := SchwartzMap.smulLeftCLM_apply_apply h f x
lemma MLs {w} (h : HasTemperateGrowth w) (f g) : ip f (ML w g) = ip g (ML w f) := by
  rw [ip2, ip2]; ic x; simp [MLa h]; /-> x : Space  ⊢ (f x).re * (w x * (g x).re) + (f x).im * (w x * (g x).im) = (g x).re * (w x * (f x).re) + (g x).im * (w x * (f x).im) -/ ring
attribute [irreducible] ML
def GS.M (K : GS) (z : ℝ) := ML fun x => K.f (‖x-zp z‖^2)
lemma GS.Ma (K : GS) (z f x) : K.M z f x = K.f (‖x-zp z‖^2) * f x := MLa (K.tg z) f x
def wv (K : GS) (w : ℝ) (n : ℕ) (A b z c y : ℝ) : ℝ := kf b z c y * pl 1 n * √Real.pi *
  ∑ t ∈ range K.n, K.c t * Real.exp (-((b+c)*(cen b z c y-w)^2)*K.g t/(b+c+K.g t)) / ((A+K.g t)^(n+1) * √(b+c+K.g t))
lemma ipw {γ δ : ℝ} (h : 0 < α+γ ∧ 0 < β+δ) (K : GS) (w z y a b c d) : ∫ x, pr α β z a b 0 x * (K.f (‖x-zp w‖^2) * pr γ δ y c d 0 x) = ((if a+c = b+d then wv K w (a+c) (α+γ) β z δ y else 0:ℝ):ℂ) := by
  have p (t) : 0 < α+γ+K.g t ∧ 0 < β+δ+K.g t := by constructor <;> linarith [K.p t, h.1, h.2]
  have e (x) : pr α β z a b 0 x * (K.f (‖x-zp w‖^2) * pr γ δ y c d 0 x) = ∑ t ∈ range K.n, (kf β z δ y * K.c t:ℂ) * (pr (α+γ) (β+δ) (cen β z δ y) (a+c) (b+d) 0 x * pr (K.g t) (K.g t) w 0 0 0 x) := by
    rw [mul_left_comm, mulpr h.2]; simp only [GS.f, ← gaz]; push_cast; rw [sum_mul]; sc t ht; simp only [pr]; /-> t : ℕ;  ht : t ∈ range K.n  ⊢ (long) -/ ring
  simp only [e, mulpr (p _).2, pow_zero, mul_one, add_zero]
  --> ⊢ ∫ (x : Space), ∑ x_1 ∈ range K.n, ↑(kf β z δ y) * ↑(K.c x_1) * (↑(kf (β + δ) (cen β z δ y) (K.g x_1) w) * pr (α + γ + K.g x_1) (β + δ + K.g x_1) (cen (β + δ) (cen β z δ y) (K.g x_1) w) (a + c) (b + d) 0 x) = …
  rw [integral_finset_sum _ fun r _ => (((pcd (p _) _ _ _ _).cm _).cm _).int]
  --> ⊢ ∑ i ∈ range K.n, ∫ (a_1 : Space), ↑(kf β z δ y) * ↑(K.c i) * (↑(kf (β + δ) (cen β z δ y) (K.g i) w) * pr (α + γ + K.g i) (β + δ + K.g i) (cen (β + δ) (cen β z δ y) (K.g i) w) (a + c) (b + d) 0 a_1) ∂volume = …
  simp only [integral_const_mul, ipr (p _)]; norm_cast
  --> ⊢ ∑ x ∈ range K.n, kf β z δ y * K.c x * (kf (β + δ) (cen β z δ y) (K.g x) w * if a + c = b + d then pl (α + γ + K.g x) (a + c) * (√(Real.pi / (β + δ + K.g x)) * mz (β + δ + K.g x) 0) else 0) = if a + c = b + d then wv K w (a + c) (α + γ) β z δ y else 0
  split_ifs; swap; /-> h✝ : ¬a + c = b + d  ⊢ ∑ x ∈ range K.n, kf β z δ y * K.c x * (kf (β + δ) (cen β z δ y) (K.g x) w * 0) = 0 -/ simp
  --> h✝ : a + c = b + d
  --> ⊢ ∑ x ∈ range K.n, kf β z δ y * K.c x * (kf (β + δ) (cen β z δ y) (K.g x) w * (pl (α + γ + K.g x) (a + c) * …)) = wv K w (a + c) (α + γ) β z δ y
  rw [wv, mul_sum]; sc t ht
  --> t : ℕ;  ht : t ∈ range K.n
  --> ⊢ kf β z δ y * K.c t * (kf (β + δ) (cen β z δ y) (K.g t) w * (pl (α + γ + K.g t) (a + c) * (√(Real.pi / (β + δ + K.g t)) * mz (β + δ + K.g t) 0))) = kf β z δ y * pl 1 (a + c) * √Real.pi * (K.c t * Real.exp (-((β + δ) * (cen β z δ y - w) ^ 2) * K.g t / (β + δ + K.g t)) / ((α + γ + K.g t) ^ (a + c + 1) * √(β + δ + K.g t)))
  rw [Real.sqrt_div Real.pi_pos.le, show Real.exp _ = kf (β+δ) (cen β z δ y) (K.g t) w by unfold kf; congr 1; /-> ⊢ … / (β + δ + K.g t) = -((β + δ) * K.g t / (β + δ + K.g t) * (cen β z δ y - w) ^ 2) -/ ring]
  --> ⊢ kf β z δ y * K.c t * (kf (β + δ) (cen β z δ y) (K.g t) w * (pl (α + γ + K.g t) (a + c) * (√Real.pi / √(β + δ + K.g t) * mz (β + δ + K.g t) 0))) = … * (K.c t * kf (β + δ) (cen β z δ y) (K.g t) w / …)
  simp only [pl, mz, mom, Nat.zero_div, one_pow, pow_zero, div_eq_mul_inv, mul_inv]; /-> ⊢ kf β z δ y * K.c t * (kf (β + δ) (cen β z δ y) (K.g t) w * (Real.pi * ↑(a + c).factorial * ((α + γ + K.g t) ^ (a + c + 1))⁻¹ * (√Real.pi * (√(β + δ + K.g t))⁻¹ * (1 * 1⁻¹)))) = kf β z δ y * (Real.pi * ↑(a + c).factorial * 1⁻¹) * √Real.pi * (… * (((α + γ + K.g t) ^ (a + c + 1))⁻¹ * (√(β + δ + K.g t))⁻¹)) -/ ring
def rd (A g : ℝ) := A*g/(A+g)
def cf (A B g : ℝ) (c d k : ℕ) : ℝ := (c.choose k:ℝ) * (d.choose k:ℝ) * (g/(A+g))^(c-k+(d-k)) * pl (A+g) k * √(Real.pi/(B+g))
lemma conv (h : 0 < α ∧ 0 < β) {g : ℝ} (hg : 0 ≤ g) (z c d x) : ∫ y, (Real.exp (-(g*‖x-y‖^2)):ℂ) * pr α β z c d 0 y =
    ∑ k ∈ range (min c d+1), cf α β g c d k * pr (rd α g) (rd β g) z (c-k) (d-k) 0 x := by
  have p : 0 < α+g ∧ 0 < β+g := by constructor <;> linarith [h.1, h.2]
  let t := g/(α+g)
  let v : Space := !₂[t*x 0, t*x 1, 0]
  rw [← integral_add_right_eq_self _ v]
  --> ⊢ ∫ (x_1 : Space), ↑(Real.exp (-(g * ‖x - (x_1 + v)‖ ^ 2))) * pr α β z c d 0 (x_1 + v) ∂volume = …
  have e (y) : (Real.exp (-(g*‖x-(y+v)‖^2)):ℂ) * pr α β z c d 0 (y+v) = ∑ r ∈ range (c+1) ×ˢ range (d+1), (c.choose r.1 * d.choose r.2 * t^(c-r.1+(d-r.2)) * pr (rd α g) (rd β g) z (c-r.1) (d-r.2) 0 x) * pr (α+g) (β+g) (cen β z g (x 2)) r.1 r.2 0 y := by
    have a : (Real.exp (-(g*‖x-(y+v)‖^2)):ℂ) * ga α β z (y+v) = ga (rd α g) (rd β g) z x * ga (α+g) (β+g) (cen β z g (x 2)) y := by
      obtain ⟨p, q⟩ := p
      --> p : 0 < α + g;  q : 0 < β + g
      rw [← Complex.ofReal_mul, ← Complex.ofReal_mul]; simp only [ga, ← Real.exp_add]; congr 2; simp [ns, v, t, rd, cen]; field_simp; ring
    have b : Wp (y+v) = Wp y+t*Wp x ∧ Wm (y+v) = Wm y+t*Wm x := by constructor <;> simp [Wp, Wm, v] <;> ring
    rw [pr, mul_left_comm, a, b.1, b.2, add_pow, add_pow, sum_mul_sum, ← sum_product', sum_mul, sum_mul]
    --> ⊢ ∑ i ∈ range (c + 1) ×ˢ range (d + 1), Wp y ^ i.1 * (↑t * Wp x) ^ (c - i.1) * ↑(c.choose i.1) * (Wm y ^ i.2 * (↑t * Wm x) ^ (d - i.2) * ↑(d.choose i.2)) * (↑((y + v).ofLp 2) - ↑z) ^ 0 * (↑(ga (rd α g) (rd β g) z x) * ↑(ga (α + g) (β + g) (cen β z g (x.ofLp 2)) y)) = …
    sc r hr; unfold pr; ring
  simp only [e]
  --> ⊢ ∫ (x_1 : Space), ∑ x_2 ∈ range (c + 1) ×ˢ range (d + 1), ↑(c.choose x_2.1) * ↑(d.choose x_2.2) * ↑t ^ (c - x_2.1 + (d - x_2.2)) * pr (rd α g) (rd β g) z (c - x_2.1) (d - x_2.2) 0 x * pr (α + g) (β + g) (cen β z g (x.ofLp 2)) x_2.1 x_2.2 0 x_1 ∂volume = …
  rw [integral_finset_sum _ fun r _ => ((pcd p _ _ _ _).cm _).int]
  --> ⊢ ∑ i ∈ range (c + 1) ×ˢ range (d + 1), ∫ (a : Space), ↑(c.choose i.1) * ↑(d.choose i.2) * ↑t ^ (c - i.1 + (d - i.2)) * pr (rd α g) (rd β g) z (c - i.1) (d - i.2) 0 x * pr (α + g) (β + g) (cen β z g (x.ofLp 2)) i.1 i.2 0 a ∂volume = …
  simp only [integral_const_mul, ipr p, sum_product, apply_ite Complex.ofReal, Complex.ofReal_zero, mul_ite, mul_zero, sum_ite_eq, sum_ite_mem]
  --> ⊢ ∑ i ∈ range (c + 1) ∩ range (d + 1), ↑(c.choose i) * ↑(d.choose i) * ↑t ^ (c - i + (d - i)) * pr (rd α g) (rd β g) z (c - i) (d - i) 0 x * ↑(pl (α + g) i * (√(Real.pi / (β + g)) * mz (β + g) 0)) = …
  refine sum_congr (by ext; simp) fun k _ => ?_
  --> k : ℕ;  x✝ : k ∈ range (min c d + 1)
  --> ⊢ ↑(c.choose k) * ↑(d.choose k) * ↑t ^ (c - k + (d - k)) * … * ↑(pl (α + g) k * (√(Real.pi / (β + g)) * mz (β + g) 0)) = ↑(cf α β g c d k) * pr (rd α g) (rd β g) z (c - k) (d - k) 0 x
  simp only [cf, mz, mom, t]; push_cast; /-> ⊢ ↑(c.choose k) * ↑(d.choose k) * (↑g / (↑α + ↑g)) ^ (c - k + (d - k)) * … * (↑(pl (α + g) k) * (↑√(Real.pi / (β + g)) * (1 / (↑β + ↑g) ^ 0))) = ↑(c.choose k) * ↑(d.choose k) * (↑g / (↑α + ↑g)) ^ (c - k + (d - k)) * ↑(pl (α + g) k) * ↑√(Real.pi / (β + g)) * … -/ ring
def I2 (K : GS) (f g : Space → ℂ) : ℂ := ∫ x : Space × Space, K.f (‖x.1-x.2‖^2) * (f x.1 * g x.2) ∂(volume.prod volume)
lemma I2i (K : GS) {f g : Space → ℂ} (a : Cd f) (b : Cd g) : Integrable (fun x : Space × Space => K.f (‖x.1-x.2‖^2) * (f x.1 * g x.2)) (volume.prod volume) :=
  ((K.bd.comp continuous_sub).mul (a.prod b)).int
lemma I2s (K f g) : I2 K f g = I2 K g f := by
  unfold I2; rw [← integral_prod_swap]; ic x; /-> x : Space × Space  ⊢ ↑(K.f (‖x.swap.1 - x.swap.2‖ ^ 2)) * (f x.swap.1 * g x.swap.2) = ↑(K.f (‖x.1 - x.2‖ ^ 2)) * (g x.1 * f x.2) -/ simp [norm_sub_rev, mul_comm]
lemma I2c (K f g) (a b : ℂ) : I2 K (fun x => a*f x) (fun x => b*g x) = a*b*I2 K f g := by
  unfold I2; rw [← integral_const_mul]; ic x; /-> x : Space × Space  ⊢ ↑(K.f (‖x.1 - x.2‖ ^ 2)) * (a * f x.1 * (b * g x.2)) = a * b * (↑(K.f (‖x.1 - x.2‖ ^ 2)) * (f x.1 * g x.2)) -/ ring
def jf (K : GS) (n : ℕ) (A B Z : ℝ) (c d : ℕ) (α β z : ℝ) : ℝ := ∑ t ∈ range K.n, K.c t * ∑ k ∈ range (min c d+1), cf α β (K.g t) c d k * ov (n-k) (A+rd α (K.g t)) B Z 0 (rd β (K.g t)) z 0
lemma I2p (K : GS) {A B : ℝ} (H : 0 < A ∧ 0 < B) (h : 0 < α ∧ 0 < β) (Z z a b c d) : I2 K (pr A B Z a b 0) (pr α β z c d 0) = ((if a+c = b+d then jf K (a+c) A B Z c d α β z else 0:ℝ):ℂ) := by
  have i (t) := I2i ⟨1, fun _ => 1, fun _ => K.g t, fun _ => K.p t⟩ (pcd H Z a b 0) (pcd h z c d 0)
  --> i : ∀ (t : ℕ), Integrable (fun x => ↑({ n := 1, c := fun x => 1, g := fun x => K.g t, p := ⋯ }.f (‖x.1 - x.2‖ ^ 2)) * (pr A B Z a b 0 x.1 * pr α β z c d 0 x.2)) (volume.prod volume)
  simp only [GS.f, sum_range_one, one_mul] at i
  --> i : ∀ (t : ℕ), Integrable (fun x => ↑(Real.exp (-(K.g t * ‖x.1 - x.2‖ ^ 2))) * …) (volume.prod volume)
  simp only [I2, GS.f, Complex.ofReal_sum, Complex.ofReal_mul, sum_mul, mul_assoc]
  --> ⊢ ∫ (x : Space × Space), ∑ x_1 ∈ range K.n, ↑(K.c x_1) * (↑(Real.exp (-(K.g x_1 * ‖x.1 - x.2‖ ^ 2))) * (pr A B Z a b 0 x.1 * pr α β z c d 0 x.2)) ∂volume.prod volume = …
  rw [integral_finset_sum _ fun t _ => (i t).const_mul _]
  --> ⊢ ∑ i ∈ range K.n, ∫ (a_1 : Space × Space), ↑(K.c i) * (↑(Real.exp (-(K.g i * ‖a_1.1 - a_1.2‖ ^ 2))) * (pr A B Z a b 0 a_1.1 * pr α β z c d 0 a_1.2)) ∂volume.prod volume = …
  have e (t) : ∫ x : Space × Space, (Real.exp (-(K.g t*‖x.1-x.2‖^2)):ℂ) * (pr A B Z a b 0 x.1 * pr α β z c d 0 x.2) ∂(volume.prod volume) = ((∑ k ∈ range (min c d+1), cf α β (K.g t) c d k * if a+c = b+d then ov (a+c-k) (A+rd α (K.g t)) B Z 0 (rd β (K.g t)) z 0 else 0:ℝ):ℂ) := by
    have p : 0 < A+rd α (K.g t) ∧ 0 < B+rd β (K.g t) := by
      cases H; cases h; have := K.p t; unfold rd; /-> left✝¹ : 0 < A;  right✝¹ : 0 < B;  left✝ : 0 < α;  right✝ : 0 < β;  this : 0 ≤ K.g t  ⊢ 0 < A + α * K.g t / (α + K.g t) ∧ 0 < B + β * K.g t / (β + K.g t) -/ constructor <;> positivity
    rw [integral_prod _ (i t)]
    --> ⊢ ∫ (x : Space) (y : Space), ↑(Real.exp (-(K.g t * ‖(x, y).1 - (x, y).2‖ ^ 2))) * (pr A B Z a b 0 (x, y).1 * pr α β z c d 0 (x, y).2) = …
    simp only [mul_left_comm _ (pr A B Z a b 0 _), integral_const_mul, conv h (K.p t), mul_sum]
    --> ⊢ ∫ (x : Space), ∑ i ∈ range (min c d + 1), pr A B Z a b 0 x * (↑(cf α β (K.g t) c d i) * pr (rd α (K.g t)) (rd β (K.g t)) z (c - i) (d - i) 0 x) = …
    simp only [mul_left_comm (pr A B Z a b 0 _)]
    --> ⊢ ∫ (x : Space), ∑ x_1 ∈ range (min c d + 1), ↑(cf α β (K.g t) c d x_1) * (pr A B Z a b 0 x * pr (rd α (K.g t)) (rd β (K.g t)) z (c - x_1) (d - x_1) 0 x) = …
    rw [integral_finset_sum _ fun k _ => by simp only [mulpr p.2, pow_zero, mul_one]; /-> k : ℕ;  x✝ : k ∈ range (min c d + 1)  ⊢ Integrable (fun x => ↑(cf α β (K.g t) c d k) * (↑(kf B Z (rd β (K.g t)) z) * pr (A + rd α (K.g t)) (B + rd β (K.g t)) (cen B Z (rd β (K.g t)) z) (a + (c - k)) (b + (d - k)) 0 x)) volume -/ exact (((pcd p _ _ _ _).cm _).cm _).int]
    --> ⊢ ∑ i ∈ range (min c d + 1), ∫ (a_1 : Space), ↑(cf α β (K.g t) c d i) * (pr A B Z a b 0 a_1 * pr (rd α (K.g t)) (rd β (K.g t)) z (c - i) (d - i) 0 a_1) = …
    simp only [integral_const_mul, ipp p]; norm_cast; sc k hk
    --> k : ℕ;  hk : k ∈ range (min c d + 1)
    --> ⊢ (cf α β (K.g t) c d k * if a + (c - k) = b + (d - k) then ov (a + (c - k)) (A + rd α (K.g t)) B Z 0 (rd β (K.g t)) z 0 else 0) = …
    simp only [mem_range] at hk
    --> hk : k < min c d + 1
    congr 1; /-> ⊢ (if a + (c - k) = b + (d - k) then … else 0) = … -/ exact if_congr (by omega) (by congr 1; omega) rfl
  simp only [integral_const_mul, e]
  --> ⊢ ∑ x ∈ range K.n, ↑(K.c x) * ↑(∑ k ∈ range (min c d + 1), cf α β (K.g x) c d k * if a + c = b + d then ov (a + c - k) (A + rd α (K.g x)) B Z 0 (rd β (K.g x)) z 0 else 0) = …
  split_ifs <;> simp [jf]
section
variable {Y : Type} [MeasureSpace Y]
def Rp (f : Y → ℝ) (a : ℝ) := Integrable f ∧ ∫ x, f x = a
lemma Rp.add {f g : Y → ℝ} {a b} (h : Rp f a) (i : Rp g b) : Rp (fun x => f x+g x) (a+b) := ⟨h.1.add i.1, by rw [integral_add h.1 i.1, h.2, i.2]⟩
lemma Rp.sub {f g : Y → ℝ} {a b} (h : Rp f a) (i : Rp g b) : Rp (fun x => f x-g x) (a-b) := ⟨h.1.sub i.1, by rw [integral_sub h.1 i.1, h.2, i.2]⟩
lemma Rp.cm {f : Y → ℝ} {a} (h : Rp f a) (c) : Rp (fun x => c*f x) (c*a) := ⟨h.1.const_mul c, by rw [integral_const_mul, h.2]⟩
lemma Rp.sum {ι} (s : Finset ι) {f : ι → Y → ℝ} {a : ι → _} (h : ∀ i, Rp (f i) (a i)) : Rp (fun x => ∑ i ∈ s, f i x) (∑ i ∈ s, a i) := ⟨integrable_finset_sum _ fun i _ => (h i).1, by rw [integral_finset_sum _ fun i _ => (h i).1]; simp only [(h _).2]⟩
lemma Rp.le {f g : Y → ℝ} {a b} (h : Rp f a) (i : Rp g b) (l : ∀ x, f x ≤ g x) : a ≤ b := h.2 ▸ i.2 ▸ integral_mono h.1 i.1 l
lemma Rp.ae {f g : Y → ℝ} {a b} (h : Rp f a) (i : Rp g b) (l : ∀ᵐ x, f x ≤ g x) : a ≤ b := h.2 ▸ i.2 ▸ integral_mono_ae h.1 i.1 l
lemma Rp.cg {f g : Y → ℝ} {a} (h : Rp f a) (l : ∀ x, f x = g x) : Rp g a := funext l ▸ h
end

end
section
def ph (t : Bool) : ℂ := if t then .I else 1
def VV (α z : ℝ) (n : ℕ) : Submodule ℝ SS := .span ℝ ((fun q : Bool × ℕ × ℕ × ℕ => ph q.1 • sp α α z q.2.1 q.2.2.1 q.2.2.2) '' {q | q.2.1+q.2.2.1+q.2.2.2 < n})
lemma VVm (α z t) {a b j n} (h : a+b+j < n) : ph t • sp α α z a b j ∈ VV α z n := Submodule.subset_span ⟨(t,a,b,j), h, rfl⟩
instance (α z n) : FiniteDimensional ℝ (VV α z n) := FiniteDimensional.span_of_finite _ <| Set.Finite.image _ <|
  (univ ×ˢ range n ×ˢ range n ×ˢ range n).finite_toSet.subset fun q h => by simp at h ⊢; /-> h : q.2.1 + q.2.2.1 + q.2.2.2 < n  ⊢ q.2.1 < n ∧ q.2.2.1 < n ∧ q.2.2.2 < n -/ omega
lemma VVo (α z) : Monotone (VV α z) := fun _ _ h => Submodule.span_mono (Set.image_mono fun _ a => lt_of_lt_of_le a h)
open FourierTransform in
lemma hcompl {α} (ha : 0 < α) (z) (h : Space → ℂ) (m : MemLp h 2) (o : ∀ a b j, ∫ x, pr α α z a b j x * h x = 0) : h =ᵐ[volume] 0 := by
  have I {α} (ha : 0 < α) (a b j) : Integrable fun x => pr α α z a b j x * h x := by
    rw [← spa ⟨ha,ha⟩]; /-> ⊢ Integrable (fun x => (sp α α z a b j) x * h x) volume -/ exact ((sp α α z a b j).memLp 2).integrable_mul m
  have P (v : Space) (n : ℕ) : ∀ a b j, Integrable (fun x => (inner ℝ x v:ℂ)^n * (pr α α z a b j x * h x)) ∧ ∫ x, (inner ℝ x v:ℂ)^n * (pr α α z a b j x * h x) = 0 := by
    induction n with
    --> ⊢ ∀ (a b j : ℕ), Integrable (fun x => ↑(inner ℝ x v) ^ 0 * (pr α α z a b j x * h x)) volume ∧ ∫ (x : Space), ↑(inner ℝ x v) ^ 0 * (pr α α z a b j x * h x) = 0
    | zero => simp [o, I ha]
    | succ n ih =>
      --> ih : ∀ (a b j : ℕ), Integrable (fun x => ↑(inner ℝ x v) ^ n * (pr α α z a b j x * h x)) volume ∧ ∫ (x : Space), ↑(inner ℝ x v) ^ n * (pr α α z a b j x * h x) = 0
      --> ⊢ ∀ (a b j : ℕ), Integrable (fun x => ↑(inner ℝ x v) ^ (n + 1) * (pr α α z a b j x * h x)) volume ∧ ∫ (x : Space), ↑(inner ℝ x v) ^ (n + 1) * (pr α α z a b j x * h x) = 0
      intro a b j
      --> a b j : ℕ
      let F (a b j x) := (inner ℝ x v:ℂ)^n * (pr α α z a b j x * h x)
      have e (x) : (inner ℝ x v:ℂ)^(n+1) * (pr α α z a b j x * h x) = ∑ k : Fin 4, ![Wm v/2, Wp v/2, v 2, v 2*z] k * F (![a+1,a,a,a] k) (![b,b+1,b,b] k) (![j,j,j+1,j] k) x := by
        have : (inner ℝ x v:ℂ) = Wm v/2*Wp x+Wp v/2*Wm x+v 2*x 2 := by
          simp [PiLp.inner_apply, Fin.sum_univ_three, Wp, Wm]; /-> ⊢ ↑(v.ofLp 0) * ↑(x.ofLp 0) + ↑(v.ofLp 1) * ↑(x.ofLp 1) = (↑(v.ofLp 0) - Complex.I * ↑(v.ofLp 1)) / 2 * (↑(x.ofLp 0) + Complex.I * ↑(x.ofLp 1)) + (↑(v.ofLp 0) + Complex.I * ↑(v.ofLp 1)) / 2 * (↑(x.ofLp 0) - Complex.I * ↑(x.ofLp 1)) -/ linear_combination (x 1*v 1:ℂ)*Complex.I_sq
        rw [pow_succ]; nth_rw 2 [this]; simp [Fin.sum_univ_four, F, pr, pow_succ]; ring
      simp only [e]
      --> ⊢ Integrable (fun x => ∑ x_1, ![Wm v / 2, Wp v / 2, ↑(v.ofLp 2), ↑(v.ofLp 2) * ↑z] x_1 * F (![a + 1, a, a, a] x_1) (![b, b + 1, b, b] x_1) (![j, j, j + 1, j] x_1) x) volume ∧ ∫ (x : Space), ∑ x_1, ![Wm v / 2, Wp v / 2, ↑(v.ofLp 2), ↑(v.ofLp 2) * ↑z] x_1 * F (![a + 1, a, a, a] x_1) (![b, b + 1, b, b] x_1) (![j, j, j + 1, j] x_1) x = 0
      refine ⟨integrable_finset_sum _ fun k _ => (ih _ _ _).1.const_mul _, ?_⟩
      --> ⊢ ∫ (x : Space), ∑ x_1, ![Wm v / 2, Wp v / 2, ↑(v.ofLp 2), ↑(v.ofLp 2) * ↑z] x_1 * F (![a + 1, a, a, a] x_1) (![b, b + 1, b, b] x_1) (![j, j, j + 1, j] x_1) x = 0
      rw [integral_finset_sum _ fun k _ => (ih _ _ _).1.const_mul _]
      --> ⊢ ∑ i, ∫ (a_1 : Space), … i * (↑(inner ℝ a_1 v) ^ n * (pr α α z (![a + 1, a, a, a] i) (![b, b + 1, b, b] i) (![j, j, j + 1, j] i) a_1 * h a_1)) ∂volume = 0
      simp [integral_const_mul, (ih _ _ _).2]
  let f (x) := pr α α z 0 0 0 x * h x
  have fi : Integrable f := I ha 0 0 0
  have Z (v : Space) : 𝓕 f v = 0 := by
    rw [Real.fourier_eq']
    --> ⊢ ∫ (v_1 : Space), Complex.exp (↑(-2 * Real.pi * inner ℝ v_1 v) * Complex.I) • f v_1 = 0
    let c : ℂ := -2*Real.pi*.I
    have hs (x : Space) := (NormedSpace.expSeries_div_hasSum_exp (‖c‖*‖v‖*‖x‖)).mul_right ‖f x‖
    --> hs : ∀ (x : Space), HasSum (fun i => (‖c‖ * ‖v‖ * ‖x‖) ^ i / ↑i.factorial * ‖f x‖) (NormedSpace.exp (‖c‖ * ‖v‖ * ‖x‖) * ‖f x‖)
    refine (hasSum_integral_of_dominated_convergence (F := fun (n : ℕ) x => c^n/n.factorial * ((inner ℝ x v:ℂ)^n * f x)) _
      (fun n => ((P v n 0 0 0).1.const_mul _).1) (fun n => .of_forall fun x => ?_) (.of_forall fun x => (hs x).summable) ?_ (.of_forall fun x => ?_)).unique ?_
    --> n : ℕ;  x : Space
    --> ⊢ ‖c ^ n / ↑n.factorial * (↑(inner ℝ x v) ^ n * f x)‖ ≤ (‖c‖ * ‖v‖ * ‖x‖) ^ n / ↑n.factorial * ‖f x‖
    · simp only [norm_mul, norm_div, norm_pow, Complex.norm_real, Complex.norm_natCast]
      --> ⊢ ‖c‖ ^ n / ↑n.factorial * (‖inner ℝ x v‖ ^ n * ‖f x‖) ≤ (‖c‖ * ‖v‖ * ‖x‖) ^ n / ↑n.factorial * ‖f x‖
      grw [norm_inner_le_norm]; apply le_of_eq; /-> ⊢ ‖c‖ ^ n / ↑n.factorial * ((‖x‖ * ‖v‖) ^ n * ‖f x‖) = (‖c‖ * ‖v‖ * ‖x‖) ^ n / ↑n.factorial * ‖f x‖ -/ ring
    --> ⊢ Integrable (fun a => ∑' (n : ℕ), (‖c‖ * ‖v‖ * ‖a‖) ^ n / ↑n.factorial * ‖f a‖) volume
    · simp only [(hs _).tsum_eq, ← Real.exp_eq_exp_ℝ]
      --> ⊢ Integrable (fun a => Real.exp (‖c‖ * ‖v‖ * ‖a‖) * ‖f a‖) volume
      obtain ⟨C, b⟩ := gab ⟨half_pos ha, half_pos ha⟩ z (‖c‖*‖v‖) (by positivity)
      --> C : ℝ;  b : ∀ (x : Space), Real.exp (‖c‖ * ‖v‖ * ‖x‖) * ga (α / 2) (α / 2) z x ≤ C
      refine ((I (half_pos ha) 0 0 0).norm.bdd_mul (f := fun x => Real.exp (‖c‖*‖v‖*‖x‖) * ga (α/2) (α/2) z x) (c := C) (by unfold ga; fun_prop) (.of_forall fun x => by simpa [ga] using b x)).congr (.of_forall fun x => ?_)
      --> x : Space
      --> ⊢ (fun x => Real.exp (‖c‖ * ‖v‖ * ‖x‖) * ga (α / 2) (α / 2) z x * ‖pr (α / 2) (α / 2) z 0 0 0 x * h x‖) x = … x
      simp only [f, pr, pow_zero, one_mul, norm_mul, Complex.norm_real, ga, Real.norm_eq_abs, Real.abs_exp, ← mul_assoc, ← Real.exp_add]; congr 2; /-> ⊢ ‖c‖ * ‖v‖ * ‖x‖ + -(α / 2 * (x.ofLp 0 ^ 2 + x.ofLp 1 ^ 2) + α / 2 * (x.ofLp 2 - z) ^ 2) + -(α / 2 * (x.ofLp 0 ^ 2 + x.ofLp 1 ^ 2) + α / 2 * (x.ofLp 2 - z) ^ 2) = ‖c‖ * ‖v‖ * ‖x‖ + -(α * (x.ofLp 0 ^ 2 + x.ofLp 1 ^ 2) + α * (x.ofLp 2 - z) ^ 2) -/ ring
    --> x : Space
    --> ⊢ HasSum (fun n => c ^ n / ↑n.factorial * (↑(inner ℝ x v) ^ n * f x)) (Complex.exp (↑(-2 * Real.pi * inner ℝ x v) * Complex.I) • f x)
    · have := (NormedSpace.expSeries_div_hasSum_exp (c*inner ℝ x v)).mul_right (f x)
      --> this : HasSum (fun i => (c * ↑(inner ℝ x v)) ^ i / ↑i.factorial * f x) (NormedSpace.exp (c * ↑(inner ℝ x v)) * f x)
      rw [← Complex.exp_eq_exp_ℂ] at this
      --> this : HasSum (fun i => (c * ↑(inner ℝ x v)) ^ i / ↑i.factorial * f x) (Complex.exp (c * ↑(inner ℝ x v)) * f x)
      rw [show (↑(-2*Real.pi*inner ℝ x v)*Complex.I) = c*inner ℝ x v by simp [c]; /-> ⊢ 2 * ↑Real.pi * ↑(inner ℝ x v) * Complex.I = 2 * ↑Real.pi * Complex.I * ↑(inner ℝ x v) -/ ring]
      --> ⊢ HasSum (fun n => c ^ n / ↑n.factorial * (↑(inner ℝ x v) ^ n * f x)) (Complex.exp (c * ↑(inner ℝ x v)) • f x)
      exact this.congr_fun fun n => by ring
    --> ⊢ HasSum (fun n => ∫ (a : Space), c ^ n / ↑n.factorial * (↑(inner ℝ a v) ^ n * f a) ∂volume) 0
    · simp [integral_const_mul, f, (P _ _ _ _ _).2]
  have : ∀ᵐ x, f x = 0 := ae_eq_zero_of_integral_contDiff_smul_eq_zero fi.locallyIntegrable fun g d c => by
    --> g : Space → ℝ;  d : ContDiff ℝ (↑⊤) g;  c : HasCompactSupport g  ⊢ ∫ (x : Space), g x • f x = 0
    let G : SS := (c.toSchwartzMap d).postcompCLM Complex.ofRealCLM
    have := VectorFourier.integral_fourierIntegral_smul_eq_flip (L := innerₗ Space) Real.continuous_fourierChar continuous_inner ((𝓕⁻ G).integrable (μ := volume)) fi
    --> this : ∫ (ξ : Space), VectorFourier.fourierIntegral 𝐞 volume (innerₗ Space) (⇑(𝓕⁻ G)) ξ • f ξ ∂volume = ∫ (x : Space), (𝓕⁻ G) x • VectorFourier.fourierIntegral 𝐞 volume (innerₗ Space).flip f x ∂volume
    rw [flip_innerₗ] at this
    --> this : … = ∫ (x : Space), (𝓕⁻ G) x • VectorFourier.fourierIntegral 𝐞 volume (innerₗ Space) f x ∂volume
    change ∫ x, (𝓕 (𝓕⁻ G)) x • f x = ∫ x, _ • 𝓕 f x at this
    --> this : ∫ (x : Space), (𝓕 (𝓕⁻ G)) x • f x = ∫ (x : Space), (𝓕⁻ G) x • 𝓕 f x
    simp only [Z, smul_zero, integral_zero, fourier_fourierInv_eq] at this
    --> this : ∫ (x : Space), G x • f x = 0
    exact this
  filter_upwards [this] with x hx
  --> x : Space;  hx : f x = 0  ⊢ h x = 0 x
  simpa [f, pr, ga] using hx
lemma projs {α} (ha : 0 < α) (z) (f : SS) : ∃ p : ℕ → SS, (∀ n, p n ∈ VV α z n) ∧ (∀ n, ∀ v ∈ VV α z n, ip (p n) v = ip f v) ∧ Filter.Tendsto (fun n => ip (p n) (p n)) .atTop (𝓝 (ip f f)) := by
  let J := (SchwartzMap.toLpCLM ℝ ℂ 2 (volume : Measure Space)).toLinearMap
  have j0 (f : SS) (h) : inner ℝ (J f) h = ∫ x, (conj (f x) * h x).re := by
    rw [L2.inner_def]; apply integral_congr_ae; filter_upwards [f.coeFn_toLp 2] with x hx
    --> x : Space;  hx : ↑↑(SchwartzMap.toLp f 2 volume) x = f x
    --> ⊢ inner ℝ (↑↑(J f) x) (↑↑h x) = ((starRingEnd ℂ) (f x) * ↑↑h x).re
    rw [← hx, mul_comm]; /-> ⊢ inner ℝ (↑↑(J f) x) (↑↑h x) = (↑↑h x * (starRingEnd ℂ) (↑↑(SchwartzMap.toLp f 2 volume) x)).re -/ rfl
  have j (f g) : ip f g = inner ℝ (J f) (J g) := by
    rw [j0, ip2]; apply integral_congr_ae; filter_upwards [g.coeFn_toLp 2] with x hx
    --> x : Space;  hx : ↑↑(SchwartzMap.toLp g 2 volume) x = g x
    --> ⊢ ((starRingEnd ℂ) (f x) * g x).re = ((starRingEnd ℂ) (f x) * ↑↑(J g) x).re
    rw [← hx]; /-> ⊢ ((starRingEnd ℂ) (f x) * ↑↑(SchwartzMap.toLp g 2 volume) x).re = ((starRingEnd ℂ) (f x) * ↑↑(J g) x).re -/ rfl
  let U (n) := (VV α z n).map J
  have T := Submodule.starProjection_tendsto_self U (fun _ _ h => Submodule.map_mono (VVo α z h)) (J f) (by
    --> ⊢ ⊤ ≤ (⨆ t, U t).topologicalClosure
    rw [top_le_iff, Submodule.topologicalClosure_eq_top_iff, Submodule.eq_bot_iff]
    --> ⊢ ∀ x ∈ (⨆ t, U t)ᗮ, x = 0
    intro h o
    --> h : ↥(Lp ℂ 2 volume);  o : h ∈ (⨆ t, U t)ᗮ  ⊢ h = 0
    refine Lp.eq_zero_iff_ae_eq_zero.2 (hcompl ha z h (Lp.memLp h) fun a b j => ?_)
    --> a b j : ℕ  ⊢ ∫ (x : Space), pr α α z a b j x * ↑↑h x = 0
    have i : Integrable fun x => pr α α z a b j x * h x := by
      rw [← spa ⟨ha,ha⟩]; /-> ⊢ Integrable (fun x => (sp α α z a b j) x * ↑↑h x) volume -/ exact ((sp α α z a b j).memLp 2).integrable_mul (Lp.memLp h)
    have e (t) : (conj (ph t) * ∫ x, pr α α z a b j x * h x).re = 0 := by
      rw [← o _ (Submodule.mem_iSup_of_mem _ (Submodule.mem_map_of_mem (VVm α z t (Nat.lt_succ_self (b+a+j))))), j0, ← integral_const_mul]
      --> ⊢ (∫ (a_1 : Space), (starRingEnd ℂ) (ph t) * (pr α α z a b j a_1 * ↑↑h a_1)).re = ∫ (x : Space), ((starRingEnd ℂ) ((ph t • sp α α z b a j) x) * ↑↑h x).re
      refine (integral_re (i.const_mul _)).symm.trans ?_
      --> ⊢ ∫ (x : Space), RCLike.re ((starRingEnd ℂ) (ph t) * (pr α α z a b j x * ↑↑h x)) = …
      ic x; simp only [SchwartzMap.smul_apply, smul_eq_mul, map_mul, spa ⟨ha,ha⟩, cjpr, mul_assoc]; /-> x : Space  ⊢ … = ((starRingEnd ℂ) (ph t) * (pr α α z a b j x * ↑↑h x)).re -/ rfl
    exact Complex.ext (by simpa [ph] using e false) (by simpa [ph] using e true))
  --> T : Filter.Tendsto (fun t => (U t).starProjection (J f)) Filter.atTop (𝓝 (J f))
  choose p a b using fun n => Submodule.mem_map.1 ((U n).starProjection_apply_mem (J f))
  --> p : ℕ → 𝓢(Space, ℂ);  a : ∀ (n : ℕ), p n ∈ VV α z n
  --> b : ∀ (n : ℕ), J (p n) = (U n).starProjection (J f)
  refine ⟨p, a, fun n v h => ?_, by simpa only [j, b] using T.inner T⟩
  --> n : ℕ;  v : SS;  h : v ∈ VV α z n  ⊢ (ip (p n)) v = (ip f) v
  have := (U n).starProjection_inner_eq_zero (J f) _ (Submodule.mem_map_of_mem h)
  --> this : inner ℝ (J f - (U n).starProjection (J f)) (J v) = 0
  rw [inner_sub_left] at this; rw [j, j, b]; /-> this : inner ℝ (J f) (J v) - inner ℝ ((U n).starProjection (J f)) (J v) = 0  ⊢ inner ℝ ((U n).starProjection (J f)) (J v) = inner ℝ (J f) (J v) -/ linarith
def LR : SS →ₗ[ℝ] SS := Lap.restrictScalars ℝ
lemma LRa (f) : LR f = Lap f := rfl
lemma LRs (f g) : ip f (LR g) = ip g (LR f) := by simp only [LRa, ipL]; sc k hk; /-> k : Fin 3;  hk : k ∈ univ  ⊢ (ip ((DD k) f)) ((DD k) g) = (ip ((DD k) g)) ((DD k) f) -/ exact ips _ _
lemma LR0 (f) : 0 ≤ ip f (LR f) := by simp only [LRa, ipL]; /-> ⊢ 0 ≤ ∑ k, (ip ((DD k) f)) ((DD k) f) -/ exact sum_nonneg fun _ _ => ip0 _
lemma rtg (z) : HasTemperateGrowth fun x : Space => ‖x-zp z‖^2 := by simp only [nz]; /-> ⊢ HasTemperateGrowth fun x => x.ofLp 0 ^ 2 + x.ofLp 1 ^ 2 + (x.ofLp 2 - z) ^ 2 -/ fun_prop
lemma rpr (α β z a b j x) : ((‖x-zp z‖^2:ℝ):ℂ) * pr α β z a b j x = pr α β z (a+1) (b+1) j x + pr α β z a b (j+2) x := by
  have : ((‖x-zp z‖^2:ℝ):ℂ) = Wp x*Wm x+((x 2:ℂ)-z)^2 := by rw [nz]; simp [Wp, Wm]; /-> ⊢ ↑(x.ofLp 0) ^ 2 + ↑(x.ofLp 1) ^ 2 = (↑(x.ofLp 0) + Complex.I * ↑(x.ofLp 1)) * (↑(x.ofLp 0) - Complex.I * ↑(x.ofLp 1)) -/ linear_combination (x 1:ℂ)^2*Complex.I_sq
  rw [this]; simp only [pr, pow_add]; /-> ⊢ (Wp x * Wm x + (↑(x.ofLp 2) - ↑z) ^ 2) * (Wp x ^ a * Wm x ^ b * (↑(x.ofLp 2) - ↑z) ^ j * ↑(ga α β z x)) = Wp x ^ a * Wp x ^ 1 * (Wm x ^ b * Wm x ^ 1) * (↑(x.ofLp 2) - ↑z) ^ j * ↑(ga α β z x) + Wp x ^ a * Wm x ^ b * ((↑(x.ofLp 2) - ↑z) ^ j * (↑(x.ofLp 2) - ↑z) ^ 2) * ↑(ga α β z x) -/ ring
lemma ho {w : ℝ} (hw : 0 < w) (z) (n : ℕ) (f : SS) : ∃ p ∈ VV (w/2) z n, w*(2*n+3)*ip f f - 2*w*n*(2*ip p f-ip p p) ≤ ip f (LR f) + w^2*ip f (ML (fun x => ‖x-zp z‖^2) f) := by
  have h := half_pos hw
  --> h : 0 < w / 2
  obtain ⟨p, pm, po, T⟩ := projs h z f
  --> p : ℕ → SS;  pm : ∀ (n : ℕ), p n ∈ VV (w / 2) z n
  --> po : ∀ (n : ℕ), ∀ v ∈ VV (w / 2) z n, (ip (p n)) v = (ip f) v
  --> T : Filter.Tendsto (fun n => (ip (p n)) (p n)) Filter.atTop (𝓝 ((ip f) f))
  obtain ⟨H, e⟩ : ∃ H, H = LR + w^2 • ML (fun x => ‖x-zp z‖^2) := ⟨_, rfl⟩
  have s (f g) : ip f (H g) = ip g (H f) := by rw [e]; bil; /-> ⊢ (ip f) (LR g) + w ^ 2 * (ip f) ((ML fun x => ‖x - zp z‖ ^ 2) g) = (ip g) (LR f) + w ^ 2 * (ip g) ((ML fun x => ‖x - zp z‖ ^ 2) f) -/ rw [LRs, MLs (rtg z)]
  have H0 (f) : 0 ≤ ip f (H f) := by
    rw [e]; bil; refine add_nonneg (LR0 f) (mul_nonneg (sq_nonneg _) ?_)
    --> ⊢ 0 ≤ (ip f) ((ML fun x => ‖x - zp z‖ ^ 2) f)
    rw [ip2]; refine integral_nonneg fun x => ?_
    --> x : Space  ⊢ 0 x ≤ ((starRingEnd ℂ) (f x) * ((ML fun x => ‖x - zp z‖ ^ 2) f) x).re
    simp only [MLa (rtg z), mul_left_comm (conj _), Complex.re_ofReal_mul]; /-> ⊢ 0 x ≤ ‖x - zp z‖ ^ 2 * ((starRingEnd ℂ) (f x) * f x).re -/ exact mul_nonneg (sq_nonneg _) (by simp; /-> ⊢ 0 ≤ (f x).re * (f x).re + (f x).im * (f x).im -/ nlinarith)
  have L (m : ℕ) : ∀ v ∈ VV (w/2) z (m+1), H v - (w*(2*m+3)) • v ∈ VV (w/2) z m := by
    change VV _ _ _ ≤ (VV (w/2) z m).comap (H - (w*(2*m+3)) • LinearMap.id)
    --> ⊢ VV (w / 2) z (m + 1) ≤ Submodule.comap (H - (w * (2 * ↑m + 3)) • LinearMap.id) (VV (w / 2) z m)
    apply Submodule.span_le.2
    --> ⊢ (fun q => ph q.1 • sp (w / 2) (w / 2) z q.2.1 q.2.2.1 q.2.2.2) '' {q | q.2.1 + q.2.2.1 + q.2.2.2 < m + 1} ⊆ ↑(Submodule.comap … (VV (w / 2) z m))
    rintro _ ⟨⟨t,a,b,j⟩, q, rfl⟩
    --> t : Bool;  a b j : ℕ;  q : (t, a, b, j) ∈ {q | q.2.1 + q.2.2.1 + q.2.2.2 < m + 1}
    --> ⊢ … (t, a, b, j) ∈ …
    change a+b+j < m+1 at q
    have : (H - (w*(2*m+3)) • LinearMap.id : SS →ₗ[ℝ] SS) (ph t • sp (w/2) (w/2) z a b j) = (2*w*((a+b+j:ℕ)-m:ℝ)) • ph t • sp (w/2) (w/2) z a b j - (4*a*b:ℝ) • ph t • sp (w/2) (w/2) z (a-1) (b-1) j - (j*(j-1:ℕ):ℝ) • ph t • sp (w/2) (w/2) z a b (j-1-1) := by
      rw [e]; bil; rw [LRa, map_smul, Lsp ⟨h,h⟩]; ext x
      --> x : Space  ⊢ (long)
      have := rpr (w/2) (w/2) z a b j x
      --> this : ↑(‖x - zp z‖ ^ 2) * pr (w / 2) (w / 2) z a b j x = pr (w / 2) (w / 2) z (a + 1) (b + 1) j x + pr (w / 2) (w / 2) z a b (j + 2) x
      --> ⊢ (long)
      simp [MLa (rtg z), spa ⟨h,h⟩] at this ⊢
      --> this : ↑‖x - zp z‖ ^ 2 * pr (w / 2) (w / 2) z a b j x = …  ⊢ (long)
      linear_combination (w^2*ph t)*this
    rw [SetLike.mem_coe, Submodule.mem_comap, this]
    --> ⊢ (2 * w * (↑(a + b + j) - ↑m)) • ph t • sp (w / 2) (w / 2) z a b j - (4 * ↑a * ↑b) • ph t • sp (w / 2) (w / 2) z (a - 1) (b - 1) j - (↑j * ↑(j - 1)) • ph t • sp (w / 2) (w / 2) z a b (j - 1 - 1) ∈ VV (w / 2) z m
    have k (c : ℝ) (a b j) (o : ¬ a+b+j < m → c = 0) : c • ph t • sp (w/2) (w/2) z a b j ∈ VV (w/2) z m := by
      by_cases u : a+b+j < m
      --> u : a + b + j < m
      · exact Submodule.smul_mem _ _ (VVm _ _ _ u)
      --> u : ¬a + b + j < m
      · simp [o u]
    refine sub_mem (sub_mem (k _ _ _ _ fun o => ?_) (k _ _ _ _ fun o => ?_)) (k _ _ _ _ fun o => ?_)
    --> o : ¬a + b + j < m  ⊢ 2 * w * (↑(a + b + j) - ↑m) = 0
    · simp [show a+b+j = m by omega]
    --> o : ¬a - 1 + (b - 1) + j < m  ⊢ 4 * ↑a * ↑b = 0
    · simp [show a = 0 by omega]
    --> o : ¬a + b + (j - 1 - 1) < m  ⊢ ↑j * ↑(j - 1) = 0
    · simp [show j = 0 by omega]
  have up (m) := VVo (w/2) z (Nat.le_succ m)
  --> up : ∀ (m : ℕ), VV (w / 2) z m ≤ VV (w / 2) z m.succ
  have I (m) : H (p m) ∈ VV (w/2) z m := by simpa using add_mem (L m _ (up m (pm m))) (Submodule.smul_mem _ (w*(2*m+3)) (pm m))
  have st (m : ℕ) : ip (p m) (p m) ≤ ip (p (m+1)) (p (m+1)) ∧ ip (p (m+1)) (H (p (m+1))) = ip (p m) (H (p m)) + w*(2*m+3)*(ip (p (m+1)) (p (m+1)) - ip (p m) (p m)) := by
    have o (v) (h : v ∈ VV (w/2) z m) := (po (m+1) v (up m h)).trans (po m v h).symm
    --> o : ∀ v ∈ VV (w / 2) z m, (ip (p (m + 1))) v = (ip (p m)) v
    have a := o _ (L m _ (pm _)); have b := ip0 (p (m+1)-p m)
    --> a : (ip (p (m + 1))) (H (p (m + 1)) - (w * (2 * ↑m + 3)) • p (m + 1)) = (ip (p m)) (H (p (m + 1)) - (w * (2 * ↑m + 3)) • p (m + 1))
    --> b : 0 ≤ (ip (p (m + 1) - p m)) (p (m + 1) - p m)
    bil at a b
    --> a : (ip (p (m + 1))) (H (p (m + 1))) - w * (2 * ↑m + 3) * (ip (p (m + 1))) (p (m + 1)) = (ip (p m)) (H (p (m + 1))) - w * (2 * ↑m + 3) * (ip (p m)) (p (m + 1))
    --> b : 0 ≤ (ip (p (m + 1))) (p (m + 1)) - (ip (p m)) (p (m + 1)) - ((ip (p (m + 1))) (p m) - (ip (p m)) (p m))
    rw [ips (p m) (p (m+1)), o _ (pm m)] at a b
    --> a : … = (ip (p m)) (H (p (m + 1))) - w * (2 * ↑m + 3) * (ip (p m)) (p m)
    --> b : 0 ≤ (ip (p (m + 1))) (p (m + 1)) - (ip (p m)) (p m) - ((ip (p m)) (p m) - (ip (p m)) (p m))
    rw [s (p m), o _ (I m)] at a
    --> a : … = (ip (p m)) (H (p m)) - w * (2 * ↑m + 3) * (ip (p m)) (p m)
    constructor <;> linarith
  have A (m) : 3*w*ip (p m) (p m) ≤ ip (p m) (H (p m)) := by
    induction m with
    --> ⊢ 3 * w * (ip (p 0)) (p 0) ≤ (ip (p 0)) (H (p 0))
    | zero => have := pm 0; simp [VV] at this; /-> this : p 0 = 0 -/ simp [this]
    --> ih : 3 * w * (ip (p m)) (p m) ≤ (ip (p m)) (H (p m))
    --> ⊢ 3 * w * (ip (p (m + 1))) (p (m + 1)) ≤ (ip (p (m + 1))) (H (p (m + 1)))
    | succ m ih => linarith [(st m).2, mul_le_mul_of_nonneg_left (st m).1 (show 0 ≤ w*m by positivity)]
  have B (m) (l : n ≤ m) : w*(2*n+3)*ip (p m) (p m) - 2*w*n*ip (p n) (p n) ≤ ip (p m) (H (p m)) := by
    induction m, l using Nat.le_induction with
    --> ⊢ w * (2 * ↑n + 3) * (ip (p n)) (p n) - 2 * w * ↑n * (ip (p n)) (p n) ≤ (ip (p n)) (H (p n))
    | base => linarith [A n]
    --> ih : w * (2 * ↑n + 3) * (ip (p m)) (p m) - 2 * w * ↑n * (ip (p n)) (p n) ≤ (ip (p m)) (H (p m))
    --> ⊢ w * (2 * ↑n + 3) * (ip (p (m + 1))) (p (m + 1)) - 2 * w * ↑n * (ip (p n)) (p n) ≤ (ip (p (m + 1))) (H (p (m + 1)))
    | succ m l ih => linarith [(st m).2, mul_le_mul_of_nonneg_left (st m).1 (show 0 ≤ w*(m-n) from mul_nonneg hw.le (by simpa))]
  have := le_of_tendsto ((T.const_mul _).sub_const _) (Filter.eventually_atTop.2 ⟨n, fun m l => (B m l).trans (show _ ≤ ip f (H f) by
    have := H0 (f-p m); bil at this; /-> this : 0 ≤ (ip f) (H f) - (ip (p m)) (H f) - ((ip f) (H (p m)) - (ip (p m)) (H (p m))) -/ linarith [s f (p m), po m _ (I m)])⟩)
  --> this : w * (2 * ↑n + 3) * (ip f) f - 2 * w * ↑n * (ip (p n)) (p n) ≤ (ip f) (H f)
  refine ⟨p n, pm n, ?_⟩
  --> ⊢ w * (2 * ↑n + 3) * (ip f) f - 2 * w * ↑n * (2 * (ip (p n)) f - (ip (p n)) (p n)) ≤ …
  rw [e] at this; bil at this; rw [ips (p n) f, ← po n _ (pm n)]; /-> this : … ≤ (ip f) (LR f) + w ^ 2 * (ip f) ((ML fun x => ‖x - zp z‖ ^ 2) f)  ⊢ w * (2 * ↑n + 3) * (ip f) f - 2 * w * ↑n * (2 * (ip (p n)) (p n) - (ip (p n)) (p n)) ≤ … -/ linarith
lemma DML {w} (h : HasTemperateGrowth w) {k x d} (l : HasDerivAt (fun t : ℝ => w (x+t•ev k)) d 0) (f) : DD k (ML w f) x = d * f x + w x * DD k f x := by
  refine (DDl k _ x).unique ?_
  --> ⊢ HasDerivAt (fun t => ((ML w) f) (x + t • ev k)) (↑d * f x + ↑(w x) * ((DD k) f) x) 0
  simp only [MLa h]
  --> ⊢ HasDerivAt (fun t => ↑(w (x + t • ev k)) * f (x + t • ev k)) (↑d * f x + ↑(w x) * ((DD k) f) x) 0
  exact (l.ofReal_comp.fun_mul (DDl k f x)).congr_deriv (by simp)
lemma rep (f g : SS) : Rp (fun x => (conj (f x)*g x).re) (ip f g) := ⟨ipi f g, (ip2 f g).symm⟩
lemma repM {w} (h : HasTemperateGrowth w) (f : SS) : Rp (fun x => w x*Complex.normSq (f x)) (ip f (ML w f)) := by
  convert rep f (ML w f) using 2; simp [MLa h, Complex.normSq_apply]; /-> x✝ : Space  ⊢ w x✝ * ((f x✝).re * (f x✝).re + (f x✝).im * (f x✝).im) = (f x✝).re * (w x✝ * (f x✝).re) + (f x✝).im * (w x✝ * (f x✝).im) -/ ring
lemma repN (f : SS) : Rp (fun x => Complex.normSq (f x)) (ip f f) := by
  convert rep f f using 2; /-> x✝ : Space  ⊢ Complex.normSq (f x✝) = ((starRingEnd ℂ) (f x✝) * f x✝).re -/ simp [Complex.normSq_apply]
def hp (a w : ℝ) (n : ℕ) (s : ℝ) := Real.exp (-(a*s)) * (w*(2*n+3)-3*a-(w^2-a^2)*s)
lemma hpt {a} (h : 0 ≤ a) (w n z) : HasTemperateGrowth fun x => hp a w n (‖x-zp z‖^2) := by
  simp only [hp, ← gaz]; /-> ⊢ HasTemperateGrowth fun x => ga a a z x * (w * (2 * ↑n + 3) - 3 * a - (w ^ 2 - a ^ 2) * ‖x - zp z‖ ^ 2) -/ exact (gtg h z).mul (by simp only [nz]; /-> ⊢ HasTemperateGrowth fun x => w * (2 * ↑n + 3) - 3 * a - (w ^ 2 - a ^ 2) * (x.ofLp 0 ^ 2 + x.ofLp 1 ^ 2 + (x.ofLp 2 - z) ^ 2) -/ fun_prop)
lemma ims {a w : ℝ} (ha : 0 ≤ a) (hw : 0 < w) (z) (n : ℕ) (f : SS) : ∃ p ∈ VV (w/2) z n,
    ip f (ML (fun x => hp a w n (‖x-zp z‖^2)) f) ≤ ip f (LR f) + 2*w*n*(2*ip p (ML (ga (a/2) (a/2) z) f)-ip p p) := by
  have t := gtg (show 0 ≤ a/2 by positivity) z
  --> t : HasTemperateGrowth (ga (a / 2) (a / 2) z)
  set g := ML (ga (a/2) (a/2) z) f
  --> ⊢ ∃ p ∈ VV (w / 2) z n, … ≤ (ip f) (LR f) + 2 * w * ↑n * (2 * (ip p) g - (ip p) p)
  obtain ⟨p, m, h⟩ := ho hw z n g
  --> p : SS;  m : p ∈ VV (w / 2) z n
  --> h : w * (2 * ↑n + 3) * (ip g) g - 2 * w * ↑n * (2 * (ip p) g - (ip p) p) ≤ (ip g) (LR g) + w ^ 2 * (ip g) ((ML fun x => ‖x - zp z‖ ^ 2) g)
  refine ⟨p, m, ?_⟩
  --> ⊢ (ip f) ((ML fun x => hp a w n (‖x - zp z‖ ^ 2)) f) ≤ (ip f) (LR f) + 2 * w * ↑n * (2 * (ip p) g - (ip p) p)
  have u (k) : HasTemperateGrowth fun x : Space => x k-zp z k := by fun_prop
  have K (k) : ip (DD k g) (DD k g) + a^2*ip (ML (fun x => x k-zp z k) g) (ML (fun x => x k-zp z k) g) - a*ip g g ≤ ip (DD k f) (DD k f) := by
    have e : DD k (ML (fun x => x k-zp z k) g) = g + ML (fun x => x k-zp z k) (DD k g) := by
      ext x; rw [DML (u k) ((cl x _ k).sub_const _)]; /-> x : Space  ⊢ ↑((ev k).ofLp k) * g x + ↑(x.ofLp k - (zp z).ofLp k) * ((DD k) g) x = (g + …) x -/ simp [MLa (u k), ev]
    have i := ibp k g (ML (fun x => x k-zp z k) g)
    --> i : (ip g) ((DD k) ((ML fun x => x.ofLp k - (zp z).ofLp k) g)) = -(ip ((DD k) g)) ((ML fun x => x.ofLp k - (zp z).ofLp k) g)
    rw [e, map_add, MLs (u k)] at i
    --> i : (ip g) g + … = -(ip ((DD k) g)) ((ML fun x => x.ofLp k - (zp z).ofLp k) g)
    have l := (repN (DD k g + a • ML (fun x => x k-zp z k) g)).le (repN (DD k f)) fun x => by
      --> x : Space
      --> ⊢ Complex.normSq (((DD k) g + a • (ML fun x => x.ofLp k - (zp z).ofLp k) g) x) ≤ Complex.normSq (((DD k) f) x)
      have : (DD k g + a • ML (fun x => x k-zp z k) g) x = ga (a/2) (a/2) z x * DD k f x := by
        simp only [SchwartzMap.add_apply, SchwartzMap.smul_apply, MLa (u k), g, DML t (gal _ _ _ _ _), MLa t]
        --> ⊢ ↑(-2 * (a / 2 * (x.ofLp 0 * (ev k).ofLp 0 + x.ofLp 1 * (ev k).ofLp 1) + a / 2 * (x.ofLp 2 - z) * (ev k).ofLp 2) * ga (a / 2) (a / 2) z x) * f x + … + a • (↑(x.ofLp k - (zp z).ofLp k) * (↑(ga (a / 2) (a / 2) z x) * f x)) = ↑(ga (a / 2) (a / 2) z x) * ((DD k) f) x
        fin_cases k <;> simp [ev, zp] <;> ring
      rw [this, map_mul, Complex.normSq_ofReal]; apply mul_le_of_le_one_left (Complex.normSq_nonneg _)
      --> ⊢ ga (a / 2) (a / 2) z x * ga (a / 2) (a / 2) z x ≤ 1
      rw [gaz, ← Real.exp_add, Real.exp_le_one_iff]; /-> ⊢ -(a / 2 * ‖x - zp z‖ ^ 2) + -(a / 2 * ‖x - zp z‖ ^ 2) ≤ 0 -/ nlinarith [sq_nonneg ‖x-zp z‖]
    --> l : (ip ((DD k) g + a • (ML fun x => x.ofLp k - (zp z).ofLp k) g)) ((DD k) g + a • (ML fun x => x.ofLp k - (zp z).ofLp k) g) ≤ (ip ((DD k) f)) ((DD k) f)
    bil at l; rw [ips (ML _ g) (DD k g)] at l; /-> l : (ip ((DD k) g)) ((DD k) g) + a * (ip ((DD k) g)) (… g) + a * ((ip ((DD k) g)) (… g) + a * (ip ((ML fun x => x.ofLp k - (zp z).ofLp k) g)) ((ML fun x => x.ofLp k - (zp z).ofLp k) g)) ≤ (ip ((DD k) f)) ((DD k) f) -/ linear_combination l - a*i
  have l := (repM (hpt ha w n z) f).le ((((repN g).cm (w*(2*n+3)-3*a)).sub ((repM (rtg z) g).cm (w^2))).add ((Rp.sum univ fun k => repN (ML (fun x => x k-zp z k) g)).cm (a^2))) fun x => by
    --> x : Space
    --> ⊢ hp a w n (‖x - zp z‖ ^ 2) * Complex.normSq (f x) ≤ (w * (2 * ↑n + 3) - 3 * a) * Complex.normSq (g x) - w ^ 2 * (‖x - zp z‖ ^ 2 * Complex.normSq (g x)) + a ^ 2 * ∑ i, Complex.normSq (((ML fun x => x.ofLp i - (zp z).ofLp i) g) x)
    simp only [MLa (u _), g, MLa t, map_mul, Complex.normSq_ofReal, hp]
    rw [show ga (a/2) (a/2) z x * ga (a/2) (a/2) z x = Real.exp (-(a*‖x-zp z‖^2)) by rw [gaz, ← Real.exp_add]; congr 1; /-> ⊢ -(a / 2 * ‖x - zp z‖ ^ 2) + -(a / 2 * ‖x - zp z‖ ^ 2) = -(a * ‖x - zp z‖ ^ 2) -/ ring]
    generalize Real.exp _ = E
    --> E : ℝ
    --> ⊢ E * (w * (2 * ↑n + 3) - 3 * a - (w ^ 2 - a ^ 2) * ‖x - zp z‖ ^ 2) * Complex.normSq (f x) ≤ (w * (2 * ↑n + 3) - 3 * a) * (E * Complex.normSq (f x)) - w ^ 2 * (‖x - zp z‖ ^ 2 * (E * Complex.normSq (f x))) + a ^ 2 * ∑ x_1, (x.ofLp x_1 - (zp z).ofLp x_1) * (x.ofLp x_1 - (zp z).ofLp x_1) * (E * Complex.normSq (f x))
    simp only [ns, Fin.sum_univ_three, PiLp.sub_apply]; linarith
  --> l : (ip f) ((ML fun x => hp a w n (‖x - zp z‖ ^ 2)) f) ≤ (w * (2 * ↑n + 3) - 3 * a) * (ip g) g - w ^ 2 * (ip g) ((ML fun x => ‖x - zp z‖ ^ 2) g) + a ^ 2 * ∑ i, (ip ((ML fun x => x.ofLp i - (zp z).ofLp i) g)) ((ML fun x => x.ofLp i - (zp z).ofLp i) g)
  simp only [LRa, ipL, Fin.sum_univ_three] at h l ⊢
  --> h : … ≤ (ip ((DD 0) g)) ((DD 0) g) + (ip ((DD 1) g)) ((DD 1) g) + (ip ((DD 2) g)) ((DD 2) g) + …
  --> l : … ≤ … + a ^ 2 * ((ip ((ML fun x => x.ofLp 0 - (zp z).ofLp 0) g)) ((ML fun x => x.ofLp 0 - (zp z).ofLp 0) g) + (ip ((ML fun x => x.ofLp 1 - (zp z).ofLp 1) g)) ((ML fun x => x.ofLp 1 - (zp z).ofLp 1) g) + (ip ((ML fun x => x.ofLp 2 - (zp z).ofLp 2) g)) ((ML fun x => x.ofLp 2 - (zp z).ofLp 2) g))
  --> ⊢ … ≤ (ip ((DD 0) f)) ((DD 0) f) + (ip ((DD 1) f)) ((DD 1) f) + (ip ((DD 2) f)) ((DD 2) f) + …
  linarith [K 0, K 1, K 2]
def RInv (R U : GS) := ∀ s, 0 ≤ s → 0 ≤ R.f s ∧ 1 ≤ R.f s*U.f s
lemma GS.Ms (K : GS) (z f g) : ip f (K.M z g) = ip g (K.M z f) := MLs (K.tg z) f g
lemma baz1 {R U} (h : RInv R U) (z) {η : ℝ} (p : 0 < η) (g u e : SS) : 0 ≤ η*ip e (U.M z e) + 2*ip g e - 2*ip u (U.M z e) + (ip g (R.M z g) - 2*ip g u + ip u (U.M z u))/η := by
  have := ((rep g (u-η•e)).cm 2).le ((rep g (R.M z g)).add (rep (u-η•e) (U.M z (u-η•e)))) fun x => by
    --> x : Space
    --> ⊢ 2 * ((starRingEnd ℂ) (g x) * (u - η • e) x).re ≤ ((starRingEnd ℂ) (g x) * ((R.M z) g) x).re + ((starRingEnd ℂ) ((u - η • e) x) * ((U.M z) (u - η • e)) x).re
    simp only [GS.Ma]; /-> ⊢ … ≤ ((starRingEnd ℂ) (g x) * (↑(R.f (‖x - zp z‖ ^ 2)) * g x)).re + ((starRingEnd ℂ) ((u - η • e) x) * (↑(U.f (‖x - zp z‖ ^ 2)) * (u - η • e) x)).re -/ exact baz0 _ _ (h _ (sq_nonneg _)) _ _
  --> this : 2 * (ip g) (u - η • e) ≤ (ip g) ((R.M z) g) + (ip (u - η • e)) ((U.M z) (u - η • e))
  bil at this; rw [U.Ms z e u] at this
  --> this : 2 * ((ip g) u - η * (ip g) e) ≤ (ip g) ((R.M z) g) + ((ip u) ((U.M z) u) - η * (ip u) ((U.M z) e) - η * ((ip u) ((U.M z) e) - η * (ip e) ((U.M z) e)))
  field_simp; /-> ⊢ 0 * η ≤ η * (… - 2 * (ip u) ((U.M z) e)) + … -/ linarith

end
section
open MeasureTheory Finset ComplexConjugate Function Topology
def gr (i : ℕ) : ℝ := 0.000000000000001 * (Real.exp (0.0006*(i:ℝ)) - 1)
lemma gr0 (i) : 0 ≤ gr i := mul_nonneg (by norm_num) (by simp; /-> ⊢ 0 ≤ 6e-4 * ↑i -/ positivity)
lemma grs (s : ℝ) (h : 0 ≤ s) (n) : gr n ≤ s ∨ ∃ i < n, gr i ≤ s ∧ s ≤ gr (i+1) := by
  induction n with
  --> ⊢ gr 0 ≤ s ∨ ∃ i < 0, gr i ≤ s ∧ s ≤ gr (i + 1)
  | zero => simp [gr, h]
  --> ih : gr n ≤ s ∨ ∃ i < n, gr i ≤ s ∧ s ≤ gr (i + 1)
  --> ⊢ gr (n + 1) ≤ s ∨ ∃ i < n + 1, gr i ≤ s ∧ s ≤ gr (i + 1)
  | succ n ih => grind
def GS.lo (K : GS) (a s : ℝ) := ∑ t ∈ range K.n, if K.c t < 0 then K.c t*Real.exp (-(K.g t*s)) else K.c t*Real.exp (-(K.g t*a))*(1-K.g t*(s-a))
def GS.tl (K : GS) := ∑ t ∈ range K.n, if K.c t < 0 then K.c t*Real.exp (-(K.g t*gr 94000)) else if K.g t = 0 then K.c t else 0
lemma GS.tll (K : GS) {s} (h : gr 94000 ≤ s) : K.tl ≤ K.f s := sum_le_sum fun t _ => by
  --> ⊢ (if K.c t < 0 then K.c t * Real.exp (-(K.g t * gr 94000)) else if K.g t = 0 then K.c t else 0) ≤ K.c t * Real.exp (-(K.g t * s))
  split_ifs with a b
  --> a : K.c t < 0  ⊢ K.c t * Real.exp (-(K.g t * gr 94000)) ≤ K.c t * Real.exp (-(K.g t * s))
  · have := K.p t; apply mul_le_mul_of_nonpos_left _ a.le; /-> this : 0 ≤ K.g t  ⊢ Real.exp (-(K.g t * s)) ≤ Real.exp (-(K.g t * gr 94000)) -/ gcongr
  --> a : ¬K.c t < 0;  b : K.g t = 0  ⊢ K.c t ≤ K.c t * Real.exp (-(K.g t * s))
  · simp [b]
  --> a : ¬K.c t < 0;  b : ¬K.g t = 0  ⊢ 0 ≤ K.c t * Real.exp (-(K.g t * s))
  · exact mul_nonneg (not_lt.1 a) (Real.exp_pos _).le
lemma GS.lol (K : GS) (a b) {u v : ℝ} (hu : 0 ≤ u) (hv : 0 ≤ v) (h : u+v = 1) : u*K.lo a a + v*K.lo a b ≤ K.f (u*a+v*b) := by
  simp only [GS.lo, mul_sum, ← sum_add_distrib]; refine sum_le_sum fun t _ => ?_
  --> t : ℕ;  x✝ : t ∈ range K.n
  --> ⊢ ((u * if K.c t < 0 then K.c t * Real.exp (-(K.g t * a)) else K.c t * Real.exp (-(K.g t * a)) * (1 - K.g t * (a - a))) + v * if K.c t < 0 then K.c t * Real.exp (-(K.g t * b)) else K.c t * Real.exp (-(K.g t * a)) * (1 - K.g t * (b - a))) ≤ K.c t * Real.exp (-(K.g t * (u * a + v * b)))
  split_ifs with c
  --> c : K.c t < 0  ⊢ u * (K.c t * Real.exp (-(K.g t * a))) + v * (K.c t * Real.exp (-(K.g t * b))) ≤ …
  · have := convexOn_exp.2 (Set.mem_univ (-(K.g t*a))) (Set.mem_univ (-(K.g t*b))) hu hv h
    --> this : Real.exp (u • -(K.g t * a) + v • -(K.g t * b)) ≤ u • Real.exp (-(K.g t * a)) + v • Real.exp (-(K.g t * b))
    simp only [smul_eq_mul] at this
    --> this : Real.exp (u * -(K.g t * a) + v * -(K.g t * b)) ≤ u * Real.exp (-(K.g t * a)) + v * Real.exp (-(K.g t * b))
    rw [show -(K.g t*(u*a+v*b)) = u * -(K.g t*a) + v * -(K.g t*b) by ring]; /-> ⊢ … ≤ K.c t * Real.exp (u * -(K.g t * a) + v * -(K.g t * b)) -/ nlinarith
  --> c : ¬K.c t < 0
  --> ⊢ u * (K.c t * Real.exp (-(K.g t * a)) * (1 - K.g t * (a - a))) + v * (K.c t * Real.exp (-(K.g t * a)) * (1 - K.g t * (b - a))) ≤ …
  · obtain rfl : u = 1-v := by linarith
    --> ⊢ (1 - v) * … + … ≤ K.c t * Real.exp (-(K.g t * ((1 - v) * a + v * b)))
    rw [show -(K.g t*((1-v)*a+v*b)) = -(K.g t*a) + -(K.g t*v*(b-a)) by ring, Real.exp_add]
    --> ⊢ … ≤ K.c t * (Real.exp (-(K.g t * a)) * Real.exp (-(K.g t * v * (b - a))))
    have := mul_le_mul_of_nonneg_left (Real.add_one_le_exp (-(K.g t*v*(b-a)))) (mul_nonneg (not_lt.1 c) (Real.exp_pos (-(K.g t*a))).le)
    --> this : K.c t * Real.exp (-(K.g t * a)) * (-(K.g t * v * (b - a)) + 1) ≤ K.c t * Real.exp (-(K.g t * a)) * Real.exp (-(K.g t * v * (b - a)))
    linarith
lemma seg {a b s : ℝ} (h : a ≤ s ∧ s ≤ b) : ∃ u v : ℝ, 0 ≤ u ∧ 0 ≤ v ∧ u+v = 1 ∧ u*a+v*b = s := Icc_subset_segment (𝕜 := ℝ) h
lemma GS.pos (K : GS) (h : 0 ≤ K.tl ∧ ∀ i < 94000, ∀ k < 2, 0 ≤ K.lo (gr i) (gr (i+k))) (s) (p : 0 ≤ s) : 0 ≤ K.f s := by
  obtain t|⟨i, l, t⟩ := grs s p 94000
  --> t : gr 94000 ≤ s
  · exact h.1.trans (K.tll t)
  --> i : ℕ;  l : i < 94000;  t : gr i ≤ s ∧ s ≤ gr (i + 1)
  obtain ⟨u, v, a, b, c, rfl⟩ := seg t
  --> u v : ℝ;  a : 0 ≤ u;  b : 0 ≤ v;  c : u + v = 1;  p : 0 ≤ u * gr i + v * gr (i + 1)
  --> t : gr i ≤ u * gr i + v * gr (i + 1) ∧ u * gr i + v * gr (i + 1) ≤ gr (i + 1)
  --> ⊢ 0 ≤ K.f (u * gr i + v * gr (i + 1))
  exact le_trans (add_nonneg (mul_nonneg a (h.2 i l 0 (by simp))) (mul_nonneg b (h.2 i l 1 (by simp)))) (K.lol _ _ a b c)
lemma GS.inv (R U : GS) (h : 1 ≤ max R.tl 0*U.tl ∧ ∀ i < 94000, ∀ k < 2, 1 ≤ max (R.lo (gr i) (gr (i+k))) 0*U.lo (gr i) (gr (i+k))) (s) (p : 0 ≤ s) : 0 ≤ R.f s ∧ 1 ≤ R.f s*U.f s := by
  have A {a b : ℝ} (h : 1 ≤ max a 0*b) : 0 < a ∧ a⁻¹ ≤ b := by
    rcases le_or_gt a 0 with l|l
    --> l : a ≤ 0
    · rw [max_eq_right l] at h; /-> h : 1 ≤ 0 * b -/ linarith
    --> l : 0 < a
    · rw [max_eq_left l.le] at h; /-> h : 1 ≤ a * b -/ exact ⟨l, by field_simp; /-> ⊢ 1 ≤ a * b -/ linarith⟩
  have B {a b c d : ℝ} (h : 0 < a ∧ a⁻¹ ≤ b) (i : a ≤ c) (j : b ≤ d) : 0 ≤ c ∧ 1 ≤ c*d :=
    ⟨h.1.le.trans i, (mul_inv_cancel₀ h.1.ne').ge.trans (mul_le_mul i (h.2.trans j) (inv_pos.2 h.1).le (h.1.le.trans i))⟩
  obtain t|⟨i, l, t⟩ := grs s p 94000
  --> t : gr 94000 ≤ s
  · exact B (A h.1) (R.tll t) (U.tll t)
  --> i : ℕ;  l : i < 94000;  t : gr i ≤ s ∧ s ≤ gr (i + 1)
  obtain ⟨u, v, a, b, c, rfl⟩ := seg t
  --> u v : ℝ;  a : 0 ≤ u;  b : 0 ≤ v;  c : u + v = 1;  p : 0 ≤ u * gr i + v * gr (i + 1)
  --> t : gr i ≤ u * gr i + v * gr (i + 1) ∧ u * gr i + v * gr (i + 1) ≤ gr (i + 1)
  --> ⊢ 0 ≤ R.f (u * gr i + v * gr (i + 1)) ∧ 1 ≤ R.f (u * gr i + v * gr (i + 1)) * U.f (u * gr i + v * gr (i + 1))
  have x := A (h.2 i l 0 (by simp)); have y := A (h.2 i l 1 (by simp))
  --> x : 0 < R.lo (gr i) (gr (i + 0)) ∧ (R.lo (gr i) (gr (i + 0)))⁻¹ ≤ U.lo (gr i) (gr (i + 0))
  --> y : 0 < R.lo (gr i) (gr (i + 1)) ∧ (R.lo (gr i) (gr (i + 1)))⁻¹ ≤ U.lo (gr i) (gr (i + 1))
  refine B ⟨convex_Ioi (𝕜 := ℝ) (0:ℝ) x.1 y.1 a b c, ?_⟩ (R.lol _ _ a b c) (U.lol _ _ a b c)
  --> ⊢ (u • R.lo (gr i) (gr (i + 0)) + v • R.lo (gr i) (gr (i + 1)))⁻¹ ≤ u * U.lo (gr i) (gr i) + v * U.lo (gr i) (gr (i + 1))
  have := (convexOn_zpow (𝕜 := ℝ) (-1)).2 x.1 y.1 a b c
  --> this : (fun x => x ^ (-1)) (u • R.lo (gr i) (gr (i + 0)) + v • R.lo (gr i) (gr (i + 1))) ≤ u • (fun x => x ^ (-1)) (R.lo (gr i) (gr (i + 0))) + v • (fun x => x ^ (-1)) (R.lo (gr i) (gr (i + 1)))
  simp only [zpow_neg_one, smul_eq_mul, add_zero] at *
  --> x : 0 < R.lo (gr i) (gr i) ∧ (R.lo (gr i) (gr i))⁻¹ ≤ U.lo (gr i) (gr i)
  --> this : (u * R.lo (gr i) (gr i) + v * R.lo (gr i) (gr (i + 1)))⁻¹ ≤ u * (R.lo (gr i) (gr i))⁻¹ + v * (R.lo (gr i) (gr (i + 1)))⁻¹
  --> ⊢ (u * R.lo (gr i) (gr i) + v * R.lo (gr i) (gr (i + 1)))⁻¹ ≤ …
  grw [this, x.2, y.2]
def Up (K : GS) (e : ℝ) := 0 ≤ e ∧ ∀ r : ℝ, 0 < r → 1/r ≤ K.f (r^2) + e/r^2
def Dn (K : GS) := ∀ r : ℝ, 0 < r → K.f (r^2) ≤ 1/r
lemma GS.up (K : GS) (e : ℝ) (h : 0 ≤ e ∧ gr 1 ≤ e^2 ∧ (∀ t < K.n, 0 ≤ K.c t) ∧ 1/√(gr 94000) ≤ K.tl ∧ ∀ i < 93999, ∀ k < 2, 1/√(gr (i+1+k)) ≤ K.lo (gr (i+1)) (gr (i+1+k)) + e/gr (i+1+1)) : Up K e := by
  obtain ⟨e0, e1, c, T, h⟩ := h
  --> e0 : 0 ≤ e;  e1 : gr 1 ≤ e ^ 2;  c : ∀ t < K.n, 0 ≤ K.c t;  T : 1 / √(gr 94000) ≤ K.tl
  --> h : ∀ i < 93999, ∀ k < 2, 1 / √(gr (i + 1 + k)) ≤ K.lo (gr (i + 1)) (gr (i + 1 + k)) + e / gr (i + 1 + 1)
  have P (i) : 0 < gr (i+1) := mul_pos (by norm_num) (by simp; /-> i : ℕ  ⊢ 0 < 6e-4 * (↑i + 1) -/ positivity)
  refine ⟨e0, fun r p => ?_⟩
  --> r : ℝ;  p : 0 < r  ⊢ 1 / r ≤ K.f (r ^ 2) + e / r ^ 2
  obtain t|⟨i, l, t⟩ := grs (r^2) (sq_nonneg _) 94000
  --> t : gr 94000 ≤ r ^ 2
  · have := one_div_le_one_div_of_le (Real.sqrt_pos.2 (P 93999)) (Real.sqrt_le_iff.2 ⟨p.le, t⟩)
    --> this : 1 / r ≤ 1 / √(gr (93999 + 1))
    linarith [K.tll t, show 0 ≤ e/r^2 by positivity]
  --> i : ℕ;  l : i < 94000;  t : gr i ≤ r ^ 2 ∧ r ^ 2 ≤ gr (i + 1)
  rcases i with _|i
  --> l : 0 < 94000;  t : gr 0 ≤ r ^ 2 ∧ r ^ 2 ≤ gr (0 + 1)
  · apply le_add_of_nonneg_of_le (sum_nonneg fun t m => mul_nonneg (c t (mem_range.1 m)) (Real.exp_pos _).le)
    --> ⊢ 1 / r ≤ e / r ^ 2
    field_simp; /-> ⊢ r ≤ e -/ exact (abs_le_of_sq_le_sq' (t.2.trans e1) e0).2
  --> l : i + 1 < 94000;  t : gr (i + 1) ≤ r ^ 2 ∧ r ^ 2 ≤ gr (i + 1 + 1)
  obtain ⟨u, v, a, b, c, q⟩ := seg t
  --> u v : ℝ;  a : 0 ≤ u;  b : 0 ≤ v;  c : u + v = 1;  q : u * gr (i + 1) + v * gr (i + 1 + 1) = r ^ 2
  have k := K.lol (gr (i+1)) (gr (i+1+1)) a b c
  --> k : u * K.lo (gr (i + 1)) (gr (i + 1)) + v * K.lo (gr (i + 1)) (gr (i + 1 + 1)) ≤ K.f (u * gr (i + 1) + v * gr (i + 1 + 1))
  have G {s : ℝ} (h : 0 < s) : 3/(2*r) - s/(2*r^3) ≤ 1/√s := by
    obtain ⟨w, o, rfl⟩ : ∃ w, 0 < w ∧ w^2 = s := ⟨√s, by positivity, Real.sq_sqrt h.le⟩
    --> ⊢ 3 / (2 * r) - w ^ 2 / (2 * r ^ 3) ≤ 1 / √(w ^ 2)
    rw [Real.sqrt_sq o.le]; field_simp; /-> ⊢ w * (3 * r ^ 2 - w ^ 2) ≤ 2 * r ^ 3 -/ linarith [show 0 ≤ (w-r)^2*(w+2*r) by positivity]
  have x := (G (P i)).trans (h i (by omega) 0 (by simp)); have y := (G (P _)).trans (h i (by omega) 1 (by simp))
  --> x : 3 / (2 * r) - gr (i + 1) / (2 * r ^ 3) ≤ K.lo (gr (i + 1)) (gr (i + 1 + 0)) + e / gr (i + 1 + 1)
  --> y : 3 / (2 * r) - gr (i + 1 + 1) / (2 * r ^ 3) ≤ K.lo (gr (i + 1)) (gr (i + 1 + 1)) + e / gr (i + 1 + 1)
  have z : e/gr (i+1+1) ≤ e/r^2 := by gcongr; /-> ⊢ r ^ 2 ≤ gr (i + 1 + 1) -/ exact t.2
  have w : 1/r = 3/(2*r)-r^2/(2*r^3) := by field_simp; /-> ⊢ 2 = 3 - 1 -/ ring
  rw [q] at k; rw [add_zero] at x
  --> k : u * K.lo (gr (i + 1)) (gr (i + 1)) + v * K.lo (gr (i + 1)) (gr (i + 1 + 1)) ≤ K.f (r ^ 2)
  --> x : 3 / (2 * r) - gr (i + 1) / (2 * r ^ 3) ≤ K.lo (gr (i + 1)) (gr (i + 1)) + e / gr (i + 1 + 1)
  linear_combination u*x+v*y+k+z+w+q/(2*r^3)+(e/gr (i+1+1)-3/(2*r))*c
lemma GS.dn (K : GS) (h : (∀ t < K.n, 0 ≤ K.c t ∧ 1 ≤ K.g t*gr 94000) ∧ K.f (gr 94000)*√(gr 94000) ≤ 1 ∧ ∀ i < 94000, (K.f (gr i)) * √(gr (i+1)) ≤ 1.5-gr i/gr (i+1)/2 ∧ K.f (gr (i+1))*√(gr (i+1)) ≤ 1) : Dn K := by
  obtain ⟨c, T, h⟩ := h
  --> c : ∀ t < K.n, 0 ≤ K.c t ∧ 1 ≤ K.g t * gr 94000;  T : K.f (gr 94000) * √(gr 94000) ≤ 1
  --> h : ∀ i < 94000, K.f (gr i) * √(gr (i + 1)) ≤ 1.5 - gr i / gr (i + 1) / 2 ∧ K.f (gr (i + 1)) * √(gr (i + 1)) ≤ 1
  have P (i) : ∃ w, 0 < w ∧ gr (i+1) = w^2 := ⟨√(gr (i+1)), Real.sqrt_pos.2 (mul_pos (by norm_num) (by simp; positivity)), (Real.sq_sqrt (gr0 _)).symm⟩
  intro r p
  --> r : ℝ;  p : 0 < r  ⊢ K.f (r ^ 2) ≤ 1 / r
  rw [le_div_iff₀ p]
  --> ⊢ K.f (r ^ 2) * r ≤ 1
  obtain t|⟨i, l, t⟩ := grs (r^2) (sq_nonneg _) 94000
  --> t : gr 94000 ≤ r ^ 2
  · obtain ⟨w, o, e⟩ : ∃ w, 0 < w ∧ gr 94000 = w^2 := P 93999
    rw [e] at c T t; rw [Real.sqrt_sq o.le] at T
    --> t : w ^ 2 ≤ r ^ 2;  T : K.f (w ^ 2) * w ≤ 1;  c : ∀ t < K.n, 0 ≤ K.c t ∧ 1 ≤ K.g t * w ^ 2
    refine le_trans ?_ T
    --> ⊢ K.f (r ^ 2) * r ≤ K.f (w ^ 2) * w
    simp only [GS.f, sum_mul]; refine sum_le_sum fun k m => ?_
    --> k : ℕ;  m : k ∈ range K.n
    --> ⊢ K.c k * Real.exp (-(K.g k * r ^ 2)) * r ≤ K.c k * Real.exp (-(K.g k * w ^ 2)) * w
    obtain ⟨a, b⟩ := c k (mem_range.1 m)
    --> a : 0 ≤ K.c k;  b : 1 ≤ K.g k * w ^ 2
    rw [show -(K.g k*w^2) = -(K.g k*r^2)+K.g k*(r^2-w^2) by ring, Real.exp_add]; simp only [mul_assoc]; gcongr
    --> ⊢ r ≤ Real.exp (K.g k * (r ^ 2 - w ^ 2)) * w
    grw [← Real.add_one_le_exp]
    --> ⊢ r ≤ (K.g k * (r ^ 2 - w ^ 2) + 1) * w
    apply le_of_mul_le_mul_left _ o; /-> ⊢ w * r ≤ w * ((K.g k * (r ^ 2 - w ^ 2) + 1) * w) -/ nlinarith [sq_nonneg (r-w)]
  --> i : ℕ;  l : i < 94000;  t : gr i ≤ r ^ 2 ∧ r ^ 2 ≤ gr (i + 1)
  obtain ⟨u, v, a, b, d, q⟩ := seg t
  --> u v : ℝ;  a : 0 ≤ u;  b : 0 ≤ v;  d : u + v = 1;  q : u * gr i + v * gr (i + 1) = r ^ 2
  have k : K.f (r^2) ≤ u*K.f (gr i)+v*K.f (gr (i+1)) := by
    simp only [GS.f, mul_sum, ← sum_add_distrib]; refine sum_le_sum fun t m => ?_
    --> t : ℕ;  m : t ∈ range K.n
    --> ⊢ K.c t * Real.exp (-(K.g t * r ^ 2)) ≤ u * (K.c t * Real.exp (-(K.g t * gr i))) + v * (K.c t * Real.exp (-(K.g t * gr (i + 1))))
    have := convexOn_exp.2 (Set.mem_univ (-(K.g t*gr i))) (Set.mem_univ (-(K.g t*gr (i+1)))) a b d
    --> this : Real.exp (u • -(K.g t * gr i) + v • -(K.g t * gr (i + 1))) ≤ u • Real.exp (-(K.g t * gr i)) + v • Real.exp (-(K.g t * gr (i + 1)))
    simp only [smul_eq_mul] at this
    --> this : Real.exp (u * -(K.g t * gr i) + v * -(K.g t * gr (i + 1))) ≤ u * Real.exp (-(K.g t * gr i)) + v * Real.exp (-(K.g t * gr (i + 1)))
    rw [show -(K.g t*r^2) = u * -(K.g t*gr i) + v * -(K.g t*gr (i+1)) by rw [← q]; ring]; /-> ⊢ K.c t * Real.exp (u * -(K.g t * gr i) + v * -(K.g t * gr (i + 1))) ≤ … -/ nlinarith [(c t (mem_range.1 m)).1]
  obtain ⟨x, y⟩ := h i l; obtain ⟨w, o, e⟩ := P i
  --> x : K.f (gr i) * √(gr (i + 1)) ≤ 1.5 - gr i / gr (i + 1) / 2
  --> y : K.f (gr (i + 1)) * √(gr (i + 1)) ≤ 1;  w : ℝ;  o : 0 < w;  e : gr (i + 1) = w ^ 2
  rw [e] at x y k q; rw [Real.sqrt_sq o.le] at x y
  --> q : u * gr i + v * w ^ 2 = r ^ 2;  k : K.f (r ^ 2) ≤ u * K.f (gr i) + v * K.f (w ^ 2)
  --> y : K.f (w ^ 2) * w ≤ 1;  x : K.f (gr i) * w ≤ 1.5 - gr i / w ^ 2 / 2
  have x' : K.f (gr i)*w^3 ≤ 3/2*w^2-gr i/2 := by field_simp at x; /-> x : K.f (gr i) * w ^ 3 * 2 ≤ w ^ 2 * 1.5 * 2 - gr i -/ linarith
  have : K.f (r^2)*w^3 ≤ 3/2*w^2-r^2/2 := by linear_combination w^3*k+u*x'+v*w^2*y-q/2+3/2*w^2*d
  apply le_of_mul_le_mul_left _ (pow_pos o 3)
  --> ⊢ w ^ 3 * (K.f (r ^ 2) * r) ≤ w ^ 3 * 1
  have z : 0 ≤ (w-r)^2*(r+2*w) := by positivity
  linear_combination r*this + z/2
def GS.app (K L : GS) (a b : ℝ) : GS := ⟨K.n+L.n, fun t => if t < K.n then a*K.c t else b*L.c (t-K.n), fun t => if t < K.n then K.g t else L.g (t-K.n), fun t => by split_ifs <;> apply GS.p⟩
lemma GS.appf (K L : GS) (a b s) : (K.app L a b).f s = a*K.f s+b*L.f s := by
  simp only [GS.f, GS.app, sum_range_add, mul_sum]; /-> ⊢ ∑ t ∈ range K.n, (if t < K.n then a * K.c t else b * L.c (t - K.n)) * Real.exp (-((if t < K.n then K.g t else L.g (t - K.n)) * s)) + ∑ x ∈ range L.n, (if K.n + x < K.n then a * K.c (K.n + x) else b * L.c (K.n + x - K.n)) * Real.exp (-((if K.n + x < K.n then K.g (K.n + x) else L.g (K.n + x - K.n)) * s)) = ∑ i ∈ range K.n, a * (K.c i * Real.exp (-(K.g i * s))) + ∑ i ∈ range L.n, b * (L.c i * Real.exp (-(L.g i * s))) -/ congr 1 <;> sc t ht <;> simp [mem_range.1 ht, mul_assoc]
def gc (k l : ℝ) := pl (k+l) 0 * √(Real.pi/(k+l))
lemma gpd {ι} [Fintype ι] (c k : ι → ℝ) (h : ∀ i, 0 < k i) (x : ι → Space) : 0 ≤ ∑ i, ∑ j, c i*c j*gc (k i) (k j)*Real.exp (-(rd (k i) (k j)*‖x i-x j‖^2)) := by
  have A (i j) : ∫ y, Real.exp (-(k i*‖x i-y‖^2))*Real.exp (-(k j*‖y-x j‖^2)) = gc (k i) (k j)*Real.exp (-(rd (k i) (k j)*‖x i-x j‖^2)) := by
    have := conv ⟨h j, h j⟩ (h i).le 0 0 0 (x i-x j)
    --> this : ∫ (y : Space), ↑(Real.exp (-(k i * ‖x i - x j - y‖ ^ 2))) * pr (k j) (k j) 0 0 0 0 y = ∑ k_1 ∈ range (min 0 0 + 1), ↑(cf (k j) (k j) (k i) 0 0 k_1) * pr (rd (k j) (k i)) (rd (k j) (k i)) 0 (0 - k_1) (0 - k_1) 0 (x i - x j)
    have z : zp 0 = 0 := by ext k; /-> h : ∀ (i : ι), 0 < k✝ i;  this : ∫ (y : Space), ↑(Real.exp (-(k✝ i * ‖x i - x j - y‖ ^ 2))) * pr (k✝ j) (k✝ j) 0 0 0 0 y = ∑ k ∈ range (min 0 0 + 1), ↑(cf (k✝ j) (k✝ j) (k✝ i) 0 0 k) * pr (rd (k✝ j) (k✝ i)) (rd (k✝ j) (k✝ i)) 0 (0 - k) (0 - k) 0 (x i - x j);  k : Fin 3  ⊢ (zp 0).ofLp k = WithLp.ofLp 0 k -/ fin_cases k <;> rfl
    simp only [min_self, zero_add, sum_range_one, Nat.sub_self, pr, pow_zero, one_mul, gaz, z, sub_zero, ← Complex.ofReal_mul, integral_complex_ofReal, Complex.ofReal_inj] at this
    --> this : ∫ (x_1 : Space), Real.exp (-(k i * ‖x i - x j - x_1‖ ^ 2)) * Real.exp (-(k j * ‖x_1‖ ^ 2)) = cf (k j) (k j) (k i) 0 0 0 * Real.exp (-(rd (k j) (k i) * ‖x i - x j‖ ^ 2))
    rw [← integral_sub_right_eq_self _ (x j)] at this
    --> this : ∫ (x_1 : Space), Real.exp (-(k i * ‖x i - x j - (x_1 - x j)‖ ^ 2)) * Real.exp (-(k j * ‖x_1 - x j‖ ^ 2)) ∂volume = …
    simp only [sub_sub_sub_cancel_right] at this
    --> this : ∫ (x_1 : Space), Real.exp (-(k i * ‖x i - x_1‖ ^ 2)) * Real.exp (-(k j * ‖x_1 - x j‖ ^ 2)) ∂volume = …
    rw [this]; /-> ⊢ cf (k j) (k j) (k i) 0 0 0 * Real.exp (-(rd (k j) (k i) * ‖x i - x j‖ ^ 2)) = … -/ simp [cf, gc, rd, add_comm, mul_comm]
  have I (i j) := (Integrable.of_integral_ne_zero ((A i j).trans_ne (by have := h i; have := h j; unfold gc pl; positivity))).const_mul (c i*c j)
  --> I : ∀ (i j : ι), Integrable (fun x_1 => c i * c j * (Real.exp (-(k i * ‖x i - x_1‖ ^ 2)) * Real.exp (-(k j * ‖x_1 - x j‖ ^ 2)))) volume
  simp only [mul_assoc (c _*c _), ← A, ← integral_const_mul]
  --> ⊢ 0 ≤ ∑ x_1, ∑ x_2, ∫ (a : Space), c x_1 * c x_2 * (Real.exp (-(k x_1 * ‖x x_1 - a‖ ^ 2)) * Real.exp (-(k x_2 * ‖a - x x_2‖ ^ 2)))
  rw [← Fintype.sum_prod_type', ← integral_finset_sum _ fun i _ => I i.1 i.2]
  --> ⊢ 0 ≤ ∫ (a : Space), ∑ i, c i.1 * c i.2 * (Real.exp (-(k i.1 * ‖x i.1 - a‖ ^ 2)) * Real.exp (-(k i.2 * ‖a - x i.2‖ ^ 2)))
  refine integral_nonneg fun y => (mul_self_nonneg (∑ i, c i*Real.exp (-(k i*‖x i-y‖^2)))).trans_eq ?_
  --> y : Space
  --> ⊢ (∑ i, c i * Real.exp (-(k i * ‖x i - y‖ ^ 2))) * ∑ i, c i * Real.exp (-(k i * ‖x i - y‖ ^ 2)) = ∑ i, c i.1 * c i.2 * (Real.exp (-(k i.1 * ‖x i.1 - y‖ ^ 2)) * Real.exp (-(k i.2 * ‖y - x i.2‖ ^ 2)))
  simp only [sum_mul_sum, Fintype.sum_prod_type, norm_sub_rev y]; sc i hi; sc j hj; /-> i : ι;  hi : i ∈ univ;  j : ι;  hj : j ∈ univ  ⊢ … * (c j * Real.exp (-(k j * ‖x j - y‖ ^ 2))) = c i * c j * (Real.exp (-(k i * ‖x i - y‖ ^ 2)) * Real.exp (-(k j * ‖x j - y‖ ^ 2))) -/ ring
lemma ons {N} (x : Fin N → Space) (c k p a q b : ℝ) (hk : 0 < k) (ha : 0 < a) (hb : 0 < b) (u v : Space) :
    ∑ i, (c*p*gc k a*Real.exp (-(rd k a*‖x i-u‖^2)) + c*q*gc k b*Real.exp (-(rd k b*‖x i-v‖^2))) ≤
    (∑ i, ∑ j ∈ univ.erase i, c*c*gc k k*Real.exp (-(rd k k*‖x i-x j‖^2)))/2 + ((N*(c*c*gc k k) + p*p*gc a a + q*q*gc b b)/2 + p*q*gc a b*Real.exp (-(rd a b*‖u-v‖^2))) := by
  have := gpd (ι := Fin N ⊕ Bool) (Sum.elim (fun _ => c) (fun t => bif t then -p else -q)) (Sum.elim (fun _ => k) (fun t => bif t then a else b)) (by simp [*]) (Sum.elim x (fun t => bif t then u else v))
  have g (a b) : gc a b = gc b a := by simp only [gc, add_comm]
  have r (a b) : rd a b = rd b a := by simp only [rd, add_comm, mul_comm]
  simp [sum_add_distrib, ← mul_sum, g a k, g b k, g b a, r a k, r b k, r b a, norm_sub_rev u (x _), norm_sub_rev v] at this ⊢
  --> ⊢ c * p * gc k a * ∑ i, … + c * q * gc k b * ∑ i, … ≤ c * c * gc k k * (∑ x_1, ∑ i, Real.exp (-(rd k k * ‖x x_1 - x i‖ ^ 2)) - ↑N) / 2 + …
  linarith

end
section
abbrev XX (N : ℕ) := Fin N → Space
variable {N : ℕ} {i j : Fin N} {F G : XX N → ℂ}
instance : (volume : Measure (XX N)).IsAddHaarMeasure := Measure.pi.isAddHaarMeasure _
lemma nup (x : XX N) (i y) : ‖y‖ ≤ ‖update x i y‖ := by simpa using norm_le_pi_norm (update x i y) i
lemma Cd.up (h : Cd F) (x i) : Cd fun y => F (update x i y) := h.comp (by fun_prop) (nup x i)
def sl (i : Fin N) (F : XX N → ℂ) (x : XX N) := ∫ y, F (update x i y)
lemma Cd.slc (h : Cd F) {p : Space → ℂ} (hp : Cd p) (i) : Cd fun x => p (x i) * sl i F x := by
  obtain ⟨m, I⟩ := intw (μ := (volume : Measure Space))
  --> m : ℕ;  I : Integrable (fun x => ((1 + ‖x‖) ^ m)⁻¹) volume
  constructor
  --> ⊢ Continuous fun x => p (x i) * sl i F x
  · obtain ⟨C, c⟩ := h.2 m
    --> C : ℝ;  c : ∀ (x : XX N), (1 + ‖x‖) ^ m * ‖F x‖ ≤ C
    refine (hp.1.comp (continuous_apply i)).mul (continuous_of_dominated (fun x => (h.up x i).1.aestronglyMeasurable) (fun x => .of_forall fun y => ?_) (I.mul_const C) (.of_forall fun y => h.1.comp (by fun_prop)))
    --> x : XX N;  y : Space  ⊢ ‖F (update x i y)‖ ≤ ((1 + ‖y‖) ^ m)⁻¹ * C
    rw [le_inv_mul_iff₀ (by positivity)]; grw [nup x i y]; /-> ⊢ (1 + ‖update x i y‖) ^ m * ‖F (update x i y)‖ ≤ C -/ exact c _
  --> ⊢ ∀ (k : ℕ), ∃ C, ∀ (x : XX N), (1 + ‖x‖) ^ k * ‖(fun x => p (x i) * sl i F x) x‖ ≤ C
  intro k
  --> k : ℕ
  obtain ⟨C, c⟩ := h.2 (k+m); obtain ⟨D, d⟩ := hp.2 k
  --> C : ℝ;  c : ∀ (x : XX N), (1 + ‖x‖) ^ (k + m) * ‖F x‖ ≤ C;  D : ℝ
  --> d : ∀ (x : Space), (1 + ‖x‖) ^ k * ‖p x‖ ≤ D
  refine ⟨∫ y : Space, ((1+‖y‖)^m)⁻¹*(D*C), fun x => ?_⟩
  --> x : XX N
  --> ⊢ (1 + ‖x‖) ^ k * ‖(fun x => p (x i) * sl i F x) x‖ ≤ ∫ (y : Space), ((1 + ‖y‖) ^ m)⁻¹ * (D * C)
  unfold sl; dsimp only; grw [norm_mul, norm_integral_le_integral_norm]; rw [← mul_assoc, ← integral_const_mul]
  --> ⊢ ∫ (a : Space), (1 + ‖x‖) ^ k * ‖p (x i)‖ * ‖F (update x i a)‖ ≤ ∫ (y : Space), ((1 + ‖y‖) ^ m)⁻¹ * (D * C)
  refine integral_mono ((h.up x i).int.norm.const_mul _) (I.mul_const _) fun y => ?_
  --> y : Space  ⊢ (1 + ‖x‖) ^ k * ‖p (x i)‖ * ‖F (update x i y)‖ ≤ ((1 + ‖y‖) ^ m)⁻¹ * (D * C)
  have a : ‖x‖ ≤ ‖x i‖+‖update x i y‖ := (pi_norm_le_iff_of_nonneg (by positivity)).2 fun j => by
    --> j : Fin N  ⊢ ‖x j‖ ≤ ‖x i‖ + ‖update x i y‖
    by_cases e : j = i; /-> e : j = i -/ simp [e]
    --> e : ¬j = i
    exact le_add_of_nonneg_of_le (norm_nonneg _) (by simpa [e] using norm_le_pi_norm (update x i y) j)
  have b : 1+‖x‖ ≤ (1+‖x i‖)*(1+‖update x i y‖) := by nlinarith [norm_nonneg (x i), norm_nonneg (update x i y)]
  dsimp only; rw [le_inv_mul_iff₀ (by positivity)]; grw [b, nup x i y]
  --> ⊢ (1 + ‖update x i y‖) ^ m * (((1 + ‖x i‖) * (1 + ‖update x i y‖)) ^ k * ‖p (x i)‖ * ‖F (update x i y)‖) ≤ D * C
  refine le_trans (le_of_eq ?_) (mul_le_mul (d (x i)) (c (update x i y)) (by positivity) (le_trans (by positivity) (d 0)))
  --> ⊢ … = (1 + ‖x i‖) ^ k * ‖p (x i)‖ * ((1 + ‖update x i y‖) ^ (k + m) * ‖F (update x i y)‖)
  rw [mul_pow, pow_add]; generalize 1+‖x i‖ = A; generalize 1+‖update x i y‖ = B; /-> A B : ℝ  ⊢ B ^ m * (A ^ k * B ^ k * ‖p (x i)‖ * ‖F (update x i y)‖) = A ^ k * ‖p (x i)‖ * (B ^ k * B ^ m * ‖F (update x i y)‖) -/ ring
lemma KR {f g : XX N → ℝ} (i : Fin N) (a : Integrable f) (b : Integrable g) (h : ∀ x, ∫ y, f (update x i y) ≤ ∫ y, g (update x i y)) : ∫ x, f x ≤ ∫ x, g x := …  -- left out, as it's proved elsewhere
lemma KE (i) (a : Cd F) (b : Cd G) (h : ∀ x, sl i F x = sl i G x) : (∫ x, F x).re = (∫ x, G x).re := by
  rw [a.re, b.re]; unfold sl at h
  --> h : ∀ (x : XX N), ∫ (y : Space), F (update x i y) = ∫ (y : Space), G (update x i y)
  --> ⊢ ∫ (x : XX N), (F x).re ∂volume = ∫ (x : XX N), (G x).re ∂volume
  apply le_antisymm <;> refine KR i (Cd.ri ‹_›) (Cd.ri ‹_›) fun x => ?_ <;> rw [← (a.up x i).re, ← (b.up x i).re, h]
def HM (N) : Submodule ℝ (XX N → ℂ) := ⟨⟨⟨{f | Cd f}, Cd.add⟩, Cd.zero⟩, fun c _ h => Cd.cm h c⟩
def HS (N : ℕ) : Type := HM N
instance : AddCommGroup (HS N) := inferInstanceAs (AddCommGroup (HM N))
instance : Module ℝ (HS N) := inferInstanceAs (Module ℝ (HM N))
def vl : HS N →ₗ[ℝ] XX N → ℂ := (HM N).subtype
lemma vc (u : HS N) : Cd (vl u) := Subtype.property u
def hmk (h : Cd F) : HS N := ⟨F, h⟩
@[simp] lemma vmk (h : Cd F) : vl (hmk h) = F := rfl
lemma hext {u v : HS N} (h : ∀ x, vl u x = vl v x) : u = v := Subtype.ext (funext h)
def jp : HS N →ₗ[ℝ] HS N →ₗ[ℝ] ℝ := mkB volume vl vc
lemma jp1 (u v : HS N) : jp u v = (∫ x, conj (vl u x) * vl v x).re := rfl
lemma jc (u v : HS N) : Cd fun x => conj (vl u x) * vl v x := (vc u).cj.mul (vc v)
lemma jr (u v : HS N) : Rp (fun x => (conj (vl u x) * vl v x).re) (jp u v) := ⟨(jc u v).ri, (jc u v).re.symm⟩
lemma jps (u v : HS N) : jp u v = jp v u := by rw [← (jr _ _).2, ← (jr _ _).2]; ic x; simp; /-> x : XX N  ⊢ (vl u x).re * (vl v x).re + (vl u x).im * (vl v x).im = (vl v x).re * (vl u x).re + (vl v x).im * (vl u x).im -/ ring
lemma jp0 (u : HS N) : 0 ≤ jp u u := by rw [← (jr _ _).2]; /-> ⊢ 0 ≤ ∫ (x : XX N), (fun x => ((starRingEnd ℂ) (vl u x) * vl u x).re) x -/ exact integral_nonneg fun x => by simp; /-> x : XX N  ⊢ 0 ≤ (vl u x).re * (vl u x).re + (vl u x).im * (vl u x).im -/ nlinarith
attribute [irreducible] jp vl hmk
def Psd {ι} [Fintype ι] (Z : ι → ι → ℝ) := ∀ x : ι → ℝ, 0 ≤ ∑ a, ∑ b, x a*Z a b*x b
lemma Psd.gram {ι} [Fintype ι] {Z : ι → ι → ℝ} (h : Psd Z) (u : ι → HS N) : 0 ≤ ∑ a, ∑ b, Z a b*jp (u a) (u b) := by
  rw [← (Rp.sum univ fun a => Rp.sum univ fun b => (jr (u a) (u b)).cm (Z a b)).2]
  --> ⊢ 0 ≤ ∫ (x : XX N), (fun x => ∑ i, ∑ i_1, Z i i_1 * ((starRingEnd ℂ) (vl (u i) x) * vl (u i_1) x).re) x
  refine integral_nonneg fun x => (add_nonneg (h fun a => (vl (u a) x).re) (h fun a => (vl (u a) x).im)).trans_eq ?_
  --> x : XX N
  --> ⊢ ∑ a, ∑ b, (vl (u a) x).re * Z a b * (vl (u b) x).re + ∑ a, ∑ b, (vl (u a) x).im * Z a b * (vl (u b) x).im = …
  simp only [← sum_add_distrib]; sc a ha; sc b hb; simp; /-> a : ι;  ha : a ∈ univ;  b : ι;  hb : b ∈ univ  ⊢ … + … = Z a b * ((vl (u a) x).re * (vl (u b) x).re + (vl (u a) x).im * (vl (u b) x).im) -/ ring
def an (i : Fin N) (q : SS) (F : XX N → ℂ) (x : XX N) := ∫ y, conj (q y) * F (update x i y)
@[simp] lemma anu (q x y) : an i q F (update x i y) = an i q F x := by simp [an]
def EE (i : Fin N) (p q : SS) : HS N →ₗ[ℝ] HS N where
  toFun u := hmk (F := fun x => p (x i) * an i q (vl u) x) (by simpa [sl, an] using (((scd q).cj.bd.comp (continuous_apply i)).mul (vc u)).slc (scd p) i)
  map_add' u v := hext fun x => by
    --> ⊢ vl (hmk ⋯) x = vl (hmk ⋯ + hmk ⋯) x
    simp [an, mul_add, integral_add ((scd q).cj.mul ((vc u).up x i)).int ((scd q).cj.mul ((vc v).up x i)).int]
  map_smul' c u := hext fun x => by simp [an, mul_left_comm _ (c:ℂ), integral_const_mul]
lemma EEa (p q u x) : vl (EE i p q u) x = p (x i) * an i q (vl u) x := by simp [EE]
def PP (i j : Fin N) : HS N →ₗ[ℝ] HS N where
  toFun u := hmk ((vc u).comp (u := fun x : XX N => x ∘ Equiv.swap i j) (continuous_pi fun _ => continuous_apply _) fun x => (pi_norm_le_iff_of_nonneg (norm_nonneg _)).2 fun k => by simpa using norm_le_pi_norm (x ∘ Equiv.swap i j) (Equiv.swap i j k))
  map_add' u v := hext fun x => by simp
  map_smul' c u := hext fun x => by simp
lemma PPa (u x) : vl (PP i j u) x = vl u (x ∘ Equiv.swap i j) := by simp [PP]
def WW (K : GS) (i j : Fin N) : HS N →ₗ[ℝ] HS N where
  toFun u := hmk ((K.bd.comp (u := fun x : XX N => x i-x j) (by fun_prop)).mul (vc u))
  map_add' u v := hext fun x => by simp [mul_add]
  map_smul' c u := hext fun x => by simp [mul_left_comm]
lemma WWa (K u x) : vl (WW K i j u) x = K.f (‖x i-x j‖^2) * vl u x := by simp [WW]
attribute [irreducible] EE PP WW
lemma PP2 (u) : PP i j (PP i j u) = u := hext fun x => by simp [PPa, comp_def]
lemma PPj (u v) : jp (PP i j u) v = jp u (PP i j v) := by
  simp only [jp1, PPa]
  --> ⊢ (∫ (x : XX N), (starRingEnd ℂ) (vl u (x ∘ ⇑(Equiv.swap i j))) * vl v x).re = (∫ (x : XX N), (starRingEnd ℂ) (vl u x) * vl v (x ∘ ⇑(Equiv.swap i j))).re
  rw [← (volume_measurePreserving_piCongrLeft (fun _ => Space) (Equiv.swap i j)).symm.integral_comp']
  --> ⊢ (∫ (x : Fin N → Space), (starRingEnd ℂ) (vl u ((MeasurableEquiv.piCongrLeft (fun x => Space) (Equiv.swap i j)).symm x ∘ ⇑(Equiv.swap i j))) * vl v ((MeasurableEquiv.piCongrLeft (fun x => Space) (Equiv.swap i j)).symm x)).re = …
  congr 1; ic x
  --> x : Fin N → Space
  --> ⊢ (starRingEnd ℂ) (vl u ((MeasurableEquiv.piCongrLeft (fun x => Space) (Equiv.swap i j)).symm x ∘ ⇑(Equiv.swap i j))) * vl v ((MeasurableEquiv.piCongrLeft (fun x => Space) (Equiv.swap i j)).symm x) = (starRingEnd ℂ) (vl u x) * vl v (x ∘ ⇑(Equiv.swap i j))
  change conj (vl u ((x ∘ Equiv.swap i j) ∘ _)) * vl v (x ∘ Equiv.swap i j) = _
  --> ⊢ (starRingEnd ℂ) (vl u ((x ∘ ⇑(Equiv.swap i j)) ∘ ⇑(Equiv.swap i j))) * vl v (x ∘ ⇑(Equiv.swap i j)) = …
  simp [comp_def]
lemma PPs (a b : Fin N) (u) : PP a b (PP i j u) = PP (Equiv.swap a b i) (Equiv.swap a b j) (PP a b u) := hext fun x => by
  --> ⊢ vl ((PP a b) ((PP i j) u)) x = vl ((PP ((Equiv.swap a b) i) ((Equiv.swap a b) j)) ((PP a b) u)) x
  simp [PPa, comp_def, Equiv.swap_apply_apply]
lemma PPe (k p q u) : PP i j (EE k p q u) = EE (Equiv.swap i j k) p q (PP i j u) := hext fun x => by
  --> ⊢ vl ((PP i j) ((EE k p q) u)) x = vl ((EE ((Equiv.swap i j) k) p q) ((PP i j) u)) x
  simp [PPa, EEa, an, update_comp_equiv]
lemma EEj (p q u v) : jp (EE i p q u) v = jp u (EE i q p v) := by
  simp only [jp1]; refine KE i (jc _ _) (jc _ _) fun x => ?_
  --> x : XX N
  --> ⊢ sl i (fun x => (starRingEnd ℂ) (vl ((EE i p q) u) x) * vl v x) x = sl i (fun x => (starRingEnd ℂ) (vl u x) * vl ((EE i q p) v) x) x
  simp only [sl, EEa, anu, update_self]
  --> ⊢ ∫ (y : Space), (starRingEnd ℂ) (p y * an i q (vl u) x) * vl v (update x i y) = ∫ (y : Space), (starRingEnd ℂ) (vl u (update x i y)) * (q y * an i p (vl v) x)
  trans conj (an i q (vl u) x) * an i p (vl v) x
  --> ⊢ … = (starRingEnd ℂ) (an i q (vl u) x) * an i p (vl v) x
  · nth_rw 3 [an]; rw [← integral_const_mul]; ic y; simp; /-> y : Space  ⊢ (starRingEnd ℂ) (p y) * (starRingEnd ℂ) (an i q (vl u) x) * vl v (update x i y) = (starRingEnd ℂ) (an i q (vl u) x) * ((starRingEnd ℂ) (p y) * vl v (update x i y)) -/ ring
  --> ⊢ (starRingEnd ℂ) (an i q (vl u) x) * an i p (vl v) x = …
  · nth_rw 1 [an]; rw [← integral_conj, ← integral_mul_const]; ic y; simp; /-> y : Space  ⊢ q y * … * an i p (vl v) x = (starRingEnd ℂ) (vl u (update x i y)) * (q y * an i p (vl v) x) -/ ring
lemma EE2 (h : i ≠ j) (p q r s u x) : vl (EE i p r (EE j q s u)) x = p (x i) * q (x j) * an i r (an j s (vl u)) x := by
  rw [EEa, an, an]; simp only [EEa, update_of_ne h.symm, ← integral_const_mul]; ic y; /-> y : Space  ⊢ p (x i) * ((starRingEnd ℂ) (r y) * (q (x j) * an j s (vl u) (update x i y))) = p (x i) * q (x j) * ((starRingEnd ℂ) (r y) * an j s (vl u) (update x i y)) -/ ring
lemma anc (h : i ≠ j) (r s) (u : HS N) (x) : an i r (an j s (vl u)) x = an j s (an i r (vl u)) x := by
  simp only [an, ← integral_const_mul]
  --> ⊢ ∫ (y : Space) (a : Space), (starRingEnd ℂ) (r y) * ((starRingEnd ℂ) (s a) * vl u (update (update x i y) j a)) = ∫ (y : Space) (a : Space), (starRingEnd ℂ) (s y) * ((starRingEnd ℂ) (r a) * vl u (update (update x j y) i a))
  rw [integral_integral_swap]
  --> ⊢ ∫ (y : Space) (x_1 : Space), (starRingEnd ℂ) (r x_1) * ((starRingEnd ℂ) (s y) * vl u (update (update x i x_1) j y)) = …
  · ic y; ic z; rw [update_comm h]; /-> y z : Space  ⊢ (starRingEnd ℂ) (r z) * ((starRingEnd ℂ) (s y) * vl u (update (update x j y) i z)) = (starRingEnd ℂ) (s y) * ((starRingEnd ℂ) (r z) * vl u (update (update x j y) i z)) -/ ring
  --> ⊢ Integrable (uncurry fun y a => …) (volume.prod volume)
  · exact (((vc u).bd.comp (u := fun y : Space × Space => update (update x i y.1) j y.2) (by fun_prop)).mul ((scd r).cj.prod (scd s).cj)).int.congr (.of_forall fun y => by simp only [uncurry]; /-> y : Space × Space  ⊢ vl u (update (update x i y.1) j y.2) * ((starRingEnd ℂ) (r y.1) * (starRingEnd ℂ) (s y.2)) = (starRingEnd ℂ) (r y.1) * ((starRingEnd ℂ) (s y.2) * vl u (update (update x i y.1) j y.2)) -/ ring)
def cp (f g : SS) := ∫ x, conj (f x) * g x
lemma ipc (f g) : ip f g = (cp f g).re := ip1 f g
def V2 (K : GS) (p q r s : SS) := I2 K (fun x => conj (p x)*r x) (fun x => conj (q x)*s x)
structure ON (ι : Type) [DecidableEq ι] where
  φ : ι → SS
  o : ι
  h : ∀ p q, cp (φ p) (φ q) = if p = q then 1 else 0
def Anti (up : ℕ) (u : HS N) := ∀ i j : Fin N, i ≠ j → (i.val < up ↔ j.val < up) → PP i j u = -u
lemma pauli (u : HS N) (a) (B : Finset (Fin N)) (n : a ∉ B) (h : ∀ j ∈ B, ∀ k ∈ B, j ≠ k → PP j k u = -u) : ∑ j ∈ B, jp u (PP a j u) ≤ jp u u := by
  have e : ∀ j ∈ B, ∑ k ∈ B, jp (PP a k u) (PP a j u) = jp u u - (B.card-1)*jp u (PP a j u) := fun j m => by
    --> j : Fin N;  m : j ∈ B
    --> ⊢ ∑ k ∈ B, (jp ((PP a k) u)) ((PP a j) u) = (jp u) u - (↑(#B) - 1) * (jp u) ((PP a j) u)
    rw [← add_sum_erase _ _ m, PPj, PP2, sum_congr rfl (g := fun _ => -jp u (PP a j u)), sum_erase_eq_sub m]; simp; /-> ⊢ (jp u) u + (-(↑(#B) * (jp u) ((PP a j) u)) + (jp u) ((PP a j) u)) = … -/ ring
    --> ⊢ ∀ x ∈ B.erase j, (jp ((PP a x) u)) ((PP a j) u) = -(jp u) ((PP a j) u)
    intro k l; obtain ⟨l, o⟩ := mem_erase.1 l
    --> k : Fin N;  l✝ : k ∈ B.erase j;  l : k ≠ j;  o : k ∈ B
    --> ⊢ (jp ((PP a k) u)) ((PP a j) u) = -(jp u) ((PP a j) u)
    rw [PPj, PPs, Equiv.swap_apply_left, Equiv.swap_apply_of_ne_of_ne (by grind) l.symm, PPs, Equiv.swap_apply_left, Equiv.swap_apply_of_ne_of_ne (by grind) (by grind), h k o j m l]; /-> ⊢ (jp u) ((PP a j) (-u)) = -(jp u) ((PP a j) u) -/ bil
  have := jp0 (u - ∑ j ∈ B, PP a j u)
  --> this : 0 ≤ (jp (u - ∑ j ∈ B, (PP a j) u)) (u - ∑ j ∈ B, (PP a j) u)
  bil at this; simp only [sum_sub_distrib, sum_congr rfl e, jps _ u, ← mul_sum, sum_const, nsmul_eq_mul] at this
  --> this : 0 ≤ (jp u) u - ∑ x ∈ B, (jp u) ((PP a x) u) - (∑ x ∈ B, (jp u) ((PP a x) u) - (↑(#B) * (jp u) u - (↑(#B) - 1) * ∑ x ∈ B, (jp u) ((PP a x) u)))
  apply le_of_mul_le_mul_left _ (show (0:ℝ) < B.card+1 by positivity); /-> ⊢ (↑(#B) + 1) * ∑ j ∈ B, (jp u) ((PP a j) u) ≤ (↑(#B) + 1) * (jp u) u -/ linarith
lemma serase (f : Fin N → Fin N → ℝ) : ∑ i, ∑ j ∈ univ.erase i, f i j = ∑ i, ∑ j ∈ univ.erase i, f j i := sum_comm' (by simp [eq_comm])
lemma cerase (i : Fin N) (c : ℝ) : ∑ _j ∈ univ.erase i, c = (N-1)*c := by rw [sum_erase_eq_sub (mem_univ _)]; simp; ring
namespace ON
variable {ι : Type} [DecidableEq ι] [Fintype ι] (O : ON ι) (u : HS N)
def e (i : Fin N) (p q : ι) := EE i (O.φ p) (O.φ q)
lemma ej (p q u v) : jp (O.e i p q u) v = jp u (O.e i q p v) := EEj _ _ _ _
lemma ee (p q r s) : O.e i p q (O.e i r s u) = if q = r then O.e i p s u else 0 := hext fun x => by
  --> ⊢ vl ((O.e i p q) ((O.e i r s) u)) x = vl (if q = r then (O.e i p s) u else 0) x
  unfold e; rw [EEa, an]; simp only [EEa, anu, update_self, ← mul_assoc, integral_mul_const]
  --> ⊢ ((O.φ p) (x i) * ∫ (a : Space), (starRingEnd ℂ) ((O.φ q) a) * (O.φ r) a) * an i (O.φ s) (vl u) x = vl (if q = r then (EE i (O.φ p) (O.φ s)) u else 0) x
  rw [← cp, O.h]; /-> ⊢ ((O.φ p) (x i) * if q = r then 1 else 0) * an i (O.φ s) (vl u) x = … -/ split_ifs <;> simp [EEa]
lemma ec (h : i ≠ j) (p q r s) : O.e i p r (O.e j q s u) = O.e j q s (O.e i p r u) := hext fun x => by
  --> ⊢ vl ((O.e i p r) ((O.e j q s) u)) x = vl ((O.e j q s) ((O.e i p r) u)) x
  unfold e; rw [EE2 h, EE2 h.symm, anc h]; /-> ⊢ (O.φ p) (x i) * (O.φ q) (x j) * an j (O.φ s) (an i (O.φ r) (vl u)) x = (O.φ q) (x j) * (O.φ p) (x i) * an j (O.φ s) (an i (O.φ r) (vl u)) x -/ ring
lemma Pe (k p q) : PP i j (O.e k p q u) = O.e (Equiv.swap i j k) p q (PP i j u) := PPe _ _ _ _
lemma Pee (h : i ≠ j) (p q r s) : PP i j (O.e i p r (O.e j q s u)) = O.e i q r (O.e j p s u) := hext fun x => by
  --> ⊢ vl ((PP i j) ((O.e i p r) ((O.e j q s) u))) x = vl ((O.e i q r) ((O.e j p s) u)) x
  simp only [e, PPa, EE2 h, comp_apply, Equiv.swap_apply_left, Equiv.swap_apply_right, mul_comm (O.φ p _), an]
  --> ⊢ (O.φ q) (x i) * (O.φ p) (x j) * ∫ (y : Space), (starRingEnd ℂ) ((O.φ r) y) * ∫ (y_1 : Space), (starRingEnd ℂ) ((O.φ s) y_1) * vl u (update (update (x ∘ ⇑(Equiv.swap i j)) i y) j y_1) = (O.φ q) (x i) * (O.φ p) (x j) * ∫ (y : Space), (starRingEnd ℂ) ((O.φ r) y) * ∫ (y_1 : Space), (starRingEnd ℂ) ((O.φ s) y_1) * vl u (update (update x i y) j y_1)
  congr 1; ic y; congr 1; ic z; congr 1; apply congrArg (vl u); funext k; simp only [update_apply, comp_apply, Equiv.swap_apply_def]; /-> y z : Space;  k : Fin N  ⊢ (if k = j then z else if k = i then y else x (if k = i then j else if k = j then i else k)) = if k = j then z else if k = i then y else x k -/ split_ifs <;> rfl
def e2 (i j : Fin N) (a b : ι × ι) := O.e i a.1 b.1 ∘ₗ O.e j a.2 b.2
lemma e2j (h : i ≠ j) (a b u v) : jp (O.e2 i j a b u) v = jp u (O.e2 i j b a v) := by simp [e2, ej, O.ec _ h]
lemma e22 (h : i ≠ j) (a b c) : O.e2 i j a b (O.e2 i j b c u) = O.e2 i j a c u := by simp [e2, ← O.ec _ h, ee]
lemma W2 (h : i ≠ j) (K) (a b c d : ι × ι) (v) (V : ℝ) (hV : V2 K (O.φ a.1) (O.φ a.2) (O.φ c.1) (O.φ c.2) = V) :
    jp (O.e2 i j a b u) (WW K i j (O.e2 i j c d v)) = V * jp (O.e2 i j (O.o,O.o) b u) (O.e2 i j (O.o,O.o) d v) := by
  have o := O.h O.o O.o; rw [if_pos rfl, cp] at o
  --> o : ∫ (x : Space), (starRingEnd ℂ) ((O.φ O.o) x) * (O.φ O.o) x = 1
  have oc := (scd (O.φ O.o)).cj.mul (scd (O.φ O.o))
  --> oc : Cd fun x => (starRingEnd ℂ) ((O.φ O.o) x) * (O.φ O.o) x
  have A {F} (c : Cd F) := KE j c (c.slc oc j) fun x => by simp only [sl, update_self, update_idem]; /-> hV : V2 K (O.φ a.1) (O.φ a.2) (O.φ c✝.1) (O.φ c✝.2) = ↑V;  F : XX N → ℂ;  c : Cd F;  x : XX N  ⊢ ∫ (y : Space), F (update x j y) = ∫ (y : Space), (starRingEnd ℂ) ((O.φ O.o) y) * (O.φ O.o) y * ∫ (y : Space), F (update x j y) -/ rw [integral_mul_const, o, one_mul]
  --> A : ∀ {F : XX N → ℂ}, Cd F → (∫ (x : XX N), F x).re = (∫ (x : XX N), (starRingEnd ℂ) ((O.φ O.o) (x j)) * (O.φ O.o) (x j) * sl j F x).re
  rw [jp1, jp1, ← Complex.re_ofReal_mul, ← integral_const_mul, A (jc _ _)]
  --> ⊢ (∫ (x : XX N), (starRingEnd ℂ) ((O.φ O.o) (x j)) * (O.φ O.o) (x j) * sl j (fun x => (starRingEnd ℂ) (vl ((O.e2 i j a b) u) x) * vl ((WW K i j) ((O.e2 i j c d) v)) x) x).re = (∫ (a : XX N), ↑V * ((starRingEnd ℂ) (vl ((O.e2 i j (O.o, O.o) b) u) a) * vl ((O.e2 i j (O.o, O.o) d) v) a)).re
  refine KE i ((jc _ _).slc oc j) ((jc _ _).cm _) fun x => ?_
  --> x : XX N  ⊢ sl i (fun x => …) x = sl i (fun a => …) x
  have U (r s) (u : HS N) (x y) : an i r (an j s (vl u)) (update x j y) = an i r (an j s (vl u)) x := by rw [anc h, anu, anc h]
  simp only [sl, e2, e, LinearMap.comp_apply, WWa, EE2 h, U, anu, update_self, update_of_ne h, update_of_ne h.symm, map_mul]
  generalize an i _ (an j _ (vl u)) x = P; generalize an i _ (an j _ (vl v)) x = Q
  --> P Q : ℂ
  --> ⊢ ∫ (y : Space), … * ∫ (y_1 : Space), (starRingEnd ℂ) ((O.φ a.1) y) * (starRingEnd ℂ) ((O.φ a.2) y_1) * (starRingEnd ℂ) P * (↑(K.f (‖y - y_1‖ ^ 2)) * ((O.φ c.1) y * (O.φ c.2) y_1 * Q)) = ∫ (y : Space), ↑V * ((starRingEnd ℂ) ((O.φ O.o) y) * (starRingEnd ℂ) ((O.φ O.o) (x j)) * (starRingEnd ℂ) P * ((O.φ O.o) y * (O.φ O.o) (x j) * Q))
  trans conj (O.φ O.o (x j))*O.φ O.o (x j)*conj P*Q*V
  --> ⊢ … = (starRingEnd ℂ) ((O.φ O.o) (x j)) * (O.φ O.o) (x j) * (starRingEnd ℂ) P * Q * ↑V
  · rw [← hV, V2, I2, integral_prod _ (I2i K ((scd _).cj.mul (scd _)) ((scd _).cj.mul (scd _)))]
    --> ⊢ … = … * ∫ (x : Space) (y : Space), ↑(K.f (‖(x, y).1 - (x, y).2‖ ^ 2)) * ((starRingEnd ℂ) ((O.φ a.1) (x, y).1) * (O.φ c.1) (x, y).1 * ((starRingEnd ℂ) ((O.φ a.2) (x, y).2) * (O.φ c.2) (x, y).2))
    simp only [← integral_const_mul]; ic y; ic z; /-> y z : Space  ⊢ … * ((starRingEnd ℂ) ((O.φ a.1) y) * (starRingEnd ℂ) ((O.φ a.2) z) * (starRingEnd ℂ) P * (↑(K.f (‖y - z‖ ^ 2)) * ((O.φ c.1) y * (O.φ c.2) z * Q))) = … * (↑(K.f (‖y - z‖ ^ 2)) * ((starRingEnd ℂ) ((O.φ a.1) y) * (O.φ c.1) y * ((starRingEnd ℂ) ((O.φ a.2) z) * (O.φ c.2) z))) -/ ring
  --> ⊢ … * (starRingEnd ℂ) P * Q * ↑V = …
  · refine (mul_one _).symm.trans ?_; rw [← o, ← integral_const_mul]; ic y; /-> y : Space  ⊢ … * ((starRingEnd ℂ) ((O.φ O.o) y) * (O.φ O.o) y) = … -/ ring
def B (i : Fin N) (b : ι → ι → ℝ) : HS N →ₗ[ℝ] HS N := ∑ p, ∑ r, b p r • O.e i p r
lemma Bj (b u v) : jp (O.B i b u) v = jp u (O.B i (fun p r => b r p) v) := by unfold B; bil; simp only [ej]; /-> ⊢ ∑ x, ∑ x_1, b x x_1 * (jp u) ((O.e i x_1 x) v) = ∑ x, ∑ x_1, b x_1 x * (jp u) ((O.e i x x_1) v) -/ exact sum_comm
lemma PB (k b) : PP i j (O.B k b u) = O.B (Equiv.swap i j k) b (PP i j u) := by unfold B; bil; /-> ⊢ ∑ x, ∑ x_1, b x x_1 • (PP i j) ((O.e k x x_1) u) = ∑ x, ∑ x_1, b x x_1 • (O.e ((Equiv.swap i j) k) x x_1) ((PP i j) u) -/ simp only [Pe]
lemma Bc (h : i ≠ j) (b c) : O.B i b (O.B j c u) = O.B j c (O.B i b u) := by
  simp only [B, ← Fintype.sum_prod_type']; bil; simp only [smul_sum]; rw [sum_comm]; sc a ha; sc d hd; /-> a : ι × ι;  ha : a ∈ univ;  d : ι × ι;  hd : d ∈ univ  ⊢ c d.1 d.2 • b a.1 a.2 • (O.e i a.1 a.2) ((O.e j d.1 d.2) u) = b a.1 a.2 • c d.1 d.2 • (O.e j d.1 d.2) ((O.e i a.1 a.2) u) -/ rw [O.ec _ h, smul_comm]
lemma BB (b c) : O.B i b (O.B i c u) = O.B i (fun p s => ∑ r, b p r*c r s) u := by
  simp only [B, LinearMap.sum_apply, LinearMap.smul_apply]; sc p hp
  --> p : ι;  hp : p ∈ univ
  --> ⊢ ∑ x, b p x • (O.e i p x) (∑ x, ∑ x_1, c x x_1 • (O.e i x x_1) u) = ∑ x, (∑ r, b p r * c r x) • (O.e i p x) u
  simp only [map_sum, map_smul, ee, smul_ite, smul_zero, sum_ite_irrel, sum_const_zero, sum_ite_eq, mem_univ, if_true, smul_sum, sum_smul, mul_smul]; /-> ⊢ ∑ x, ∑ x_1, b p x • c x x_1 • (O.e i p x_1) u = ∑ x, ∑ x_1, b p x_1 • c x_1 x • (O.e i p x) u -/ exact sum_comm
def l4 (i j : Fin N) : (ι → ι → ι → ι → ℝ) →ₗ[ℝ] ℝ where
  toFun f := ∑ p, ∑ q, ∑ r, ∑ s, f p q r s * jp u (O.e i p r (O.e j q s u))
  map_add' f g := by simp [add_mul, sum_add_distrib]
  map_smul' c f := by simp [mul_sum, mul_assoc]
lemma l4a (f) : O.l4 u i j f = ∑ p, ∑ q, ∑ r, ∑ s, f p q r s * jp u (O.e i p r (O.e j q s u)) := rfl
def L4 := ∑ i, ∑ j ∈ univ.erase i, O.l4 u i j
lemma L4a (f) : O.L4 u f = ∑ i, ∑ j ∈ univ.erase i, O.l4 u i j f := by unfold L4; /-> ⊢ (∑ i, ∑ j ∈ univ.erase i, O.l4 u i j) f = ∑ i, ∑ j ∈ univ.erase i, (O.l4 u i j) f -/ bil
def L2 : (ι → ι → ℝ) →ₗ[ℝ] ℝ where
  toFun f := ∑ i, jp u (O.B i f u)
  map_add' f g := by simp [B, add_mul, sum_add_distrib]
  map_smul' c f := by simp [B, mul_sum, mul_assoc]
lemma L2a (f) : O.L2 u f = ∑ i, jp u (O.B i f u) := rfl
lemma BBx (b c v) : O.B i b (O.B j c v) = ∑ p, ∑ q, ∑ r, ∑ s, (b p r*c q s) • O.e i p r (O.e j q s v) := by
  simp only [B, LinearMap.sum_apply, LinearMap.smul_apply]; bil; simp only [smul_sum, mul_smul]; sc p hp; /-> p : ι;  hp : p ∈ univ  ⊢ ∑ x, ∑ x_1, ∑ x_2, b p x • c x_1 x_2 • (O.e i p x) ((O.e j x_1 x_2) v) = ∑ x, ∑ x_1, ∑ x_2, b p x_1 • c x x_2 • (O.e i p x_1) ((O.e j x x_2) v) -/ exact sum_comm
lemma l4B (b c : ι → ι → ℝ) : O.l4 u i j (fun p q r s => b p r*c q s) = jp u (O.B i b (O.B j c u)) := by rw [BBx]; bil; /-> ⊢ … = ∑ x, ∑ x_1, ∑ x_2, ∑ x_3, b x x_2 * c x_1 x_3 * (jp u) ((O.e i x x_2) ((O.e j x_1 x_3) u)) -/ rfl
lemma l4X (h : i ≠ j) (b c : ι → ι → ℝ) : O.l4 u i j (fun p q r s => b p s*c q r) = jp u (O.B i b (O.B j c (PP i j u))) := by
  rw [BBx, l4a]; bil; sc p hp; sc q hq; rw [sum_comm]; sc r hr; sc s hs
  --> p : ι;  hp : p ∈ univ;  q : ι;  hq : q ∈ univ;  r : ι;  hr : r ∈ univ;  s : ι;  hs : s ∈ univ
  --> ⊢ b p r * c q s * (jp u) ((O.e i p s) ((O.e j q r) u)) = b p r * c q s * (jp u) ((O.e i p r) ((O.e j q s) ((PP i j) u)))
  rw [← O.Pee _ h, Pe, Pe, Equiv.swap_apply_left, Equiv.swap_apply_right, O.ec _ h]
lemma sym (f : ι → ι → ι → ι → ℝ) : O.L4 u (fun p q r s => f q p s r) = O.L4 u f := by
  rw [L4a, L4a, serase]; sc i hi; sc j hj; rw [l4a, l4a, sum_comm]; sc p hp; sc q hq; rw [sum_comm]; sc r hr; sc s hs
  --> i : Fin N;  hi : i ∈ univ;  j : Fin N;  hj : j ∈ univ.erase i;  p : ι;  hp : p ∈ univ;  q : ι
  --> hq : q ∈ univ;  r : ι;  hr : r ∈ univ;  s : ι;  hs : s ∈ univ
  --> ⊢ f p q r s * (jp u) ((O.e j q s) ((O.e i p r) u)) = f p q r s * (jp u) ((O.e i p r) ((O.e j q s) u))
  rw [O.ec _ (ne_of_mem_erase hj)]
lemma l4g (h : i ≠ j) (f) : O.l4 u i j f = ∑ a : ι × ι, ∑ b : ι × ι, f a.1 a.2 b.1 b.2 * jp (O.e2 i j (O.o,O.o) a u) (O.e2 i j (O.o,O.o) b u) := by
  simp only [O.e2j h, O.e22 _ h, Fintype.sum_prod_type]; /-> ⊢ (O.l4 u i j) f = ∑ x, ∑ x_1, ∑ x_2, ∑ x_3, f x x_1 x_2 x_3 * (jp u) ((O.e2 i j (x, x_1) (x_2, x_3)) u) -/ rfl
lemma cD (f : ι → ι → ι → ι → ℝ) (h : Psd fun a b : ι × ι => f a.1 a.2 b.1 b.2) : 0 ≤ O.L4 u f := by
  rw [L4a]; /-> ⊢ 0 ≤ ∑ i, ∑ j ∈ univ.erase i, (O.l4 u i j) f -/ exact sum_nonneg fun i _ => sum_nonneg fun j m => by rw [O.l4g _ (ne_of_mem_erase m).symm]; /-> i : Fin N;  x✝ : i ∈ univ;  j : Fin N;  m : j ∈ univ.erase i  ⊢ 0 ≤ ∑ a, ∑ b, f a.1 a.2 b.1 b.2 * (jp ((O.e2 i j (O.o, O.o) a) u)) ((O.e2 i j (O.o, O.o) b) u) -/ exact h.gram _
lemma Bg (f) : jp u (O.B i f u) = ∑ p, ∑ r, f p r * jp (O.e i O.o p u) (O.e i O.o r u) := by simp [B, ej, ee]
lemma B0 {f} (h : Psd f) : 0 ≤ jp u (O.B i f u) := by rw [Bg]; /-> ⊢ 0 ≤ ∑ p, ∑ r, f p r * (jp ((O.e i O.o p) u)) ((O.e i O.o r) u) -/ exact h.gram _
lemma cg (f) (h : Psd f) : 0 ≤ O.L2 u f := by rw [L2a]; /-> ⊢ 0 ≤ ∑ i, (jp u) ((O.B i f) u) -/ exact sum_nonneg fun _ _ => O.B0 u h
lemma cG1 (n : jp u u = 1) (b : ι → ι → ℝ) (c : ℝ) : 0 ≤ O.L4 u (fun p q r s => b r p*b q s) + O.L2 u (fun p s => ∑ r, b r p*b r s) + 2*c*O.L2 u b + c*c := by
  have := jp0 (c•u + ∑ i, O.B i b u); bil at this
  --> this : 0 ≤ c * (c * (jp u) u + ∑ d, (jp ((O.B d b) u)) u) + ∑ x, (c * (jp u) ((O.B x b) u) + ∑ d, (jp ((O.B d b) u)) ((O.B x b) u))
  simp only [L4a, L2a, O.l4B u (fun p r => b r p), ← O.BB u (fun p r => b r p), ← O.Bj b, sum_erase_eq_sub (mem_univ _), sum_sub_distrib]
  --> ⊢ 0 ≤ ∑ x, ∑ x_1, (jp ((O.B x b) u)) ((O.B x_1 b) u) - ∑ x, (jp ((O.B x b) u)) ((O.B x b) u) + ∑ x, (jp ((O.B x b) u)) ((O.B x b) u) + 2 * c * ∑ i, (jp u) ((O.B i b) u) + c * c
  simp only [sum_add_distrib, ← mul_sum, jps _ u, n] at this
  --> this : 0 ≤ c * (c * 1 + ∑ x, (jp u) ((O.B x b) u)) + (c * ∑ x, (jp u) ((O.B x b) u) + ∑ x, …)
  rw [sum_comm]; /-> ⊢ 0 ≤ ∑ y, ∑ x, (jp ((O.B x b) u)) ((O.B y b) u) - … + … + 2 * c * ∑ i, (jp u) ((O.B i b) u) + c * c -/ linarith
lemma cG3 {up} (A : Anti up u) (b : ι → ι → ℝ) : O.L4 u (fun p q r s => b r p*b q s) + 2*O.L4 u (fun p q r s => b s p*b q r) ≤ 3*O.L2 u (fun p s => ∑ r, b r p*b r s) := by
  let σ (i : Fin N) : ℝ := if i.val < up then 1 else -1
  have := jp0 (∑ i, σ i • O.B i b u); rw [bss] at this
  --> this : 0 ≤ ∑ i, ∑ j, σ i * (jp ((O.B i b) u)) ((O.B j b) u) * σ j
  refine le_trans (le_add_of_nonneg_right this) ?_
  --> ⊢ … + ∑ i, ∑ j, σ i * (jp ((O.B i b) u)) ((O.B j b) u) * σ j ≤ …
  simp only [L4a, L2a, O.l4B u (fun p r => b r p), ← O.BB u (fun p r => b r p), ← O.Bj b, mul_sum, ← sum_add_distrib]
  --> ⊢ ∑ x, (∑ x_1 ∈ univ.erase x, ((jp ((O.B x b) u)) ((O.B x_1 b) u) + 2 * (O.l4 u x x_1) fun p q r s => b s p * b q r) + ∑ j, σ x * (jp ((O.B x b) u)) ((O.B j b) u) * σ j) ≤ ∑ i, 3 * (jp ((O.B i b) u)) ((O.B i b) u)
  refine sum_le_sum fun i _ => ?_
  --> i : Fin N;  x✝ : i ∈ univ
  --> ⊢ ∑ x ∈ univ.erase i, ((jp ((O.B i b) u)) ((O.B x b) u) + 2 * (O.l4 u i x) fun p q r s => b s p * b q r) + ∑ j, σ i * (jp ((O.B i b) u)) ((O.B j b) u) * σ j ≤ …
  have p := pauli (O.B i b u) i ((univ.erase i).filter fun j => ¬(i.val < up ↔ j.val < up)) (by simp) fun j a k c d => by
    --> j : Fin N;  a : j ∈ {j ∈ univ.erase i | ¬(↑i < up ↔ ↑j < up)};  k : Fin N
    --> c : k ∈ {j ∈ univ.erase i | ¬(↑i < up ↔ ↑j < up)};  d : j ≠ k
    --> ⊢ (PP j k) ((O.B i b) u) = -(O.B i b) u
    simp only [mem_filter, mem_erase] at a c
    --> a : (j ≠ i ∧ j ∈ univ) ∧ ¬(↑i < up ↔ ↑j < up);  c : (k ≠ i ∧ k ∈ univ) ∧ ¬(↑i < up ↔ ↑k < up)
    rw [PB, Equiv.swap_apply_of_ne_of_ne a.1.1.symm c.1.1.symm, A j k d (by omega), map_neg]
  --> p : ∑ j ∈ univ.erase i with ¬(↑i < up ↔ ↑j < up), (jp ((O.B i b) u)) ((PP i j) ((O.B i b) u)) ≤ (jp ((O.B i b) u)) ((O.B i b) u)
  rw [← sum_erase_add univ _ (mem_univ i), ← add_assoc, ← sum_add_distrib]
  --> ⊢ ∑ x ∈ univ.erase i, (… + σ i * (jp ((O.B i b) u)) ((O.B x b) u) * σ x) + σ i * (jp ((O.B i b) u)) ((O.B i b) u) * σ i ≤ …
  rw [sum_filter] at p
  --> p : (∑ a ∈ univ.erase i, if ¬(↑i < up ↔ ↑a < up) then (jp ((O.B i b) u)) ((PP i a) ((O.B i b) u)) else 0) ≤ (jp ((O.B i b) u)) ((O.B i b) u)
  rw [show ∀ x : ℝ, 3*x = 2*x+x by intro; /-> x✝ : ℝ  ⊢ 3 * x✝ = 2 * x✝ + x✝ -/ ring]
  --> ⊢ … ≤ 2 * (jp ((O.B i b) u)) ((O.B i b) u) + (jp ((O.B i b) u)) ((O.B i b) u)
  refine add_le_add (le_trans (le_of_eq ?_) (mul_le_mul_of_nonneg_left p two_pos.le)) (by unfold σ; /-> ⊢ ((if ↑i < up then 1 else -1) * (jp ((O.B i b) u)) ((O.B i b) u) * if ↑i < up then 1 else -1) ≤ (jp ((O.B i b) u)) ((O.B i b) u) -/ split_ifs <;> simp)
  --> ⊢ … = 2 * ∑ a ∈ univ.erase i, if ¬(↑i < up ↔ ↑a < up) then (jp ((O.B i b) u)) ((PP i a) ((O.B i b) u)) else 0
  rw [mul_sum]; sc j hj
  --> j : Fin N;  hj : j ∈ univ.erase i
  --> ⊢ ((jp ((O.B i b) u)) ((O.B j b) u) + 2 * (O.l4 u i j) fun p q r s => b s p * b q r) + σ i * (jp ((O.B i b) u)) ((O.B j b) u) * σ j = 2 * if ¬(↑i < up ↔ ↑j < up) then (jp ((O.B i b) u)) ((PP i j) ((O.B i b) u)) else 0
  have h := (ne_of_mem_erase hj).symm
  --> h : i ≠ j
  rw [O.l4X u h (fun p r => b r p), ← O.Bj b, PB, Equiv.swap_apply_left]
  --> ⊢ (jp ((O.B i b) u)) ((O.B j b) u) + 2 * (jp ((O.B i b) u)) ((O.B j b) ((PP i j) u)) + … = 2 * if ¬(↑i < up ↔ ↑j < up) then (jp ((O.B i b) u)) ((O.B j b) ((PP i j) u)) else 0
  by_cases x : i.val < up <;> by_cases y : j.val < up <;> simp only [σ, x, y] <;> (try rw [A i j h (by omega)]) <;> simp <;> ring
def dl (p q : ι) : ℝ := if p = q then 1 else 0
lemma Bdj (u v) : jp (O.B i dl u) v = jp u (O.B i dl v) := by rw [Bj]; unfold dl; /-> ⊢ (jp u) ((O.B i fun p r => if r = p then 1 else 0) v) = (jp u) ((O.B i fun p q => if p = q then 1 else 0) v) -/ simp only [eq_comm]
lemma Bdd : O.B i dl (O.B i dl u) = O.B i dl u := by rw [BB]; congr 2; funext p s; /-> p s : ι  ⊢ ∑ r, dl p r * dl r s = dl p s -/ simp [dl]
lemma Qn : jp (u-O.B j dl u) (u-O.B j dl u) = jp u u - jp u (O.B j dl u) := by bil; simp only [Bdj, Bdd]; /-> ⊢ (jp u) u - (jp u) ((O.B j dl) u) - ((jp u) ((O.B j dl) u) - (jp u) ((O.B j dl) u)) = (jp u) u - (jp u) ((O.B j dl) u) -/ ring
lemma Qb (h : i ≠ j) (b : ι → ι → ℝ) : jp (u-O.B j dl u) (O.B i b (u-O.B j dl u)) = jp u (O.B i b u) - O.l4 u i j (fun p q r s => b p r*dl q s) := by
  bil; simp only [l4B, Bdj, ← O.Bc _ h, Bdd]; /-> ⊢ (jp u) ((O.B i b) u) - (jp u) ((O.B i b) ((O.B j dl) u)) - ((jp u) ((O.B i b) ((O.B j dl) u)) - (jp u) ((O.B i b) ((O.B j dl) u))) = (jp u) ((O.B i b) u) - (jp u) ((O.B i b) ((O.B j dl) u)) -/ ring
lemma Qs (b : ι → ι → ℝ) : (N-1)*O.L2 u b - O.L4 u (fun p q r s => b p r*dl q s) = ∑ j, ∑ i ∈ univ.erase j, jp (u-O.B j dl u) (O.B i b (u-O.B j dl u)) := by
  rw [serase, L2a, L4a, mul_sum, ← sum_sub_distrib]; sc i hi; rw [← cerase i, ← sum_sub_distrib]; sc j hj; /-> i : Fin N;  hi : i ∈ univ;  j : Fin N;  hj : j ∈ univ.erase i  ⊢ ((jp u) ((O.B i b) u) - (O.l4 u i j) fun p q r s => b p r * dl q s) = … -/ rw [O.Qb _ (ne_of_mem_erase hj).symm]
lemma Qt (n : jp u u = 1) : N - O.L2 u dl = ∑ j, jp (u-O.B j dl u) (u-O.B j dl u) := by simp only [Qn]; /-> ⊢ ↑N - (O.L2 u) dl = ∑ x, ((jp u) u - (jp u) ((O.B x dl) u)) -/ simp [n, L2a]
lemma cN (n : jp u u = 1) : 0 ≤ N - O.L2 u dl := by rw [O.Qt u n]; /-> ⊢ 0 ≤ ∑ j, (jp (u - (O.B j dl) u)) (u - (O.B j dl) u) -/ exact sum_nonneg fun _ _ => jp0 _
lemma cS1 (b : ι → ℝ) : 0 ≤ (N-1)*O.L2 u (fun p r => b p*b r) - O.L4 u (fun p q r s => b p*b r*dl q s) := by
  rw [Qs]; refine sum_nonneg fun _ _ => sum_nonneg fun _ _ => O.B0 _ fun x => (mul_self_nonneg (∑ p, x p*b p)).trans_eq ?_
  --> x✝³ : Fin N;  x✝² : x✝³ ∈ univ;  x✝¹ : Fin N;  x✝ : x✝¹ ∈ univ.erase x✝³;  x : ι → ℝ
  --> ⊢ (∑ p, x p * b p) * ∑ p, x p * b p = ∑ a, ∑ b_1, x a * (b a * b b_1) * x b_1
  rw [sum_mul_sum]; sc p hp; sc q hq; /-> p : ι;  hp : p ∈ univ;  q : ι;  hq : q ∈ univ  ⊢ x p * b p * (x q * b q) = x p * (b p * b q) * x q -/ ring
lemma cS2 (n : jp u u = 1) : (N-1)*O.L2 u dl - O.L4 u (fun p q r s => dl p r*dl q s) ≤ (N-1)*(N-O.L2 u dl) := by
  rw [Qs, O.Qt u n, mul_sum]; refine sum_le_sum fun j _ => ?_
  --> j : Fin N;  x✝ : j ∈ univ
  --> ⊢ ∑ i ∈ univ.erase j, (jp (u - (O.B j dl) u)) ((O.B i dl) (u - (O.B j dl) u)) ≤ (↑N - 1) * (jp (u - (O.B j dl) u)) (u - (O.B j dl) u)
  rw [← cerase j]; refine sum_le_sum fun i _ => ?_
  --> i : Fin N;  x✝ : i ∈ univ.erase j
  --> ⊢ (jp (u - (O.B j dl) u)) ((O.B i dl) (u - (O.B j dl) u)) ≤ (jp (u - (O.B j dl) u)) (u - (O.B j dl) u)
  rw [← sub_nonneg, ← Qn]; /-> ⊢ 0 ≤ (jp (u - (O.B j dl) u - (O.B i dl) (u - (O.B j dl) u))) (u - (O.B j dl) u - (O.B i dl) (u - (O.B j dl) u)) -/ exact jp0 _
lemma occ (b : ι → ℝ) (S : Finset (Fin N)) (h : ∀ j ∈ S, ∀ k ∈ S, j ≠ k → PP j k u = -u) : ∑ i ∈ S, jp u (O.B i (fun p r => b p*b r) u) ≤ (∑ p, b p*b p)*jp u u := by
  rcases (sum_nonneg fun p (_ : p ∈ univ) => mul_self_nonneg (b p)).eq_or_lt with z|z
  --> z : 0 = ∑ i, b i * b i
  · have := (sum_mul_self_eq_zero_iff _ _).1 z.symm; /-> this : ∀ i ∈ univ, b i = 0 -/ simp [B, this]
  --> z : 0 < ∑ i, b i * b i
  have e : ∀ j ∈ S, ∑ k ∈ S, jp (O.B k (fun p r => b p*b r) u) (O.B j (fun p r => b p*b r) u) = (∑ p, b p*b p)*jp u (O.B j (fun p r => b p*b r) u) := fun j m => by
    --> j : Fin N;  m : j ∈ S
    --> ⊢ ∑ k ∈ S, (jp ((O.B k fun p r => b p * b r) u)) ((O.B j fun p r => b p * b r) u) = (∑ p, b p * b p) * (jp u) ((O.B j fun p r => b p * b r) u)
    rw [sum_eq_single_of_mem j m]
    --> ⊢ (jp ((O.B j fun p r => b p * b r) u)) ((O.B j fun p r => b p * b r) u) = …
    · rw [Bj, BB, Bg, Bg]; simp only [mul_sum]; sc p hp; sc q hq; simp only [sum_mul]; sc r hr; /-> p : ι;  hp : p ∈ univ;  q : ι;  hq : q ∈ univ;  r : ι;  hr : r ∈ univ  ⊢ b r * b p * (b r * b q) * (jp ((O.e j O.o p) u)) ((O.e j O.o q) u) = b r * b r * (b p * b q * (jp ((O.e j O.o p) u)) ((O.e j O.o q) u)) -/ ring
    --> ⊢ ∀ b_1 ∈ S, b_1 ≠ j → (jp ((O.B b_1 fun p r => b p * b r) u)) ((O.B j fun p r => b p * b r) u) = 0
    intro k l d
    --> k : Fin N;  l : k ∈ S;  d : k ≠ j
    --> ⊢ (jp ((O.B k fun p r => b p * b r) u)) ((O.B j fun p r => b p * b r) u) = 0
    have := O.l4X u d (fun p r => b r*b p) (fun p r => b p*b r)
    --> this : ((O.l4 u k j) fun p q r s => b s * b p * (b q * b r)) = (jp u) ((O.B k fun p r => b r * b p) ((O.B j fun p r => b p * b r) ((PP k j) u)))
    rw [h k l j m d] at this; bil at this
    --> this : … = -(jp u) ((O.B k fun p r => b r * b p) ((O.B j fun p r => b p * b r) u))
    rw [show (fun p q r s => b s*b p*(b q*b r)) = fun p q r s => b r*b p*(b q*b s) by ext; ring, l4B] at this
    --> this : (jp u) ((O.B k fun p r => b r * b p) ((O.B j fun q s => b q * b s) u)) = …
    rw [Bj]; /-> ⊢ (jp u) ((O.B k fun p r => b r * b p) ((O.B j fun p r => b p * b r) u)) = 0 -/ linarith
  generalize ∑ p, b p*b p = β at *
  --> β : ℝ;  z : 0 < β;  e : ∀ j ∈ S, … = β * …
  --> ⊢ ∑ i ∈ S, (jp u) ((O.B i fun p r => b p * b r) u) ≤ β * (jp u) u
  have := jp0 (β•u - ∑ i ∈ S, O.B i (fun p r => b p*b r) u); bil at this
  --> this : 0 ≤ β * (β * (jp u) u - ∑ d ∈ S, (jp ((O.B d fun p r => b p * b r) u)) u) - ∑ x ∈ S, (β * (jp u) ((O.B x fun p r => b p * b r) u) - ∑ d ∈ S, (jp ((O.B d fun p r => b p * b r) u)) ((O.B x fun p r => b p * b r) u))
  simp only [sum_sub_distrib, sum_congr rfl e, jps _ u, ← mul_sum] at this
  --> this : 0 ≤ β * (β * (jp u) u - ∑ x ∈ S, …) - (β * ∑ x ∈ S, (jp u) ((O.B x fun p r => b p * b r) u) - β * ∑ x ∈ S, (jp u) ((O.B x fun p r => b p * b r) u))
  apply le_of_mul_le_mul_left _ z; /-> ⊢ β * ∑ i ∈ S, (jp u) ((O.B i fun p r => b p * b r) u) ≤ β * (β * (jp u) u) -/ linarith
lemma cS3 {up} (A : Anti up u) (n : jp u u = 1) (b : ι → ℝ) : (N-1)*O.L2 u (fun p r => b p*b r) - O.L4 u (fun p q r s => b p*b r*dl q s) ≤ 2*(∑ p, b p*b p)*(N-O.L2 u dl) := by
  rw [Qs, O.Qt u n, mul_sum univ (fun j : Fin N => jp (u-O.B j dl u) (u-O.B j dl u))]; refine sum_le_sum fun j _ => ?_
  --> j : Fin N;  x✝ : j ∈ univ
  --> ⊢ ∑ i ∈ univ.erase j, (jp (u - (O.B j dl) u)) ((O.B i fun p r => b p * b r) (u - (O.B j dl) u)) ≤ (2 * ∑ p, b p * b p) * (jp (u - (O.B j dl) u)) (u - (O.B j dl) u)
  rw [← sum_filter_add_sum_filter_not _ (fun i : Fin N => i.val < up), mul_assoc, two_mul]
  --> ⊢ ∑ x ∈ univ.erase j with ↑x < up, (jp (u - (O.B j dl) u)) ((O.B x fun p r => b p * b r) (u - (O.B j dl) u)) + ∑ x ∈ univ.erase j with ¬↑x < up, (jp (u - (O.B j dl) u)) ((O.B x fun p r => b p * b r) (u - (O.B j dl) u)) ≤ (∑ p, b p * b p) * … + (∑ p, b p * b p) * (jp (u - (O.B j dl) u)) (u - (O.B j dl) u)
  apply add_le_add <;> refine O.occ _ b _ fun i a k c d => ?_ <;> simp only [mem_filter, mem_erase] at a c <;>
    rw [map_sub, PB, Equiv.swap_apply_of_ne_of_ne a.1.1.symm c.1.1.symm, A i k d (by omega), map_neg] <;> abel
lemma cB {κ} [Fintype κ] [DecidableEq κ] (R K : GS) (hR : ∀ s, 0 ≤ s → 0 ≤ R.f s ∧ 1 ≤ R.f s*K.f s) (V : ι × ι → ι × ι → ℝ) (hV : ∀ a c, V2 R (O.φ a.1) (O.φ a.2) (O.φ c.1) (O.φ c.2) = V a c)
    (g : κ → ι × ι → ℝ) (P : Psd fun k l => (if k = l then 1 else 0) - ∑ a, ∑ b, g k a*V a b*g l b) :
    O.L4 u (fun p q r s => ∑ k, g k (p,q)*g k (r,s)) ≤ ∑ i, ∑ j ∈ univ.erase i, jp u (WW K i j u) := by
  rw [L4a]; refine sum_le_sum fun i _ => sum_le_sum fun j m => ?_
  --> i : Fin N;  x✝ : i ∈ univ;  j : Fin N;  m : j ∈ univ.erase i
  --> ⊢ ((O.l4 u i j) fun p q r s => ∑ k, g k (p, q) * g k (r, s)) ≤ (jp u) ((WW K i j) u)
  have h := (ne_of_mem_erase m).symm
  --> h : i ≠ j
  obtain ⟨c, hc⟩ : ∃ c : κ → HS N, ∀ k, c k = ∑ a, g k a • O.e2 i j (O.o,O.o) a u := ⟨_, fun _ => rfl⟩
  have o (k) : O.e2 i j (O.o,O.o) (O.o,O.o) (c k) = c k := by rw [hc]; bil; /-> ⊢ ∑ x, g k x • (O.e2 i j (O.o, O.o) (O.o, O.o)) ((O.e2 i j (O.o, O.o) x) u) = ∑ a, g k a • (O.e2 i j (O.o, O.o) a) u -/ simp only [O.e22 _ h]
  let G := ∑ k, ∑ a, g k a • O.e2 i j a (O.o,O.o) (c k)
  have := ((jr G u).cm 2).le ((jr G (WW R i j G)).add (jr u (WW K i j u))) fun x => by
    --> x : XX N
    --> ⊢ 2 * ((starRingEnd ℂ) (vl G x) * vl u x).re ≤ ((starRingEnd ℂ) (vl G x) * vl ((WW R i j) G) x).re + ((starRingEnd ℂ) (vl u x) * vl ((WW K i j) u) x).re
    simp only [WWa]; /-> ⊢ … ≤ ((starRingEnd ℂ) (vl G x) * (↑(R.f (‖x i - x j‖ ^ 2)) * vl G x)).re + ((starRingEnd ℂ) (vl u x) * (↑(K.f (‖x i - x j‖ ^ 2)) * vl u x)).re -/ exact baz0 _ _ (hR _ (sq_nonneg _)) _ _
  --> this : 2 * (jp G) u ≤ (jp G) ((WW R i j) G) + (jp u) ((WW K i j) u)
  have a : jp G u = ∑ k, jp (c k) (c k) := by
    unfold G; bil; sc k hk; nth_rw 3 [hc]; bil; /-> k : κ;  hk : k ∈ univ  ⊢ ∑ x, g k x * (jp ((O.e2 i j x (O.o, O.o)) (c k))) u = ∑ x, g k x * (jp (c k)) ((O.e2 i j (O.o, O.o) x) u) -/ simp only [O.e2j h]
  have b : jp G (WW R i j G) = ∑ k, ∑ l, (∑ a, ∑ b, g k a*V a b*g l b)*jp (c k) (c l) := by
    unfold G; rw [LinearMap.map_sum₂]; sc k hk; rw [map_sum (WW R i j), map_sum]; sc l hl
    --> k : κ;  hk : k ∈ univ;  l : κ;  hl : l ∈ univ
    --> ⊢ (jp (∑ a, g k a • (O.e2 i j a (O.o, O.o)) (c k))) ((WW R i j) (∑ a, g l a • (O.e2 i j a (O.o, O.o)) (c l))) = …
    simp only [map_sum (WW R i j), map_smul (WW R i j), bss, O.W2 _ h R _ _ _ _ _ _ (hV _ _), o, sum_mul]; sc a ha; sc b hb; /-> a : ι × ι;  ha : a ∈ univ;  b : ι × ι;  hb : b ∈ univ  ⊢ g k a * (V a b * (jp (c k)) (c l)) * g l b = g k a * V a b * g l b * (jp (c k)) (c l) -/ ring
  have d : O.l4 u i j (fun p q r s => ∑ k, g k (p,q)*g k (r,s)) = ∑ k, jp (c k) (c k) := by
    simp only [O.l4g u h, hc, bss, sum_mul]; symm; rw [sum_comm]; sc a ha; rw [sum_comm]; sc b hb; sc k hk; /-> a : ι × ι;  ha : a ∈ univ;  b : ι × ι;  hb : b ∈ univ;  k : κ;  hk : k ∈ univ  ⊢ g k a * (jp ((O.e2 i j (O.o, O.o) a) u)) ((O.e2 i j (O.o, O.o) b) u) * g k b = g k (a.1, a.2) * g k (b.1, b.2) * (jp ((O.e2 i j (O.o, O.o) a) u)) ((O.e2 i j (O.o, O.o) b) u) -/ ring
  have p := P.gram c
  --> p : 0 ≤ ∑ a, ∑ b, ((if a = b then 1 else 0) - ∑ a_1, ∑ b_1, g a a_1 * V a_1 b_1 * g b b_1) * (jp (c a)) (c b)
  simp only [sub_mul, sum_sub_distrib, ite_mul, one_mul, zero_mul, sum_ite_eq, mem_univ, if_true] at p
  --> p : 0 ≤ ∑ x, (jp (c x)) (c x) - ∑ x, ∑ x_1, (∑ a, ∑ b, g x a * V a b * g x_1 b) * (jp (c x)) (c x_1)
  linarith
def gm {κ} [Fintype κ] (g : κ → ι → ι → ℝ) (p q r s) := ∑ k, g k p q*g k r s
lemma cert {up} (A : Anti up u) (n : jp u u = 1) {κ κ' μ} [Fintype κ] [Fintype κ'] [Fintype μ] (g : κ → ι → ι → ℝ) (c : κ → ℝ) (t : κ' → ι → ι → ℝ) (y z : μ → ι → ℝ) {a b : ℝ} (ha : 0 ≤ a) (hb : 0 ≤ b)
    (h : ι → ι → ℝ) (W f : ι → ι → ι → ι → ℝ) (Y : ι → ι → ℝ) (w : ℝ)
    (hY : ∀ p r, Y p r = ∑ k, y k p*y k r - ∑ k, z k p*z k r - a*dl p r) (hw : w = b+a*(N-1)+2*∑ k, ∑ p, z k p*z k p)
    (hf : ∀ p q r s, f p q r s = gm t r p q s + 2*gm t s p q r - gm g r p q s + Y p r*dl q s)
    (P : Psd fun x y : ι × ι => W x.1 x.2 y.1 y.2 + f x.1 x.2 y.1 y.2 + f x.2 x.1 y.2 y.1)
    (Q : Psd fun p s => h p s - ∑ r, gm g r p r s - 3*∑ r, gm t r p r s - 2*∑ k, c k*g k p s - (N-1)*Y p s + w*dl p s) :
    -(∑ k, c k*c k) - N*w ≤ O.L2 u h + O.L4 u W/2 := by
  have P := O.cD u (W+f+fun p q r s => f q p s r) P
  --> P : 0 ≤ (O.L4 u) (W + f + fun p q r s => f q p s r)
  rw [map_add, map_add, O.sym u f] at P
  --> P : 0 ≤ (O.L4 u) W + (O.L4 u) f + (O.L4 u) f
  have Q := O.cg u _ Q
  --> Q : 0 ≤ (O.L2 u) …
  have e : f = ∑ k, (fun p q r s => t k r p*t k q s) + (2:ℝ) • ∑ k, (fun p q r s => t k s p*t k q r) - ∑ k, (fun p q r s => g k r p*g k q s) + (∑ k, (fun p q r s => y k p*y k r*dl q s) - ∑ k, (fun p q r s => z k p*z k r*dl q s) - a • fun p q r s => dl p r*dl q s) := by
    ext p q r s; /-> p q r s : ι  ⊢ f p q r s = (… + …) p q r s -/ simp [hf, hY, gm, sub_mul, sum_mul, mul_assoc]
  have d : (fun p s => h p s - ∑ r, gm g r p r s - 3*∑ r, gm t r p r s - 2*∑ k, c k*g k p s - (N-1)*Y p s + w*dl p s) = h - ∑ k, (fun p s => ∑ r, g k r p*g k r s) - (3:ℝ) • ∑ k, (fun p s => ∑ r, t k r p*t k r s) - ∑ k, (2*c k) • g k - (N-1:ℝ) • (∑ k, (fun p r => y k p*y k r) - ∑ k, (fun p r => z k p*z k r) - a • dl) + w • dl := by
    ext p s; /-> p s : ι  ⊢ … = (… + w • dl) p s -/ simp [hY, gm, mul_assoc, ← mul_sum, sum_comm (s := (univ : Finset ι)) (t := (univ : Finset κ)), sum_comm (s := (univ : Finset ι)) (t := (univ : Finset κ'))]
  rw [e] at P; rw [d] at Q; bil at P Q
  --> Q : 0 ≤ (((O.L2 u) h - ∑ x, (O.L2 u) fun p s => ∑ r, g x r p * g x r s) - 3 * ∑ x, (O.L2 u) fun p s => ∑ r, t x r p * t x r s) - ∑ x, 2 * c x * (O.L2 u) (g x) - (↑N - 1) * (((∑ x, (O.L2 u) fun p r => y x p * y x r) - ∑ x, (O.L2 u) fun p r => z x p * z x r) - a * (O.L2 u) dl) + w * (O.L2 u) dl
  have h1 := sum_nonneg (s := univ) fun k _ => O.cG1 u n (g k) (c k)
  --> h1 : 0 ≤ ∑ i, ((((O.L4 u) fun p q r s => g i r p * g i q s) + (O.L2 u) fun p s => ∑ r, g i r p * g i r s) + 2 * c i * (O.L2 u) (g i) + c i * c i)
  have h2 := sum_le_sum (s := univ) fun k _ => O.cG3 u A (t k)
  --> h2 : ∑ i, (((O.L4 u) fun p q r s => t i r p * t i q s) + 2 * (O.L4 u) fun p q r s => t i s p * t i q r) ≤ ∑ i, 3 * (O.L2 u) fun p s => ∑ r, t i r p * t i r s
  have h3 := sum_nonneg (s := univ) fun k _ => O.cS1 u (y k)
  --> h3 : 0 ≤ ∑ i, (((↑N - 1) * (O.L2 u) fun p r => y i p * y i r) - (O.L4 u) fun p q r s => y i p * y i r * dl q s)
  have h4 := sum_le_sum (s := univ) fun k _ => O.cS3 u A n (z k)
  --> h4 : ∑ i, (((↑N - 1) * (O.L2 u) fun p r => z i p * z i r) - (O.L4 u) fun p q r s => z i p * z i r * dl q s) ≤ ∑ i, (2 * ∑ p, z i p * z i p) * (↑N - (O.L2 u) dl)
  simp only [sum_add_distrib, sum_sub_distrib, ← mul_sum, ← sum_mul] at h1 h2 h3 h4
  --> h1 : 0 ≤ ((∑ x, (O.L4 u) fun p q r s => g x r p * g x q s) + ∑ x, (O.L2 u) fun p s => ∑ r, g x r p * g x r s) + ∑ x, 2 * c x * (O.L2 u) (g x) + ∑ x, c x * c x
  --> h2 : ((∑ x, (O.L4 u) fun p q r s => t x r p * t x q s) + 2 * ∑ i, …) ≤ 3 * ∑ i, …
  --> h3 : 0 ≤ ((↑N - 1) * ∑ i, (O.L2 u) fun p r => y i p * y i r) - ∑ x, (O.L4 u) fun p q r s => y x p * y x r * dl q s
  --> h4 : (((↑N - 1) * ∑ i, (O.L2 u) fun p r => z i p * z i r) - ∑ x, (O.L4 u) fun p q r s => z x p * z x r * dl q s) ≤ (2 * ∑ i, ∑ p, z i p * z i p) * (↑N - (O.L2 u) dl)
  subst hw
  --> Q✝ : Psd fun p s => h p s - ∑ r, gm g r p r s - 3 * ∑ r, gm t r p r s - 2 * ∑ k, c k * g k p s - (↑N - 1) * Y p s + (b + a * (↑N - 1) + 2 * ∑ k, ∑ p, z k p * z k p) * dl p s
  --> d : (fun p s => … + (b + a * (↑N - 1) + 2 * ∑ k, ∑ p, z k p * z k p) * dl p s) = … + (b + a * (↑N - 1) + 2 * ∑ k, ∑ p, z k p * z k p) • dl
  --> Q : 0 ≤ … + (b + a * (↑N - 1) + 2 * ∑ k, ∑ p, z k p * z k p) * (O.L2 u) dl
  --> ⊢ -∑ k, c k * c k - ↑N * (b + a * (↑N - 1) + 2 * ∑ k, ∑ p, z k p * z k p) ≤ (O.L2 u) h + (O.L4 u) W / 2
  linarith [mul_le_mul_of_nonneg_left (O.cS2 u n) ha, mul_nonneg hb (O.cN u n)]
end ON

end
section
variable {N : ℕ} {ψ : XX N → ℝ}
def pd {V} [NormedAddCommGroup V] [NormedSpace ℝ V] (i : Fin N) (k : Fin 3) (ψ : XX N → V) (x : XX N) := fderiv ℝ ψ x (Pi.single i (ev k))
def Sm (ψ : XX N → ℝ) := ContDiff ℝ (⊤:ℕ∞) ψ ∧ HasCompactSupport ψ
lemma pdc {V} [NormedAddCommGroup V] [NormedSpace ℝ V] {ψ : XX N → V} (h : ContDiff ℝ (⊤:ℕ∞) ψ) (i k) : Continuous (pd i k ψ) := (h.continuous_fderiv (by simp)).clm_apply continuous_const
lemma pdl {V} [NormedAddCommGroup V] [NormedSpace ℝ V] {ψ : XX N → V} (h : ContDiff ℝ (⊤:ℕ∞) ψ) (i k x) : HasDerivAt (fun t : ℝ => ψ (x+t•(Pi.single i (ev k):XX N))) (pd i k ψ x) 0 := (h.differentiable (by simp) x).hasFDerivAt.hasLineDerivAt _
lemma Sm.i1 (h : Sm ψ) {w : XX N → ℝ} (c : Continuous w) : Integrable fun x => w x*ψ x := (c.mul h.1.continuous).integrable_of_hasCompactSupport h.2.mul_left
lemma Sm.r (h : Sm ψ) {w : XX N → ℝ} (c : Continuous w) : Rp (fun x => w x*ψ x^2) (∫ x, w x*ψ x^2) := ⟨by simpa [sq, mul_assoc] using h.i1 (c.mul h.1.continuous), rfl⟩
def Tk (i : Fin N) (ψ : XX N → ℝ) := ∑ k, ∫ x, pd i k ψ x^2
lemma Sm.t (h : Sm ψ) (i) : Rp (fun x => ∑ k, pd i k ψ x^2) (Tk i ψ) := Rp.sum _ fun k => ⟨by
  --> ⊢ Integrable (fun x => pd i k ψ x ^ 2) volume
  simp only [sq]; exact ((pdc h.1 i k).mul (pdc h.1 i k)).integrable_of_hasCompactSupport (h.2.fderiv_apply ℝ _).mul_left, rfl⟩
lemma hardy (h : Sm ψ) (i) (l : XX N → Space) (c : ContDiff ℝ (⊤:ℕ∞) l) (e : ∀ x (t : ℝ) v, l (x+t•(Pi.single i v:XX N)) = l x+t•v) (ae : ∀ᵐ x, l x ≠ 0) : ∃ a ≤ 4*Tk i ψ, Rp (fun x => (‖l x‖^2)⁻¹*ψ x^2) a := by
  have lc := c.continuous
  --> lc : Continuous l
  have H (κ : ℝ) (p : 0 < κ) : ∃ a ≤ 4*Tk i ψ, Rp (fun x => (‖l x‖^2+κ)⁻¹*ψ x^2) a := by
    have q (x) : ‖l x‖^2+κ ≠ 0 := by positivity
    have r := h.r (w := fun x => (‖l x‖^2+κ)⁻¹) (by fun_prop (disch := exact q _))
    --> r : Rp (fun x => (‖l x‖ ^ 2 + κ)⁻¹ * ψ x ^ 2) (∫ (x : XX N), (‖l x‖ ^ 2 + κ)⁻¹ * ψ x ^ 2)
    refine ⟨_, ?_, r⟩
    --> ⊢ ∫ (x : XX N), (‖l x‖ ^ 2 + κ)⁻¹ * ψ x ^ 2 ≤ 4 * Tk i ψ
    let F (k : Fin 3) (x) := l x k/(‖l x‖^2+κ)*ψ x*ψ x
    have s (k) : Sm (F k) := ⟨((((contDiff_piLp 2).1 c k).div ((c.norm_sq ℝ).add contDiff_const) q).mul h.1).mul h.1, h.2.mul_left⟩
    have I (k) : Integrable (pd i k (F k)) := (pdc (s k).1 i k).integrable_of_hasCompactSupport ((s k).2.fderiv_apply ℝ _)
    have z (k) : Rp (pd i k (F k)) 0 := ⟨I k, by
      --> k : Fin 3  ⊢ ∫ (x : XX N), pd i k (F k) x = 0
      simpa [pd] using integral_mul_fderiv_eq_neg_fderiv_mul_of_integrable (μ := volume) (f := fun _ => (1:ℝ)) (g := F k) (v := Pi.single i (ev k)) (by simp) ((I k).const_mul 1) ((s k).i1 continuous_const) (by simp) (fun x _ => (s k).1.differentiable (by simp) x)⟩
    have d (k x) : pd i k (F k) x = ((‖l x‖^2+κ)⁻¹-2*(l x k*(‖l x‖^2+κ)⁻¹)^2)*ψ x^2 + 2*(l x k*(‖l x‖^2+κ)⁻¹)*ψ x*pd i k ψ x := by
      refine (pdl (s k).1 i k x).unique ?_
      --> ⊢ HasDerivAt (fun t => F k (x + t • Pi.single i (ev k))) (… + …) 0
      simp only [F, e]
      --> ⊢ HasDerivAt (fun t => (l x + t • ev k).ofLp k / (‖l x + t • ev k‖ ^ 2 + κ) * ψ (x + t • Pi.single i (ev k)) * ψ (x + t • Pi.single i (ev k))) … 0
      refine ((((cl (l x) (ev k) k).fun_div ((((hasDerivAt_id' (0:ℝ)).smul_const (ev k)).const_add (l x)).norm_sq.add_const κ) (by positivity)).fun_mul (pdl h.1 i k x)).fun_mul (pdl h.1 i k x)).congr_deriv ?_
      --> ⊢ (((ev k).ofLp k * (‖l x + 0 • ev k‖ ^ 2 + κ) - (l x + 0 • ev k).ofLp k * (2 * inner ℝ (l x + 0 • ev k) (1 • ev k))) / (‖l x + 0 • ev k‖ ^ 2 + κ) ^ 2 * ψ (x + 0 • Pi.single i (ev k)) + (l x + 0 • ev k).ofLp k / (‖l x + 0 • ev k‖ ^ 2 + κ) * pd i k ψ x) * ψ (x + 0 • Pi.single i (ev k)) + (l x + 0 • ev k).ofLp k / (‖l x + 0 • ev k‖ ^ 2 + κ) * ψ (x + 0 • Pi.single i (ev k)) * pd i k ψ x = … + …
      simp [ev, EuclideanSpace.inner_single_right]; field_simp; /-> ⊢ ψ x * ((‖l x‖ ^ 2 + κ - (l x).ofLp k ^ 2 * 2) * ψ x + (‖l x‖ ^ 2 + κ) * (l x).ofLp k * pd i k ψ x + (‖l x‖ ^ 2 + κ) * (l x).ofLp k * pd i k ψ x) = ψ x * ((‖l x‖ ^ 2 + κ - (l x).ofLp k ^ 2 * 2) * ψ x + (‖l x‖ ^ 2 + κ) * (l x).ofLp k * 2 * pd i k ψ x) -/ ring
    refine (r.le (((h.t i).cm 4).add ((Rp.sum univ z).cm 2)) fun x => ?_).trans (by simp)
    --> x : XX N  ⊢ (‖l x‖ ^ 2 + κ)⁻¹ * ψ x ^ 2 ≤ 4 * ∑ k, pd i k ψ x ^ 2 + 2 * ∑ i_1, pd i i_1 (F i_1) x
    simp only [d]
    --> ⊢ (‖l x‖ ^ 2 + κ)⁻¹ * ψ x ^ 2 ≤ 4 * ∑ k, pd i k ψ x ^ 2 + 2 * ∑ x_1, (((‖l x‖ ^ 2 + κ)⁻¹ - 2 * ((l x).ofLp x_1 * (‖l x‖ ^ 2 + κ)⁻¹) ^ 2) * ψ x ^ 2 + 2 * ((l x).ofLp x_1 * (‖l x‖ ^ 2 + κ)⁻¹) * ψ x * pd i x_1 ψ x)
    have a := mul_inv_cancel₀ (q x)
    --> a : (‖l x‖ ^ 2 + κ) * (‖l x‖ ^ 2 + κ)⁻¹ = 1
    generalize (‖l x‖^2+κ)⁻¹ = w at *
    --> w : ℝ;  a : (‖l x‖ ^ 2 + κ) * w = 1
    --> ⊢ w * ψ x ^ 2 ≤ 4 * ∑ k, pd i k ψ x ^ 2 + 2 * ∑ x_1, ((w - 2 * ((l x).ofLp x_1 * w) ^ 2) * ψ x ^ 2 + 2 * ((l x).ofLp x_1 * w) * ψ x * pd i x_1 ψ x)
    rw [ns] at a
    --> a : ((l x).ofLp 0 ^ 2 + (l x).ofLp 1 ^ 2 + (l x).ofLp 2 ^ 2 + κ) * w = 1
    have b : 0 ≤ ∑ k, (2*pd i k ψ x+l x k*w*ψ x)^2 + 5*κ*(w*ψ x)^2 := by positivity
    simp only [Fin.sum_univ_three] at b ⊢; linear_combination b+5*w*ψ x^2*a
  choose a b r using fun n : ℕ => H (1/(n+1)) (by positivity)
  --> a : ℕ → ℝ;  b : ∀ (n : ℕ), a n ≤ 4 * Tk i ψ
  --> r : ∀ (n : ℕ), Rp (fun x => (‖l x‖ ^ 2 + 1 / (↑n + 1))⁻¹ * ψ x ^ 2) (a n)
  have T : ∀ᵐ x, Filter.Tendsto (fun n : ℕ => (‖l x‖^2+1/(n+1))⁻¹*ψ x^2) .atTop (𝓝 ((‖l x‖^2)⁻¹*ψ x^2)) := ae.mono fun x h => by
    --> x : XX N;  h : l x ≠ 0
    --> ⊢ Filter.Tendsto (fun n => (‖l x‖ ^ 2 + 1 / (↑n + 1))⁻¹ * ψ x ^ 2) Filter.atTop (𝓝 ((‖l x‖ ^ 2)⁻¹ * ψ x ^ 2))
    simpa using (((tendsto_one_div_add_atTop_nhds_zero_nat (𝕜 := ℝ)).const_add (‖l x‖^2)).inv₀ (by simpa)).mul_const (ψ x^2)
  have I : Integrable fun x => (‖l x‖^2)⁻¹*ψ x^2 := by
   refine ⟨aestronglyMeasurable_of_tendsto_ae _ (fun n => (r n).1.1) T, ((lintegral_congr_ae (T.mono fun x h => h.enorm.liminf_eq.symm)).trans_le (lintegral_liminf_le' fun n => (r n).1.1.enorm)).trans_lt (lt_of_le_of_lt (Filter.liminf_le_of_frequently_le' (.of_forall fun n => by
    --> n : ℕ  ⊢ ∫⁻ (a : XX N), ‖(‖l a‖ ^ 2 + 1 / (↑n + 1))⁻¹ * ψ a ^ 2‖ₑ ≤ ENNReal.ofReal (4 * Tk i ψ)
    rw [← ofReal_integral_norm_eq_lintegral_enorm (r n).1]; apply ENNReal.ofReal_le_ofReal
    --> ⊢ ∫ (x : XX N), ‖(‖l x‖ ^ 2 + 1 / (↑n + 1))⁻¹ * ψ x ^ 2‖ ≤ 4 * Tk i ψ
    refine le_trans (le_of_eq ?_) (b n); rw [← (r n).2]; ic x; exact Real.norm_of_nonneg (by positivity))) (ENNReal.ofReal_lt_top (r := 4*Tk i ψ)))⟩
  exact ⟨_, le_of_tendsto' (integral_tendsto_of_tendsto_of_monotone (fun n => (r n).1) I (.of_forall fun x m n h => by dsimp only; gcongr) T) fun n => (r n).2.trans_le (b n), I, rfl⟩
@[fun_prop] lemma GS.ct (K : GS) : Continuous K.f := by unfold GS.f; /-> ⊢ Continuous fun s => ∑ t ∈ range K.n, K.c t * Real.exp (-(K.g t * s)) -/ fun_prop
def Cl (ψ : XX N → ℝ) (i : Fin N) (l : XX N → Space) := ∃ a, Rp (fun x => 1/‖l x‖*ψ x^2) a ∧ (∀ K, Dn K → ∫ x, K.f (‖l x‖^2)*ψ x^2 ≤ a) ∧ ∀ K e, Up K e → a ≤ (∫ x, K.f (‖l x‖^2)*ψ x^2) + 4*e*Tk i ψ
lemma clm (h : Sm ψ) (i) (l : XX N → Space) (c : ContDiff ℝ (⊤:ℕ∞) l) (e : ∀ x (t : ℝ) v, l (x+t•(Pi.single i v:XX N)) = l x+t•v) (ae : ∀ᵐ x, l x ≠ 0) : Cl ψ i l := by
  obtain ⟨a, b, r⟩ := hardy h i l c e ae
  --> a : ℝ;  b : a ≤ 4 * Tk i ψ;  r : Rp (fun x => (‖l x‖ ^ 2)⁻¹ * ψ x ^ 2) a
  have lc := c.continuous; have pc := h.1.continuous
  --> lc : Continuous l;  pc : Continuous ψ
  have R : Rp (fun x => 1/‖l x‖*ψ x^2) _ := ⟨(r.add (h.r (continuous_const (y := 1)))).1.mono' ((measurable_const.div lc.norm.measurable).mul (pc.pow 2).measurable).aestronglyMeasurable (.of_forall fun x => by
    --> x : XX N  ⊢ ‖1 / ‖l x‖ * ψ x ^ 2‖ ≤ (‖l x‖ ^ 2)⁻¹ * ψ x ^ 2 + 1 * ψ x ^ 2
    rw [Real.norm_of_nonneg (by positivity), ← add_mul]; gcongr; rw [← inv_pow, one_div]; nlinarith [sq_nonneg (‖l x‖⁻¹-1)]), rfl⟩
  --> R : Rp (fun x => 1 / ‖l x‖ * ψ x ^ 2) (∫ (x : XX N), (fun x => 1 / ‖l x‖ * ψ x ^ 2) x)
  refine ⟨_, R, fun K d => (h.r (by fun_prop)).ae R (ae.mono fun x n => mul_le_mul_of_nonneg_right (d _ (norm_pos_iff.2 n)) (sq_nonneg _)), fun K e u => ?_⟩
  --> K : GS;  e : ℝ;  u : Up K e
  --> ⊢ ∫ (x : XX N), (fun x => 1 / ‖l x‖ * ψ x ^ 2) x ≤ (∫ (x : XX N), K.f (‖l x‖ ^ 2) * ψ x ^ 2) + 4 * e * Tk i ψ
  have := R.ae ((h.r (w := fun x => K.f (‖l x‖^2)) (by fun_prop)).add (r.cm e)) (ae.mono fun x n => by linear_combination ψ x^2*u.2 _ (norm_pos_iff.2 n))
  --> this : ∫ (x : XX N), (fun x => 1 / ‖l x‖ * ψ x ^ 2) x ≤ (∫ (x : XX N), K.f (‖l x‖ ^ 2) * ψ x ^ 2) + e * a
  nlinarith [u.1]
def pot (w : Space → ℝ) (K : GS) (x : XX N) := ∑ i, (w (x i) + 1/2*∑ j ∈ univ.erase i, K.f (‖x i-x j‖^2))
def zz (c : ℕ) : ℝ := if c = 0 then 0.907 else -1.814
def vn (K : GS) (y : Space) := -(8*K.f (‖y-zp (zz 0)‖^2)+4*K.f (‖y-zp (zz 1)‖^2))
lemma zd : ‖zp (zz 0)-zp (zz 1)‖ = 2.721 := by
  rw [← sq_eq_sq₀ (norm_nonneg _) (by norm_num), nz]; simp [zp, zz]; /-> ⊢ (0.907 + 1.814) ^ 2 = 2.721 ^ 2 -/ norm_num
def Qr (t : ℝ) (W ψ : XX N → ℝ) := ∫ x, (t*∑ i, ∑ k, pd i k ψ x^2 + W x*ψ x^2)
lemma Sm.q (h : Sm ψ) (t) {W} (c : Continuous W) : Rp (fun x => t*∑ i, ∑ k, pd i k ψ x^2 + W x*ψ x^2) (Qr t W ψ) := ⟨(((Rp.sum univ h.t).cm t).add (h.r c)).1, rfl⟩
lemma Rp.sm {Y ι} [MeasureSpace Y] (s : Finset ι) {f : ι → Y → ℝ} {a : ι → ℝ} (h : ∀ i ∈ s, Rp (f i) (a i)) : Rp (fun x => ∑ i ∈ s, f i x) (∑ i ∈ s, a i) :=
  ⟨integrable_finset_sum _ fun i m => (h i m).1, by rw [integral_finset_sum _ fun i m => (h i m).1]; sc i m; /-> i : ι;  m : i ∈ s  ⊢ ∫ (a : Y), f i a = a i -/ exact (h i m).2⟩
lemma ener {up} (S : (molecule N up nuclei).IsState ψ) {K L e} (u : Up K e) (d : Dn L) :
    Qr (1/2-48*e) (pot (vn K) L) ψ + 32/2.721 ≤ (molecule N up nuclei).energy ψ ∧ (molecule N up nuclei).energy ψ ≤ Qr (1/2+2*e*(N-1)) (pot (vn L) K) ψ + 32/2.721 := by
  have h : Sm ψ := ⟨S.1, S.2.1⟩
  have A (i c) := clm h i (fun x => x i-zp (zz c)) (by fun_prop) (by intros; simp; abel) ((Measure.ae_eval_ne (fun _ => (volume : Measure Space)) i _).mono fun _ => sub_ne_zero.2)
  --> A : ∀ (i : Fin N) (c : ℕ), Cl ψ i fun x => x i - zp (zz c)
  have B (i j) (m : j ∈ univ.erase i) := clm h i (fun x => x i-x j) (by fun_prop) (by intros; simp [ne_of_mem_erase m]; abel) (by
    --> i j : Fin N;  m : j ∈ univ.erase i  ⊢ ∀ᵐ (x : XX N), x i - x j ≠ 0
    refine (measure_eq_zero_iff_ae_notMem.1 (Measure.addHaar_submodule volume (LinearMap.ker ((LinearMap.proj i : XX N →ₗ[ℝ] Space) - (LinearMap.proj j : XX N →ₗ[ℝ] Space))) fun t => ?_)).mono fun x h => fun e => h (by rw [SetLike.mem_coe, LinearMap.mem_ker, LinearMap.sub_apply]; /-> u : Up K e✝;  x : Fin N → Space;  h : x ∉ ↑(LinearMap.proj i - LinearMap.proj j).ker;  e : x i - x j = 0  ⊢ (LinearMap.proj i) x - (LinearMap.proj j) x = 0 -/ exact e)
    --> t : (LinearMap.proj i - LinearMap.proj j).ker = ⊤  ⊢ False
    have := Submodule.eq_top_iff'.1 t (Pi.single i (ev 0)); /-> this : Pi.single i (ev 0) ∈ (LinearMap.proj i - LinearMap.proj j).ker -/ simp [ne_of_mem_erase m, ev] at this)
  --> B : ∀ (i j : Fin N), j ∈ univ.erase i → Cl ψ i fun x => x i - x j
  choose a ar ad au using A
  --> a : Fin N → ℕ → ℝ
  --> ar : ∀ (i : Fin N) (c : ℕ), Rp (fun x => 1 / ‖(fun x => x i - zp (zz c)) x‖ * ψ x ^ 2) (a i c)
  --> ad : ∀ (i : Fin N) (c : ℕ) (K : GS), Dn K → ∫ (x : XX N), K.f (‖(fun x => x i - zp (zz c)) x‖ ^ 2) * ψ x ^ 2 ≤ a i c
  --> au : ∀ (i : Fin N) (c : ℕ) (K : GS) (e : ℝ), Up K e → a i c ≤ (∫ (x : XX N), K.f (‖(fun x => x i - zp (zz c)) x‖ ^ 2) * ψ x ^ 2) + 4 * e * Tk i ψ
  unfold Cl at B; choose! b br bd bu using B
  --> b : Fin N → Fin N → ℝ
  --> br : ∀ (i j : Fin N), j ∈ univ.erase i → Rp (fun x => 1 / ‖(fun x => x i - x j) x‖ * ψ x ^ 2) (b i j)
  --> bd : ∀ (i j : Fin N), j ∈ univ.erase i → ∀ (K : GS), Dn K → ∫ (x : XX N), K.f (‖(fun x => x i - x j) x‖ ^ 2) * ψ x ^ 2 ≤ b i j
  --> bu : ∀ (i j : Fin N), j ∈ univ.erase i → ∀ (K : GS) (e : ℝ), Up K e → b i j ≤ (∫ (x : XX N), K.f (‖(fun x => x i - x j) x‖ ^ 2) * ψ x ^ 2) + 4 * e * Tk i ψ
  have E := (Rp.sum univ fun i => (((h.t i).cm (1/2)).sub (((ar i 0).cm 8).add ((ar i 1).cm 4))).add ((Rp.sm _ (br i)).cm (1/2))).add (h.r (continuous_const (y := 32/2.721)))
  --> E : Rp (fun x => ∑ i, (1 / 2 * ∑ k, pd i k ψ x ^ 2 - (8 * (1 / ‖(fun x => x i - zp (zz 0)) x‖ * ψ x ^ 2) + 4 * (1 / ‖(fun x => x i - zp (zz 1)) x‖ * ψ x ^ 2)) + 1 / 2 * ∑ i_1 ∈ univ.erase i, 1 / ‖(fun x => x i - x i_1) x‖ * ψ x ^ 2) + 32 / 2.721 * ψ x ^ 2) (∑ i, (1 / 2 * Tk i ψ - (8 * a i 0 + 4 * a i 1) + 1 / 2 * ∑ i_1 ∈ univ.erase i, b i i_1) + ∫ (x : XX N), 32 / 2.721 * ψ x ^ 2)
  rw [integral_const_mul, S.2.2.2, mul_one] at E
  --> E : Rp … (… + 32 / 2.721)
  have E : (molecule N up nuclei).energy ψ = _ := Eq.trans (by
    --> ⊢ (molecule N up nuclei).energy ψ = ∫ (x : XX N), (fun x => ∑ i, (1 / 2 * ∑ k, pd i k ψ x ^ 2 - (8 * (1 / ‖(fun x => x i - zp (zz 0)) x‖ * ψ x ^ 2) + 4 * (1 / ‖(fun x => x i - zp (zz 1)) x‖ * ψ x ^ 2)) + 1 / 2 * ∑ i_1 ∈ univ.erase i, 1 / ‖(fun x => x i - x i_1) x‖ * ψ x ^ 2) + 32 / 2.721 * ψ x ^ 2) x
    ic x
    --> x : Fin N → Space
    --> ⊢ kinetic (molecule N up nuclei).mass ψ x + (molecule N up nuclei).potential x * ψ x ^ 2 = ∑ i, (1 / 2 * ∑ k, pd i k ψ x ^ 2 - (8 * (1 / ‖x i - zp (zz 0)‖ * ψ x ^ 2) + 4 * (1 / ‖x i - zp (zz 1)‖ * ψ x ^ 2)) + 1 / 2 * ∑ i_1 ∈ univ.erase i, 1 / ‖x i - x i_1‖ * ψ x ^ 2) + 32 / 2.721 * ψ x ^ 2
    have s : ∑ i, ∑ j ∈ univ.erase i, 1/‖x i-x j‖ = 2*∑ i, ∑ j ∈ Iio i, 1/‖x i-x j‖ := by
      rw [two_mul]; nth_rw 2 [sum_comm' (s := univ) (t := fun i : Fin N => Iio i) (t' := univ) (s' := fun j => Ioi j) (by simp)]
      --> ⊢ ∑ i, ∑ j ∈ univ.erase i, 1 / ‖x i - x j‖ = ∑ i, ∑ j < i, 1 / ‖x i - x j‖ + ∑ y, ∑ x_1 > y, 1 / ‖x x_1 - x y‖
      rw [← sum_add_distrib]; sc i hi; simp only [norm_sub_rev _ (x i)]
      --> i : Fin N;  hi : i ∈ univ
      --> ⊢ ∑ j ∈ univ.erase i, 1 / ‖x i - x j‖ = ∑ j < i, 1 / ‖x i - x j‖ + ∑ x_1 > i, 1 / ‖x i - x x_1‖
      rw [← sum_union (disjoint_Ioi_Iio i).symm]; congr 1; ext; /-> ⊢ a✝ ∈ univ.erase i ↔ a✝ ∈ Iio i ∪ Ioi i -/ simp
    simp only [molecule, kinetic, coulomb, show nuclei = [(8, zp (zz 0)), (4, zp (zz 1))] from rfl, nuclearRepulsion, List.map, List.sum_cons, List.sum_nil, zd, pd, ev, sum_add_distrib, sum_sub_distrib, ← mul_sum, ← sum_mul, s, add_zero]
    simp only [div_eq_mul_inv, ← mul_sum, ← sum_mul]; ring) E.2
  --> E : (molecule N up nuclei).energy ψ = … + 32 / 2.721
  have Q (t) (K L : GS) := ((Rp.sum univ fun i => (((h.t i).cm t).sub (((h.r (w := fun x => K.f (‖x i-zp (zz 0)‖^2)) (by fun_prop)).cm 8).add ((h.r (w := fun x => K.f (‖x i-zp (zz 1)‖^2)) (by fun_prop)).cm 4))).add ((Rp.sum (univ.erase i) fun j => h.r (w := fun x => L.f (‖x i-x j‖^2)) (by fun_prop)).cm (1/2))).cg (g := fun x => t*∑ i, ∑ k, pd i k ψ x^2 + pot (vn K) L x*ψ x^2) fun x => by
    --> u : Up K✝ e;  d : Dn L✝;  t : ℝ;  x : XX N
    --> ⊢ ∑ i, (t * ∑ k, pd i k ψ x ^ 2 - (8 * (K.f (‖x i - zp (zz 0)‖ ^ 2) * ψ x ^ 2) + 4 * (K.f (‖x i - zp (zz 1)‖ ^ 2) * ψ x ^ 2)) + 1 / 2 * ∑ i_1 ∈ univ.erase i, L.f (‖x i - x i_1‖ ^ 2) * ψ x ^ 2) = t * ∑ i, ∑ k, pd i k ψ x ^ 2 + pot (vn K) L x * ψ x ^ 2
    rw [pot, mul_sum, sum_mul, ← sum_add_distrib]; sc i hi; rw [← sum_mul, vn]; ring).2
  --> Q : ∀ (t : ℝ) (K L : GS), ∫ (x : XX N), (fun x => t * ∑ i, ∑ k, pd i k ψ x ^ 2 + pot (vn K) L x * ψ x ^ 2) x = ∑ i, (t * Tk i ψ - ((8 * ∫ (x : XX N), K.f (‖x i - zp (zz 0)‖ ^ 2) * ψ x ^ 2) + 4 * ∫ (x : XX N), K.f (‖x i - zp (zz 1)‖ ^ 2) * ψ x ^ 2) + 1 / 2 * ∑ i_1 ∈ univ.erase i, ∫ (x : XX N), L.f (‖x i - x i_1‖ ^ 2) * ψ x ^ 2)
  rw [E, Qr, Qr, Q, Q]
  constructor <;> refine add_le_add (sum_le_sum fun i _ => ?_) le_rfl
  --> i : Fin N;  x✝ : i ∈ univ
  --> ⊢ (1 / 2 - 48 * e) * Tk i ψ - ((8 * ∫ (x : XX N), K.f (‖x i - zp (zz 0)‖ ^ 2) * ψ x ^ 2) + 4 * ∫ (x : XX N), K.f (‖x i - zp (zz 1)‖ ^ 2) * ψ x ^ 2) + 1 / 2 * ∑ i_1 ∈ univ.erase i, ∫ (x : XX N), L.f (‖x i - x i_1‖ ^ 2) * ψ x ^ 2 ≤ 1 / 2 * Tk i ψ - (8 * a i 0 + 4 * a i 1) + 1 / 2 * ∑ i_1 ∈ univ.erase i, b i i_1
  · linarith [au i 0 _ _ u, au i 1 _ _ u, sum_le_sum fun j m => bd i j m _ d]
  --> i : Fin N;  x✝ : i ∈ univ
  --> ⊢ 1 / 2 * Tk i ψ - (8 * a i 0 + 4 * a i 1) + 1 / 2 * ∑ i_1 ∈ univ.erase i, b i i_1 ≤ (1 / 2 + 2 * e * (↑N - 1)) * Tk i ψ - ((8 * ∫ (x : XX N), L.f (‖x i - zp (zz 0)‖ ^ 2) * ψ x ^ 2) + 4 * ∫ (x : XX N), L.f (‖x i - zp (zz 1)‖ ^ 2) * ψ x ^ 2) + 1 / 2 * ∑ i_1 ∈ univ.erase i, ∫ (x : XX N), K.f (‖x i - x i_1‖ ^ 2) * ψ x ^ 2
  · have := sum_le_sum fun j m => bu i j m _ _ u
    --> this : ∑ i_1 ∈ univ.erase i, b i i_1 ≤ ∑ i_1 ∈ univ.erase i, ((∫ (x : XX N), K.f (‖(fun x => x i - x i_1) x‖ ^ 2) * ψ x ^ 2) + 4 * e * Tk i ψ)
    rw [sum_add_distrib, cerase] at this; /-> this : ∑ i_1 ∈ univ.erase i, b i i_1 ≤ (∑ x ∈ univ.erase i, ∫ (x_1 : XX N), K.f (‖(fun x_2 => x_2 i - x_2 x) x_1‖ ^ 2) * ψ x_1 ^ 2) + (↑N - 1) * (4 * e * Tk i ψ) -/ linarith [ad i 0 _ d, ad i 1 _ d]
lemma lineup (x : XX N) (i y) (t : ℝ) (v : Space) : update x i (y+t•v) = update x i y + t•(Pi.single i v:XX N) := by
  funext j; /-> j : Fin N  ⊢ update x i (y + t • v) j = (update x i y + t • Pi.single i v) j -/ by_cases e : j = i <;> simp [e]
lemma jrN (u : HS N) : Rp (fun x => Complex.normSq (vl u x)) (jp u u) := (jr u u).cg (by simp [Complex.normSq_apply])
lemma jrW (u : HS N) (K : GS) (i j) : Rp (fun x => K.f (‖x i-x j‖^2)*Complex.normSq (vl u x)) (jp u (WW K i j u)) := (jr _ _).cg fun x => by simp [WWa, Complex.normSq_apply]; /-> ⊢ (vl u x).re * (K.f (‖x i - x j‖ ^ 2) * (vl u x).re) + (vl u x).im * (K.f (‖x i - x j‖ ^ 2) * (vl u x).im) = K.f (‖x i - x j‖ ^ 2) * ((vl u x).re * (vl u x).re + (vl u x).im * (vl u x).im) -/ ring
lemma lowN {ι} [Fintype ι] [DecidableEq ι] (O : ON ι) {up} (S : (molecule N up nuclei).IsState ψ) {K L e} (u : Up K e) (d : Dn L) {w} (tg : HasTemperateGrowth w) (V : GS) (c E : ℝ) (H : ι → ι → ℝ)
    (h1 : ∀ f, ∑ p, ∑ r, H p r*(conj (cp (O.φ p) f)*cp (O.φ r) f).re ≤ (1/2-48*e)*ip f (LR f) + ip f (ML w f))
    (h2 : ∀ x : XX N, pot w V x + c ≤ pot (vn K) L x)
    (h3 : ∀ u : HS N, Anti up u → jp u u = 1 → E ≤ O.L2 u H + (∑ i, ∑ j ∈ univ.erase i, jp u (WW V i j u))/2) : E+c+32/2.721 ≤ (molecule N up nuclei).energy ψ := by
  refine le_trans (add_le_add ?_ le_rfl) (ener S u d).1
  --> ⊢ E + c ≤ Qr (1 / 2 - 48 * e) (pot (vn K) L) ψ
  generalize 1/2-48*e = t at *
  --> t : ℝ;  h1 : ∀ (f : SS), … ≤ t * (ip f) (LR f) + (ip f) ((ML w) f)  ⊢ E + c ≤ Qr t (pot (vn K) L) ψ
  have h : Sm ψ := ⟨S.1, S.2.1⟩
  have cs : HasCompactSupport fun x => (ψ x:ℂ) := h.2.comp_left Complex.ofReal_zero
  have cd : ContDiff ℝ (⊤:ℕ∞) fun x => (ψ x:ℂ) := Complex.ofRealCLM.contDiff.comp h.1
  obtain ⟨v, hv⟩ : ∃ v : HS N, vl v = fun x => (ψ x:ℂ) := ⟨_, vmk (Cd.cs cd.continuous cs)⟩
  have n : jp v v = 1 := by rw [← (jrN v).2, ← S.2.2.2]; /-> ⊢ ∫ (x : XX N), (fun x => Complex.normSq (vl v x)) x = ∫ (x : Fin N → Space), ψ x ^ 2 -/ simp [hv, sq]
  have a := h3 v (fun i j a b => hext fun x => by simp [PPa, hv, S.2.2.1 i j a b x]) n
  --> a : E ≤ (O.L2 v) H + (∑ i, ∑ j ∈ univ.erase i, (jp v) ((WW V i j) v)) / 2
  have r (i) := ((h.t i).cm t).add (h.r (w := fun x => w (x i)) (tg.1.continuous.comp (continuous_apply i)))
  --> r : ∀ (i : Fin N), Rp (fun x => t * ∑ k, pd i k ψ x ^ 2 + w (x i) * ψ x ^ 2) (t * Tk i ψ + ∫ (x : XX N), w (x i) * ψ x ^ 2)
  have b (i) : jp v (O.B i H v) ≤ t*Tk i ψ + ∫ x, w (x i)*ψ x^2 := by
    have l := Rp.sum univ fun p => Rp.sum univ fun q => (jr (O.e i O.o p v) (O.e i O.o q v)).cm (H p q)
    --> l : Rp (fun x => ∑ i_1, ∑ i_2, H i_1 i_2 * ((starRingEnd ℂ) (vl ((O.e i O.o i_1) v) x) * vl ((O.e i O.o i_2) v) x).re) (∑ i_1, ∑ i_2, H i_1 i_2 * (jp ((O.e i O.o i_1) v)) ((O.e i O.o i_2) v))
    rw [O.Bg, ← l.2, ← (r i).2]; refine KR i l.1 (r i).1 fun x => ?_
    --> x : Fin N → Space
    --> ⊢ ∫ (y : Space), ∑ i_1, ∑ i_2, H i_1 i_2 * ((starRingEnd ℂ) (vl ((O.e i O.o i_1) v) (update x i y)) * vl ((O.e i O.o i_2) v) (update x i y)).re ≤ ∫ (y : Space), t * ∑ k, pd i k ψ (update x i y) ^ 2 + w (update x i y i) * ψ (update x i y) ^ 2
    obtain ⟨f, hf⟩ : ∃ f : SS, ∀ y, f y = ψ (update x i y) := ⟨(cs.comp_isClosedEmbedding (isClosedEmbedding_update x i)).toSchwartzMap (cd.comp (contDiff_update _ x i)), fun _ => rfl⟩
    have D (k y) : DD k f y = pd i k ψ (update x i y) := (DDl k f y).unique (by simp only [hf, lineup]; /-> k : Fin 3;  y : Space  ⊢ HasDerivAt (fun t => ↑(ψ (update x i y + t • Pi.single i (ev k)))) (↑(pd i k ψ (update x i y))) 0 -/ exact (pdl h.1 i k _).ofReal_comp)
    refine le_trans (le_of_eq ?_) ((h1 f).trans_eq ?_)
    --> ⊢ … = ∑ p, ∑ r, H p r * ((starRingEnd ℂ) (cp (O.φ p) f) * cp (O.φ r) f).re
    · have o := (repN (O.φ O.o)).2; rw [ipc, O.h, if_pos rfl, Complex.one_re] at o
      --> o : ∫ (x : Space), (fun x => Complex.normSq ((O.φ O.o) x)) x = 1
      refine Eq.trans ?_ (one_mul _); rw [← o, ← integral_mul_const]; ic y; simp only [mul_sum]; sc p hp; sc q hq
      --> y : Space;  p : ι;  hp : p ∈ univ;  q : ι;  hq : q ∈ univ
      --> ⊢ H p q * ((starRingEnd ℂ) (vl ((O.e i O.o p) v) (update x i y)) * vl ((O.e i O.o q) v) (update x i y)).re = Complex.normSq ((O.φ O.o) y) * (H p q * ((starRingEnd ℂ) (cp (O.φ p) f) * cp (O.φ q) f).re)
      have z (q) : an i q (vl v) x = cp q f := by simp [an, cp, hv, hf]
      simp [ON.e, EEa, z, Complex.normSq_apply]; ring
    --> ⊢ t * (ip f) (LR f) + (ip f) ((ML w) f) = …
    · rw [LRa, ipL, ← (((Rp.sum univ fun k => repN (DD k f)).cm t).add (repM tg f)).2]; /-> ⊢ ∫ (x : Space), (fun x => t * ∑ i, Complex.normSq (((DD i) f) x) + w x * Complex.normSq (f x)) x = … -/ simp [D, hf, sq]
  have := ((Rp.sum univ fun i => (r i).add ((Rp.sum (univ.erase i) (jrW v V i)).cm (1/2))).add ((jrN v).cm c)).le (h.q t (W := pot (vn K) L) (by unfold pot vn; fun_prop)) fun x => by
    --> x : XX N
    --> ⊢ ∑ i, (t * ∑ k, pd i k ψ x ^ 2 + w (x i) * ψ x ^ 2 + 1 / 2 * ∑ i_1 ∈ univ.erase i, V.f (‖x i - x i_1‖ ^ 2) * Complex.normSq (vl v x)) + c * Complex.normSq (vl v x) ≤ t * ∑ i, ∑ k, pd i k ψ x ^ 2 + pot (vn K) L x * ψ x ^ 2
    grw [← h2 x]; simp only [hv, Complex.normSq_ofReal, pot, sum_add_distrib, ← mul_sum, ← sum_mul]; /-> ⊢ t * ∑ i, ∑ k, pd i k ψ x ^ 2 + (∑ i, w (x i)) * ψ x ^ 2 + 1 / 2 * ((∑ i, ∑ i_1 ∈ univ.erase i, V.f (‖x i - x i_1‖ ^ 2)) * (ψ x * ψ x)) + c * (ψ x * ψ x) ≤ t * ∑ i, ∑ k, pd i k ψ x ^ 2 + (∑ i, w (x i) + 1 / 2 * ∑ i, ∑ j ∈ univ.erase i, V.f (‖x i - x j‖ ^ 2) + c) * ψ x ^ 2 -/ linarith
  --> this : ∑ i, ((t * Tk i ψ + ∫ (x : XX N), w (x i) * ψ x ^ 2) + 1 / 2 * ∑ i_1 ∈ univ.erase i, (jp v) ((WW V i i_1) v)) + c * (jp v) v ≤ Qr t (pot (vn K) L) ψ
  rw [sum_add_distrib, ← mul_sum, n] at this; rw [O.L2a] at a
  --> a : E ≤ ∑ i, (jp v) ((O.B i H) v) + (∑ i, ∑ j ∈ univ.erase i, (jp v) ((WW V i j) v)) / 2
  --> this : ∑ x, (t * Tk x ψ + ∫ (x_1 : XX N), w (x_1 x) * ψ x_1 ^ 2) + 1 / 2 * ∑ i, … + c * 1 ≤ Qr t (pot (vn K) L) ψ
  linarith [sum_le_sum (s := univ) fun i _ => b i]
lemma cut {up t} {W : XX N → ℝ} (wc : Continuous W) (d : ContDiff ℝ (⊤:ℕ∞) ψ) (P : Pauli up ψ) (i0 : Integrable fun x => ψ x^2) (i1 : ∀ i k, Integrable fun x => pd i k ψ x^2) (i2 : Integrable fun x => W x*ψ x^2)
    (H : ∀ φ, Sm φ → Pauli up φ → 0 ≤ Qr t W φ) : 0 ≤ Qr t W ψ := by
  let β : ContDiffBump (0:Space) := ⟨1, 2, by simp, by simp⟩
  obtain ⟨b, s, b0, bs⟩ : ∃ b : XX N → ℝ, Sm b ∧ b 0 = 1 ∧ ∀ x (σ : Equiv.Perm (Fin N)), b (x ∘ σ) = b x := by
    refine ⟨fun x => ∏ i, β (x i), ⟨contDiff_prod fun i _ => β.contDiff.comp (by fun_prop), .intro (isCompact_univ_pi fun _ => β.hasCompactSupport) fun x h => ?_⟩, by simp [β.one_of_mem_closedBall (x := 0) (by simp [β])], fun x σ => σ.prod_comp univ (fun i => β (x i)) (by simp)⟩
    --> x : XX N;  h : x ∉ Set.univ.pi fun x => tsupport ↑β  ⊢ ∏ i, ↑β (x i) = 0
    simp only [Set.mem_univ_pi, not_forall] at h; obtain ⟨i, h⟩ := h
    --> i : Fin N;  h : x i ∉ tsupport ↑β
    exact prod_eq_zero (mem_univ i) (image_eq_zero_of_notMem_tsupport h)
  have sd (c : ℝ) : ContDiff ℝ (⊤:ℕ∞) fun x : XX N => b (c•x)*ψ x := (s.1.comp (by fun_prop)).mul d
  have D (c : ℝ) (i k x) : pd i k (fun x => b (c•x)*ψ x) x = c*pd i k b (c•x)*ψ x + b (c•x)*pd i k ψ x := by
    have := (((s.1.differentiable (by simp) (c•x)).hasFDerivAt.comp x ((hasFDerivAt_id x).const_smul c)).fun_mul (d.differentiable (by simp) x).hasFDerivAt).fderiv
    --> this : fderiv ℝ (fun i => (b ∘ HSMul.hSMul c) i * ψ i) x = (b ∘ HSMul.hSMul c) x • fderiv ℝ ψ x + ψ x • fderiv ℝ b (c • x) ∘SL (c • ContinuousLinearMap.id ℝ (XX N))
    refine (DFunLike.congr_fun this _).trans ?_; simp [pd]; /-> ⊢ b (c • x) * (fderiv ℝ ψ x) (Pi.single i (ev k)) + ψ x * (c * (fderiv ℝ b (c • x)) (Pi.single i (ev k))) = c * (fderiv ℝ b (c • x)) (Pi.single i (ev k)) * ψ x + b (c • x) * (fderiv ℝ ψ x) (Pi.single i (ev k)) -/ ring
  have bc := s.1.continuous; have pc := d.continuous; have c1 := pdc d; have c2 := pdc s.1
  --> bc : Continuous b;  pc : Continuous ψ;  c1 : ∀ (i : Fin N) (k : Fin 3), Continuous (pd i k ψ)
  --> c2 : ∀ (i : Fin N) (k : Fin 3), Continuous (pd i k b)
  obtain ⟨B, hB⟩ := s.2.exists_bound_of_continuous bc
  --> B : ℝ;  hB : ∀ (x : XX N), ‖b x‖ ≤ B
  choose C hC using fun i k => HasCompactSupport.exists_bound_of_continuous (f := pd i k b) (s.2.fderiv_apply ℝ _) (c2 i k)
  --> C : Fin N → Fin 3 → ℝ;  hC : ∀ (i : Fin N) (k : Fin 3) (x : XX N), ‖pd i k b x‖ ≤ C i k
  have T : ContinuousAt (fun c : ℝ => Qr t W fun x => b (c•x)*ψ x) 0 := by
    simp only [Qr, D]
    --> ⊢ ContinuousAt (fun c => ∫ (x : XX N), t * ∑ x_1, ∑ x_2, (c * pd x_1 x_2 b (c • x) * ψ x + b (c • x) * pd x_1 x_2 ψ x) ^ 2 + W x * (b (c • x) * ψ x) ^ 2) 0
    refine continuousAt_of_dominated (bound := fun x => ‖t‖*∑ i, ∑ k, 2*(1^2*C i k^2*ψ x^2+B^2*pd i k ψ x^2) + B^2*‖W x*ψ x^2‖) (.of_forall fun c => Continuous.aestronglyMeasurable (by fun_prop)) ?_
      (((integrable_finset_sum _ fun i _ => integrable_finset_sum _ fun k _ => ((i0.const_mul _).add ((i1 i k).const_mul _)).const_mul _).const_mul _).add (i2.norm.const_mul _)) (.of_forall fun x => Continuous.continuousAt (by fun_prop))
    --> ⊢ ∀ᶠ (x : ℝ) in 𝓝 0, ∀ᵐ (a : XX N), ‖t * ∑ x_1, ∑ x_2, (x * pd x_1 x_2 b (x • a) * ψ a + b (x • a) * pd x_1 x_2 ψ a) ^ 2 + W a * (b (x • a) * ψ a) ^ 2‖ ≤ ‖t‖ * ∑ i, ∑ k, 2 * (1 ^ 2 * C i k ^ 2 * ψ a ^ 2 + B ^ 2 * pd i k ψ a ^ 2) + B ^ 2 * ‖W a * ψ a ^ 2‖
    filter_upwards [Metric.closedBall_mem_nhds (0:ℝ) one_pos] with c hc
    --> c : ℝ;  hc : c ∈ Metric.closedBall 0 1
    --> ⊢ ∀ᵐ (a : XX N), ‖t * ∑ x, ∑ x_1, (c * pd x x_1 b (c • a) * ψ a + b (c • a) * pd x x_1 ψ a) ^ 2 + W a * (b (c • a) * ψ a) ^ 2‖ ≤ …
    have q {a b : ℝ} (h : ‖a‖ ≤ b) : a^2 ≤ b^2 := sq_le_sq' (abs_le.1 h).1 (abs_le.1 h).2
    refine .of_forall fun x => norm_add_le_of_le (norm_mul_le_of_le le_rfl (norm_sum_le_of_le _ fun i _ => norm_sum_le_of_le _ fun k _ => ?_)) ?_
    --> x : XX N;  i : Fin N;  x✝¹ : i ∈ univ;  k : Fin 3;  x✝ : k ∈ univ
    --> ⊢ ‖(c * pd i k b (c • x) * ψ x + b (c • x) * pd i k ψ x) ^ 2‖ ≤ 2 * (1 ^ 2 * C i k ^ 2 * ψ x ^ 2 + B ^ 2 * pd i k ψ x ^ 2)
    · rw [Real.norm_of_nonneg (sq_nonneg _)]; refine add_sq_le.trans ?_; simp only [mul_pow]
      --> ⊢ 2 * (c ^ 2 * pd i k b (c • x) ^ 2 * ψ x ^ 2 + b (c • x) ^ 2 * pd i k ψ x ^ 2) ≤ …
      grw [q (hB _), q (hC i k _), q (mem_closedBall_zero_iff.1 hc)]
    --> x : XX N  ⊢ ‖W x * (b (c • x) * ψ x) ^ 2‖ ≤ B ^ 2 * ‖W x * ψ x ^ 2‖
    · rw [mul_pow, mul_left_comm, norm_mul, norm_pow]; /-> ⊢ ‖b (c • x)‖ ^ 2 * ‖W x * ψ x ^ 2‖ ≤ B ^ 2 * ‖W x * ψ x ^ 2‖ -/ grw [hB]
  have := ge_of_tendsto (T.tendsto.mono_left (nhdsWithin_le_nhds (s := {0}ᶜ))) (eventually_nhdsWithin_of_forall fun c h => H _ ⟨sd c, (s.2.comp_smul h).mul_right⟩ fun i j a e x => by
    --> c : ℝ;  h : c ∈ {0}ᶜ;  i j : Fin N;  a : i ≠ j;  e : ↑i < up ↔ ↑j < up;  x : Fin N → Space
    --> ⊢ b (c • x ∘ ⇑(Equiv.swap i j)) * ψ (x ∘ ⇑(Equiv.swap i j)) = -(b (c • x) * ψ x)
    rw [P i j a e, ← bs (c•x) (Equiv.swap i j), mul_neg]; /-> ⊢ -(b (c • x ∘ ⇑(Equiv.swap i j)) * ψ x) = -(b ((c • x) ∘ ⇑(Equiv.swap i j)) * ψ x) -/ rfl)
  --> this : 0 ≤ Qr t W fun x => b (0 • x) * ψ x
  simpa [b0] using this
lemma nrm {up t} {W : XX N → ℝ} (H : ∀ φ, (molecule N up nuclei).IsState φ → 0 ≤ Qr t W φ) (φ) (h : Sm φ) (P : Pauli up φ) : 0 ≤ Qr t W φ := by
  rcases (integral_nonneg (μ := volume) (f := fun x => φ x^2) fun x => sq_nonneg (φ x)).eq_or_lt with z|z
  --> z : 0 = ∫ (x : XX N), φ x ^ 2
  · have : φ = 0 := funext fun x => by
      --> x : XX N  ⊢ φ x = 0 x
      by_contra n
      --> n : ¬φ x = 0 x  ⊢ False
      exact (Continuous.integral_pos_of_hasCompactSupport_nonneg_nonzero (f := φ*φ) (μ := volume) (x := x) (h.1.continuous.mul h.1.continuous) h.2.mul_left (fun x => mul_self_nonneg (φ x)) (mul_ne_zero n n)).ne (by simpa only [sq, Pi.mul_apply] using z)
    simp [this, Qr, pd]
  --> z : 0 < ∫ (x : XX N), φ x ^ 2
  obtain ⟨c, e⟩ : ∃ c : ℝ, c^2 = (∫ x, φ x^2)⁻¹ := ⟨_, Real.sq_sqrt (inv_pos.2 z).le⟩
  have := H (fun x => c*φ x) ⟨contDiff_const.mul h.1, h.2.mul_left, fun i j a b x => by simp [P i j a b], by simp only [mul_pow, integral_const_mul, e, inv_mul_cancel₀ z.ne']⟩
  --> this : 0 ≤ Qr t W fun x => c * φ x
  apply nonneg_of_mul_nonneg_right _ (inv_pos.2 z)
  --> ⊢ 0 ≤ (∫ (x : XX N), φ x ^ 2)⁻¹ * Qr t W φ
  refine this.trans_eq ?_; rw [← e, Qr, Qr, ← integral_const_mul]; ic x
  --> x : XX N
  --> ⊢ t * ∑ i, ∑ k, pd i k (fun x => c * φ x) x ^ 2 + W x * (c * φ x) ^ 2 = c ^ 2 * (t * ∑ i, ∑ k, pd i k φ x ^ 2 + W x * φ x ^ 2)
  simp [pd, fderiv_const_mul (h.1.differentiable (by simp) x), mul_pow, ← mul_sum]; /-> ⊢ t * (c ^ 2 * ∑ i, ∑ i_1, (fderiv ℝ φ x) (Pi.single i (ev i_1)) ^ 2) + W x * (c ^ 2 * φ x ^ 2) = c ^ 2 * (t * ∑ i, ∑ k, (fderiv ℝ φ x) (Pi.single i (ev k)) ^ 2 + W x * φ x ^ 2) -/ ring
lemma upN {up t} {W : XX N → ℝ} (wc : Continuous W) (u : HS N) (v : Fin N → Fin 3 → HS N) (d : ContDiff ℝ (⊤:ℕ∞) (vl u)) (D : ∀ i k x, pd i k (vl u) x = vl (v i k) x) (A : Anti up u) {a} (r : Rp (fun x => W x*Complex.normSq (vl u x)) a)
    (H : ∀ φ, (molecule N up nuclei).IsState φ → 0 ≤ Qr t W φ) : 0 ≤ t*∑ i, ∑ k, jp (v i k) (v i k) + a := by
  have Z (L : ℂ →L[ℝ] ℝ) (l : ∀ z, L z^2 ≤ Complex.normSq z) : ∃ a, 0 ≤ a ∧ Rp (fun x => t*∑ i, ∑ k, L (vl (v i k) x)^2 + W x*L (vl u x)^2) a := by
    have e (i k x) : pd i k (fun x => L (vl u x)) x = L (vl (v i k) x) := by
      rw [← D]; /-> ⊢ pd i k (fun x => L (vl u x)) x = L (pd i k (vl u) x) -/ exact DFunLike.congr_fun (L.hasFDerivAt.comp x (d.differentiable (by simp) x).hasFDerivAt).fderiv _
    have c (u : HS N) := (vc u).1
    --> c : ∀ (u : HS N), Continuous (vl u)
    have I (u : HS N) : Integrable fun x => L (vl u x)^2 := (jrN u).1.mono' (Continuous.aestronglyMeasurable (by fun_prop)) (.of_forall fun x => by simpa using l _)
    have J : Integrable fun x => W x*L (vl u x)^2 := r.1.mono (Continuous.aestronglyMeasurable (by fun_prop)) (.of_forall fun x => by
      --> x : XX N  ⊢ ‖W x * L (vl u x) ^ 2‖ ≤ ‖W x * Complex.normSq (vl u x)‖
      rw [norm_mul, norm_mul]; /-> ⊢ ‖W x‖ * ‖L (vl u x) ^ 2‖ ≤ ‖W x‖ * ‖Complex.normSq (vl u x)‖ -/ exact mul_le_mul_of_nonneg_left (abs_le_abs_of_nonneg (sq_nonneg _) (l _)) (norm_nonneg _))
    refine ⟨_, cut (ψ := fun x => L (vl u x)) wc (L.contDiff.comp d) (fun i j a b x => by simp [← PPa, A i j a b]) (I u) (by simp [e, I]) J (nrm H),
      ((integrable_finset_sum _ fun i _ => integrable_finset_sum _ fun k _ => I _).const_mul _).add J, by simp only [Qr, e]⟩
  obtain ⟨x, p, X⟩ := Z Complex.reCLM (by simp [Complex.normSq_apply, sq, mul_self_nonneg])
  --> x : ℝ;  p : 0 ≤ x
  --> X : Rp (fun x => t * ∑ i, ∑ k, Complex.reCLM (vl (v i k) x) ^ 2 + W x * Complex.reCLM (vl u x) ^ 2) x
  obtain ⟨y, q, Y⟩ := Z Complex.imCLM (by simp [Complex.normSq_apply, sq, mul_self_nonneg])
  --> y : ℝ;  q : 0 ≤ y
  --> Y : Rp (fun x => t * ∑ i, ∑ k, Complex.imCLM (vl (v i k) x) ^ 2 + W x * Complex.imCLM (vl u x) ^ 2) y
  refine (add_nonneg p q).trans ((X.add Y).le (((Rp.sum univ fun i => Rp.sum univ fun k => jrN (v i k)).cm t).add r) fun x => ?_)
  --> p : 0 ≤ x✝
  --> X : Rp (fun x => t * ∑ i, ∑ k, Complex.reCLM (vl (v i k) x) ^ 2 + W x * Complex.reCLM (vl u x) ^ 2) x✝
  --> x : XX N
  --> ⊢ t * ∑ i, ∑ k, Complex.reCLM (vl (v i k) x) ^ 2 + W x * Complex.reCLM (vl u x) ^ 2 + (t * ∑ i, ∑ k, Complex.imCLM (vl (v i k) x) ^ 2 + W x * Complex.imCLM (vl u x) ^ 2) ≤ t * ∑ i, ∑ i_1, Complex.normSq (vl (v i i_1) x) + W x * Complex.normSq (vl u x)
  simp [Complex.normSq_apply, sq, sum_add_distrib]; /-> ⊢ t * ∑ x_1, ∑ k, (vl (v x_1 k) x).re * (vl (v x_1 k) x).re + W x * ((vl u x).re * (vl u x).re) + (t * ∑ x_1, ∑ k, (vl (v x_1 k) x).im * (vl (v x_1 k) x).im + W x * ((vl u x).im * (vl u x).im)) ≤ t * (∑ x_1, ∑ x_2, (vl (v x_1 x_2) x).re * (vl (v x_1 x_2) x).re + ∑ x_1, ∑ x_2, (vl (v x_1 x_2) x).im * (vl (v x_1 x_2) x).im) + W x * ((vl u x).re * (vl u x).re + (vl u x).im * (vl u x).im) -/ linarith
lemma cdpi (f : Fin N → SS) : Cd fun x : XX N => ∏ i, f i (x i) := by
  refine ⟨continuous_finset_prod _ fun i _ => (f i).continuous.comp (continuous_apply i), fun k => ?_⟩
  --> k : ℕ  ⊢ ∃ C, ∀ (x : XX N), (1 + ‖x‖) ^ k * ‖(fun x => ∏ i, (f i) (x i)) x‖ ≤ C
  choose C c using fun i => (scd (f i)).2 k
  --> C : Fin N → ℝ;  c : ∀ (i : Fin N) (x : Space), (1 + ‖x‖) ^ k * ‖(f i) x‖ ≤ C i
  refine ⟨∏ i, C i, fun x => ?_⟩
  --> x : XX N  ⊢ (1 + ‖x‖) ^ k * ‖(fun x => ∏ i, (f i) (x i)) x‖ ≤ ∏ i, C i
  have o (s : Finset (Fin N)) : 1 ≤ ∏ i ∈ s, (1+‖x i‖) := one_le_prod (by simp)
  have : 1+‖x‖ ≤ ∏ i, (1+‖x i‖) := by
    rw [← le_sub_iff_add_le', pi_norm_le_iff_of_nonneg (sub_nonneg.2 (o _))]; intro i
    --> i : Fin N  ⊢ ‖x i‖ ≤ ∏ i, (1 + ‖x i‖) - 1
    rw [← mul_prod_erase _ _ (mem_univ i)]; /-> ⊢ ‖x i‖ ≤ (1 + ‖x i‖) * ∏ x_1 ∈ univ.erase i, (1 + ‖x x_1‖) - 1 -/ nlinarith [o (univ.erase i), norm_nonneg (x i)]
  grw [this]; rw [norm_prod, ← prod_pow, ← prod_mul_distrib]; /-> ⊢ ∏ x_1, (1 + ‖x x_1‖) ^ k * ‖(f x_1) (x x_1)‖ ≤ ∏ i, C i -/ exact prod_le_prod (fun _ _ => by positivity) fun i _ => c i _
def PI (f : Fin N → SS) := hmk (cdpi f)
lemma PIa (f : Fin N → SS) (x) : vl (PI f) x = ∏ i, f i (x i) := by simp [PI]
lemma PIu (f : Fin N → SS) (i g x) : vl (PI (update f i g)) x = g (x i) * ∏ j ∈ univ.erase i, f j (x j) := by
  rw [PIa, ← mul_prod_erase _ _ (mem_univ i), update_self]; congr 1; /-> ⊢ ∏ x_1 ∈ univ.erase i, (update f i g x_1) (x x_1) = ∏ j ∈ univ.erase i, (f j) (x j) -/ exact prod_congr rfl fun j m => by rw [update_of_ne (ne_of_mem_erase m)]
lemma PIx (f : Fin N → SS) (i x y) : vl (PI f) (update x i y) = f i y * ∏ j ∈ univ.erase i, f j (x j) := by
  rw [PIa, ← mul_prod_erase _ _ (mem_univ i), update_self]; congr 1; /-> ⊢ ∏ x_1 ∈ univ.erase i, (f x_1) (update x i y x_1) = ∏ j ∈ univ.erase i, (f j) (x j) -/ exact prod_congr rfl fun j m => by rw [update_of_ne (ne_of_mem_erase m)]
def dlt {σ} [DecidableEq σ] (i j : Fin N) (k l : Fin N → σ) : ℝ := if ∀ m, m ≠ i → m ≠ j → k m = l m then 1 else 0
def Qij {σ} [DecidableEq σ] [Fintype σ] (H : σ → σ → σ → σ → ℝ) (c : (Fin N → σ) → ℝ) (i j : Fin N) := ∑ k, ∑ l, c k*(H (k i) (k j) (l i) (l j)*dlt i j k l)*c l
def Qs {σ} [DecidableEq σ] [Fintype σ] (H : σ → σ → σ → σ → ℝ) (c : (Fin N → σ) → ℝ) := ∑ i, ∑ j ∈ univ.erase i, Qij H c i j
def Bel (N up : ℕ) (E : ℝ) := ∀ φ, (molecule N up nuclei).IsState φ → E ≤ (molecule N up nuclei).energy φ
lemma upT {ι} [Fintype ι] [DecidableEq ι] (O : ON ι) {up E} (n : 1 < N) (b : Bel N up E) {K L e} (hu : Up K e) (hd : Dn L) (V : ι → ι → ι → ι → ℝ) (hV : ∀ p q r s, V2 K (O.φ p) (O.φ q) (O.φ r) (O.φ s) = V p q r s)
    (h : ι → ι → ℝ) (hh : ∀ p r, h p r = (1/2+2*e*(N-1))*ip (O.φ p) (LR (O.φ r)) - 8*ip (O.φ p) (L.M (zz 0) (O.φ r)) - 4*ip (O.φ p) (L.M (zz 1) (O.φ r)) + (32/2.721-E)/N*ip (O.φ p) (O.φ r))
    (c : (Fin N → ι) → ℝ) (A : ∀ i j : Fin N, i ≠ j → (i.val < up ↔ j.val < up) → ∀ k, c (k ∘ Equiv.swap i j) = -c k) : 0 ≤ Qs (fun p q r s => V p q r s/2 + if q = s then h p r/(N-1) else 0) c := by
  have n1 : (0:ℝ) < N-1 := by simpa
  let w (y) := vn L y + (32/2.721-E)/N
  have wc : Continuous w := by unfold w vn; /-> ⊢ Continuous fun y => -(8 * L.f (‖y - zp (zz 0)‖ ^ 2) + 4 * L.f (‖y - zp (zz 1)‖ ^ 2)) + (32 / 2.721 - E) / ↑N -/ fun_prop
  let U : SS →ₗ[ℝ] SS := ((32/2.721-E)/N) • LinearMap.id - (8:ℝ) • L.M (zz 0) - (4:ℝ) • L.M (zz 1)
  let T (i) (F : SS → SS) := ∑ k, c k • PI (update (O.φ ∘ k) i (F (O.φ (k i))))
  let u := ∑ k, c k • PI (O.φ ∘ k)
  have ui (i) : u = T i id := by sc k hk; /-> k : Fin N → ι;  hk : k ∈ univ  ⊢ c k • PI (O.φ ∘ k) = c k • PI (update (O.φ ∘ k) i (id (O.φ (k i)))) -/ exact congrArg (c k • PI ·) (update_eq_self i _).symm
  have ua (x) : vl u x = ∑ k, c k * vl (PI (O.φ ∘ k)) x := by simp [u]
  have ud : ContDiff ℝ (⊤:ℕ∞) (vl u) := by
    rw [funext ua]; simp only [PIa]; /-> ⊢ ContDiff ℝ ↑⊤ fun x => ∑ x_1, ↑(c x_1) * ∏ i, ((O.φ ∘ x_1) i) (x i) -/ exact ContDiff.sum fun k _ => contDiff_const.mul (contDiff_prod fun i _ => ((O.φ _).smooth ⊤).comp (by fun_prop))
  have r1 (i) : Rp (fun x => w (x i)*Complex.normSq (vl u x)) (jp u (T i U)) := (jr _ _).cg fun x => by
    --> i : Fin N;  x : XX N
    --> ⊢ ((starRingEnd ℂ) (vl u x) * vl (T i ⇑U) x).re = w (x i) * Complex.normSq (vl u x)
    have : vl (T i U) x = w (x i)*vl u x := by
      rw [ui i]; simp [T, PIu, mul_sum]; sc k hk; simp [U, GS.Ma, w, vn]; ring
    simp [this, Complex.normSq_apply]; /-> ⊢ (vl u x).re * (w (x i) * (vl u x).re) + (vl u x).im * (w (x i) * (vl u x).im) = w (x i) * ((vl u x).re * (vl u x).re + (vl u x).im * (vl u x).im) -/ ring
  have := upN (up := up) (t := 1/2+2*e*(N-1)) (W := pot w K) (by unfold pot; fun_prop) u (fun i k => T i (DD k)) ud (fun i k x => (pdl ud i k x).unique (by
      --> i : Fin N;  k : Fin 3;  x : XX N
      --> ⊢ HasDerivAt (fun t => vl u (x + t • Pi.single i (ev k))) (vl (T i ⇑(DD k)) x) 0
      have l := lineup x i (x i); simp only [update_eq_self] at l
      --> l : ∀ (t : ℝ) (v : Space), update x i (x i + t • v) = x + t • Pi.single i v
      simp only [← l, ua, PIx]
      --> ⊢ HasDerivAt (fun t => ∑ x_1, ↑(c x_1) * (((O.φ ∘ x_1) i) (x i + t • ev k) * ∏ j ∈ univ.erase i, ((O.φ ∘ x_1) j) (x j))) (vl (T i ⇑(DD k)) x) 0
      exact (HasDerivAt.fun_sum fun m _ => ((DDl k _ _).mul_const _).const_mul _).congr_deriv (by simp [T, PIu])))
    (fun i j a b => hext fun x => by
      --> i j : Fin N;  a : i ≠ j;  b : ↑i < up ↔ ↑j < up;  x : XX N  ⊢ vl ((PP i j) u) x = vl (-u) x
      rw [PPa, map_neg, Pi.neg_apply, ua, ua, ← sum_neg_distrib]; symm
      --> ⊢ ∑ x_1, -(↑(c x_1) * vl (PI (O.φ ∘ x_1)) x) = ∑ k, ↑(c k) * vl (PI (O.φ ∘ k)) (x ∘ ⇑(Equiv.swap i j))
      refine Fintype.sum_bijective (· ∘ Equiv.swap i j) (Equiv.bijective _).comp_right _ _ fun k => ?_
      --> k : Fin N → ι
      --> ⊢ -(↑(c k) * vl (PI (O.φ ∘ k)) x) = ↑(c (k ∘ ⇑(Equiv.swap i j))) * vl (PI (O.φ ∘ k ∘ ⇑(Equiv.swap i j))) (x ∘ ⇑(Equiv.swap i j))
      simp only [A i j a b, PIa, Complex.ofReal_neg, neg_mul]; rw [← (Equiv.prod_comp (Equiv.swap i j))]; /-> ⊢ -(↑(c k) * ∏ i_1, ((O.φ ∘ k) ((Equiv.swap i j) i_1)) (x ((Equiv.swap i j) i_1))) = -(↑(c k) * ∏ i_1, ((O.φ ∘ k ∘ ⇑(Equiv.swap i j)) i_1) ((x ∘ ⇑(Equiv.swap i j)) i_1)) -/ rfl)
    ((Rp.sum univ fun i => (r1 i).add ((Rp.sum (univ.erase i) (jrW u K i)).cm (1/2))).cg fun x => by simp only [pot, sum_mul, add_mul, mul_assoc])
    (fun φ S => by
      --> φ : (Fin N → Space) → ℝ;  S : (molecule N up nuclei).IsState φ
      --> ⊢ 0 ≤ Qr (1 / 2 + 2 * e * (↑N - 1)) (pot w K) φ
      have s : Sm φ := ⟨S.1, S.2.1⟩
      have := ((s.q (1/2+2*e*(N-1)) (W := pot (vn L) K) (by unfold pot vn; fun_prop)).add (s.r (continuous_const (y := N*((32/2.721-E)/N))))).le (s.q (1/2+2*e*(N-1)) (W := pot w K) (by unfold pot; fun_prop)) fun x => by
        --> x : XX N
        --> ⊢ (1 / 2 + 2 * e * (↑N - 1)) * ∑ i, ∑ k, pd i k φ x ^ 2 + pot (vn L) K x * φ x ^ 2 + ↑N * ((32 / 2.721 - E) / ↑N) * φ x ^ 2 ≤ (1 / 2 + 2 * e * (↑N - 1)) * ∑ i, ∑ k, pd i k φ x ^ 2 + pot w K x * φ x ^ 2
        simp only [pot, w, sum_add_distrib, sum_const, card_univ, Fintype.card_fin, nsmul_eq_mul]; /-> ⊢ … + (∑ x_1, vn L (x x_1) + ∑ x_1, 1 / 2 * ∑ j ∈ univ.erase x_1, K.f (‖x x_1 - x j‖ ^ 2)) * φ x ^ 2 + … ≤ … + (∑ x_1, vn L (x x_1) + ↑N * ((32 / 2.721 - E) / ↑N) + ∑ x_1, 1 / 2 * ∑ j ∈ univ.erase x_1, K.f (‖x x_1 - x j‖ ^ 2)) * φ x ^ 2 -/ linarith
      --> this : Qr (1 / 2 + 2 * e * (↑N - 1)) (pot (vn L) K) φ + ∫ (x : XX N), ↑N * ((32 / 2.721 - E) / ↑N) * φ x ^ 2 ≤ Qr (1 / 2 + 2 * e * (↑N - 1)) (pot w K) φ
      rw [integral_const_mul, S.2.2.2, mul_div_cancel₀ _ (by linarith)] at this; /-> this : … + (32 / 2.721 - E) * 1 ≤ … -/ linarith [(ener S hu hd).2, b φ S])
  --> this : 0 ≤ (1 / 2 + 2 * e * (↑N - 1)) * ∑ i, ∑ k, (jp (T i ⇑(DD k))) (T i ⇑(DD k)) + ∑ i, ((jp u) (T i ⇑U) + 1 / 2 * ∑ i_1 ∈ univ.erase i, (jp u) ((WW K i i_1) u))
  have P1 (i f g) (k l : Fin N → ι) : jp (PI (update (O.φ ∘ k) i f)) (PI (update (O.φ ∘ l) i g)) = ip f g * dlt i i k l := by
    simp only [jp1, PIa, map_prod, ← prod_mul_distrib]
    --> ⊢ (∫ (x : XX N), ∏ x_1, (starRingEnd ℂ) ((update (O.φ ∘ k) i f x_1) (x x_1)) * (update (O.φ ∘ l) i g x_1) (x x_1)).re = (ip f) g * dlt i i k l
    rw [integral_fintype_prod_volume_eq_prod (fun j y => conj (update (O.φ ∘ k) i f j y)*update (O.φ ∘ l) i g j y), ← mul_prod_erase _ _ (mem_univ i), prod_congr rfl (g := fun j => if k j = l j then 1 else 0) fun j m => by simp only [update_of_ne (ne_of_mem_erase m)]; /-> j : Fin N;  m : j ∈ univ.erase i  ⊢ ∫ (x : Space), (starRingEnd ℂ) (((O.φ ∘ k) j) x) * ((O.φ ∘ l) j) x = if k j = l j then 1 else 0 -/ exact O.h _ _]
    --> ⊢ ((∫ (x : Space), (starRingEnd ℂ) ((update (O.φ ∘ k) i f i) x) * (update (O.φ ∘ l) i g i) x) * ∏ j ∈ univ.erase i, if k j = l j then 1 else 0).re = (ip f) g * dlt i i k l
    simp +contextual [prod_boole, dlt, ip1, apply_ite Complex.re]
  have P2 (i p) (k : Fin N → ι) : O.e i p (k i) (PI (O.φ ∘ k)) = PI (O.φ ∘ update k i p) := hext fun x => by
    --> i : Fin N;  p : ι;  k : Fin N → ι;  x : XX N
    --> ⊢ vl ((O.e i p (k i)) (PI (O.φ ∘ k))) x = vl (PI (O.φ ∘ update k i p)) x
    simp only [ON.e, EEa, an, PIx, comp_update, PIu, ← mul_assoc, integral_mul_const, comp_apply]; rw [← cp, O.h]; /-> ⊢ ((O.φ p) (x i) * if k i = k i then 1 else 0) * ∏ x_1 ∈ univ.erase i, (O.φ (k x_1)) (x x_1) = (O.φ p) (x i) * ∏ x_1 ∈ univ.erase i, (O.φ (k x_1)) (x x_1) -/ simp
  refine this.trans_eq ?_
  --> ⊢ (1 / 2 + 2 * e * (↑N - 1)) * ∑ i, ∑ k, (jp (T i ⇑(DD k))) (T i ⇑(DD k)) + ∑ i, ((jp u) (T i ⇑U) + 1 / 2 * ∑ i_1 ∈ univ.erase i, (jp u) ((WW K i i_1) u)) = …
  rw [mul_sum, ← sum_add_distrib]; sc i hi
  --> i : Fin N;  hi : i ∈ univ  ⊢ (1 / 2 + 2 * e * (↑N - 1)) * … + … = ∑ j ∈ univ.erase i, Qij … c i j
  rw [← add_assoc, ← mul_div_cancel₀ (_ + jp u (T i U)) n1.ne', ← cerase i, mul_sum (univ.erase i), ← sum_add_distrib]; sc j hj
  --> j : Fin N;  hj : j ∈ univ.erase i
  --> ⊢ (… + (jp u) (T i ⇑U)) / (↑N - 1) + 1 / 2 * (jp u) ((WW K i j) u) = …
  have d := (ne_of_mem_erase hj).symm
  --> d : i ≠ j
  have P3 (p q) (k : Fin N → ι) : O.e2 i j (p,q) (k i,k j) (PI (O.φ ∘ k)) = PI (O.φ ∘ update (update k j q) i p) := by
    rw [← P2, ← P2, update_of_ne d]; /-> ⊢ (O.e2 i j (p, q) (k i, k j)) (PI (O.φ ∘ k)) = (O.e i p (k i)) ((O.e j q (k j)) (PI (O.φ ∘ k))) -/ rfl
  have P4 (k l : Fin N → ι) : jp (PI (O.φ ∘ k)) (WW K i j (PI (O.φ ∘ l))) = V (k i) (k j) (l i) (l j)*dlt i j k l := by
    have := O.W2 (PI (O.φ ∘ k)) d K (k i,k j) (k i,k j) (l i,l j) (l i,l j) (PI (O.φ ∘ l)) _ (hV _ _ _ _)
    --> this : (jp ((O.e2 i j (k i, k j) (k i, k j)) (PI (O.φ ∘ k)))) ((WW K i j) ((O.e2 i j (l i, l j) (l i, l j)) (PI (O.φ ∘ l)))) = V (k i, k j).1 (k i, k j).2 (l i, l j).1 (l i, l j).2 * (jp ((O.e2 i j (O.o, O.o) (k i, k j)) (PI (O.φ ∘ k)))) ((O.e2 i j (O.o, O.o) (l i, l j)) (PI (O.φ ∘ l)))
    simp only [P3, update_eq_self] at this
    --> this : (jp (PI (O.φ ∘ k))) ((WW K i j) (PI (O.φ ∘ l))) = V (k i) (k j) (l i) (l j) * (jp (PI (O.φ ∘ update (update k j O.o) i O.o))) (PI (O.φ ∘ update (update l j O.o) i O.o))
    rw [this, comp_update _ _ i, comp_update _ _ i, P1, ipc, O.h, if_pos rfl, Complex.one_re, one_mul]; congr 1
    --> ⊢ dlt i i (update k j O.o) (update l j O.o) = dlt i j k l
    refine if_congr (forall_congr' fun m => ?_) rfl rfl
    --> m : Fin N  ⊢ m ≠ i → m ≠ i → update k j O.o m = update l j O.o m ↔ m ≠ i → m ≠ j → k m = l m
    by_cases e : m = j <;> simp +contextual [e]
  nth_rw 1 [ui i]
  --> ⊢ (… + (jp (T i id)) (T i ⇑U)) / (↑N - 1) + 1 / 2 * (jp u) ((WW K i j) u) = …
  simp only [u, T, map_sum (WW K i j), map_smul (WW K i j), bss, P1, P4, Fin.sum_univ_three, mul_sum, sum_div, ← sum_add_distrib]; sc k hk; sc l hl
  --> k : Fin N → ι;  hk : k ∈ univ;  l : Fin N → ι;  hl : l ∈ univ  ⊢ (long)
  have : dlt i i k l = if k j = l j then dlt i j k l else 0 := by
    unfold dlt; rw [← ite_and]; /-> ⊢ (if ∀ (m : Fin N), m ≠ i → m ≠ i → k m = l m then 1 else 0) = if k j = l j ∧ ∀ (m : Fin N), m ≠ i → m ≠ j → k m = l m then 1 else 0 -/ exact if_congr ⟨fun h => ⟨h j d.symm d.symm, fun m a _ => h m a a⟩, fun h m a _ => by by_cases e : m = j; exact e ▸ h.1; exact h.2 m a e⟩ rfl rfl
  simp only [this, hh, LRa, ipL, Fin.sum_univ_three, U, id]; bil; split_ifs <;> ring

end
section
section
variable {σ : Type} [Fintype σ] [DecidableEq σ] {n : ℕ}
def dt (I k : Fin n → σ) : ℝ := (Matrix.of fun a b => if I a = k b then (1:ℝ) else 0).det
def Alt (c : (Fin n → σ) → ℝ) := ∀ (π : Equiv.Perm (Fin n)) k, c (k ∘ π) = (π.sign:ℤ) * c k
lemma dtA (I : Fin n → σ) : Alt (dt I) := fun π k => Matrix.det_permute' π (Matrix.of fun a b => if I a = k b then (1:ℝ) else 0)
lemma dte (I k : Fin n → σ) : dt I k = ∑ π : Equiv.Perm (Fin n), if I ∘ π = k then ((π.sign:ℤ):ℝ) else 0 := by
  simp [dt, Matrix.det_apply', prod_boole, funext_iff]
lemma sg2 (π : Equiv.Perm (Fin n)) : ((π.sign:ℤ):ℝ) * (π.sign:ℤ) = 1 := by rcases Int.units_eq_one_or π.sign with h|h <;> simp [h]
lemma dto (y : σ → ℕ) {I J : Fin n → σ} (a : StrictMono (y ∘ I)) (b : StrictMono (y ∘ J)) : ∑ k, dt I k*dt J k = n.factorial * if I = J then 1 else 0 := by
  simp only [dte I, sum_mul]; rw [sum_comm]
  --> ⊢ ∑ y, ∑ x, (if I ∘ ⇑y = x then ↑↑(Equiv.Perm.sign y) else 0) * dt J x = ↑n.factorial * if I = J then 1 else 0
  simp only [ite_mul, zero_mul, sum_ite_eq, mem_univ, if_true, dtA J _ _, ← mul_assoc, sg2, one_mul, sum_const, card_univ, Fintype.card_perm, Fintype.card_fin, nsmul_eq_mul]
  --> ⊢ ↑n.factorial * dt J I = ↑n.factorial * if I = J then 1 else 0
  congr 1; rw [dte, sum_eq_single 1]
  --> ⊢ (if J ∘ ⇑1 = I then ↑↑(Equiv.Perm.sign 1) else 0) = if I = J then 1 else 0
  · simp [eq_comm]
  --> ⊢ ∀ b ∈ univ, b ≠ 1 → (if J ∘ ⇑b = I then ↑↑(Equiv.Perm.sign b) else 0) = 0
  · intro π _ h; rw [if_neg]; rintro rfl
    --> π : Equiv.Perm (Fin n);  a✝ : π ∈ univ;  h : π ≠ 1;  a : StrictMono (y ∘ J ∘ ⇑π)  ⊢ False
    have : StrictMono π := fun i j l => b.lt_iff_lt.1 (a l)
    exact h (Equiv.ext fun i => this.apply_eq)
  --> ⊢ 1 ∉ univ → (if J ∘ ⇑1 = I then ↑↑(Equiv.Perm.sign 1) else 0) = 0
  · simp
lemma dtc (I : Fin (n+1) → σ) (p k) : dt I (Fin.cons p k) = ∑ a, (-1)^a.val * (if I a = p then 1 else 0) * dt (I ∘ a.succAbove) k := by
  rw [dt, Matrix.det_succ_column_zero]; /-> ⊢ ∑ i, (-1) ^ ↑i * Matrix.of (fun a b => if I a = Fin.cons p k b then 1 else 0) i 0 * ((Matrix.of fun a b => if I a = Fin.cons p k b then 1 else 0).submatrix i.succAbove Fin.succ).det = … -/ rfl
lemma Qp (H) (c : (Fin n → σ) → ℝ) (π : Equiv.Perm (Fin n)) (i j) : Qij H (fun k => (π.sign:ℤ) * c (k ∘ π)) (π i) (π j) = Qij H c i j := by
  refine Fintype.sum_bijective (· ∘ π) π.bijective.comp_right _ _ fun k => Fintype.sum_bijective (· ∘ π) π.bijective.comp_right _ _ fun l => ?_
  --> k l : Fin n → σ
  --> ⊢ … k * (H (k (π i)) (k (π j)) (l (π i)) (l (π j)) * dlt (π i) (π j) k l) * (fun k => ↑↑(Equiv.Perm.sign π) * c (k ∘ ⇑π)) l = c (k ∘ ⇑π) * (H ((k ∘ ⇑π) i) ((k ∘ ⇑π) j) ((l ∘ ⇑π) i) ((l ∘ ⇑π) j) * dlt i j (k ∘ ⇑π) (l ∘ ⇑π)) * c (l ∘ ⇑π)
  have : dlt (π i) (π j) k l = dlt i j (k ∘ π) (l ∘ π) := if_congr (by rw [π.surjective.forall]; simp) rfl rfl
  simp only [this, comp_apply]; /-> ⊢ ↑↑(Equiv.Perm.sign π) * c (k ∘ ⇑π) * (… * dlt i j (k ∘ ⇑π) (l ∘ ⇑π)) * (↑↑(Equiv.Perm.sign π) * c (l ∘ ⇑π)) = c (k ∘ ⇑π) * (H (k (π i)) (k (π j)) (l (π i)) (l (π j)) * dlt i j (k ∘ ⇑π) (l ∘ ⇑π)) * c (l ∘ ⇑π) -/ rcases Int.units_eq_one_or π.sign with h|h <;> simp [h]
lemma Qsp (H) (c : (Fin n → σ) → ℝ) (π : Equiv.Perm (Fin n)) : Qs H (fun k => (π.sign:ℤ) * c (k ∘ π)) = Qs H c :=
  (Fintype.sum_equiv π _ _ fun i => sum_equiv π (by simp) fun j _ => (Qp H c π i j).symm).symm
lemma Q01 (H) (c : (Fin (n+2) → σ) → ℝ) (A : Alt c) (h : 0 ≤ Qs H c) : 0 ≤ Qij H c 0 1 := by
  have e (i j) (d : j ≠ i) : Qij H c i j = Qij H c 0 1 := by
    have s (π : Equiv.Perm _) (i j) := Qp H c π i j
    --> s : ∀ (π : Equiv.Perm (Fin (n + 2))) (i j : Fin (n + 2)), Qij H (fun k => ↑↑(Equiv.Perm.sign π) * c (k ∘ ⇑π)) (π i) (π j) = Qij H c i j
    simp only [A _ _, ← mul_assoc, sg2, one_mul] at s
    --> s : ∀ (π : Equiv.Perm (Fin (n + 2))) (i j : Fin (n + 2)), Qij H (fun k => c k) (π i) (π j) = Qij H c i j
    rw [← s (Equiv.swap i 0) i j, ← s (Equiv.swap (Equiv.swap i 0 j) 1), Equiv.swap_apply_left, Equiv.swap_apply_left, Equiv.swap_apply_of_ne_of_ne _ Fin.zero_ne_one]
    --> ⊢ 0 ≠ (Equiv.swap i 0) j
    grind
  by_contra! l
  --> l : Qij H c 0 1 < 0  ⊢ False
  exact h.not_gt (sum_neg (fun i _ => sum_neg (fun j m => (e i j (ne_of_mem_erase m)).trans_lt l) univ_nontrivial.erase_nonempty) univ_nonempty)
lemma scons (f : (Fin (n+1) → σ) → ℝ) : ∑ k, f k = ∑ k, ∑ p, f (Fin.cons p k) := by
  rw [← (Fin.consEquiv fun _ => σ).sum_comp, Fintype.sum_prod_type_right]; rfl
lemma dts (I : Fin (n+2) → σ) (f : (Fin (n+2) → σ) → ℝ) : ∑ k, dt I k*f k = ∑ a : Fin (n+2), ∑ b : Fin (n+1), (-1)^(a.val+b.val) * ∑ k, dt ((I ∘ a.succAbove) ∘ b.succAbove) k * f (Fin.cons (I a) (Fin.cons (I (a.succAbove b)) k)) := by
  have s {n} (I : Fin (n+1) → σ) (f : _ → ℝ) : ∑ k, dt I k*f k = ∑ a : Fin (n+1), (-1)^a.val * ∑ k, dt (I ∘ a.succAbove) k * f (Fin.cons (I a) k) := by
    simp only [scons, dtc, sum_mul, mul_sum]; symm; rw [sum_comm]; sc k hk; rw [sum_comm]; /-> k : Fin n → σ;  hk : k ∈ univ  ⊢ ∑ x, (-1) ^ ↑x * (dt (I ∘ x.succAbove) k * f (Fin.cons (I x) k)) = ∑ y, ∑ x, ((-1) ^ ↑y * if I y = x then 1 else 0) * dt (I ∘ y.succAbove) k * f (Fin.cons x k) -/ simp [mul_assoc]
  rw [s]; sc a ha; rw [s, mul_sum]; /-> a : Fin (n + 1 + 1);  ha : a ∈ univ  ⊢ ∑ i, (-1) ^ ↑a * ((-1) ^ ↑i * ∑ k, dt ((I ∘ a.succAbove) ∘ i.succAbove) k * f (Fin.cons (I a) (Fin.cons ((I ∘ a.succAbove) i) k))) = … -/ simp only [pow_add, mul_assoc, comp_apply]
def me (H : σ → σ → σ → σ → ℝ) (I J : Fin (n+2) → σ) := ∑ a : Fin (n+2), ∑ b : Fin (n+1), ∑ c : Fin (n+2), ∑ d : Fin (n+1),
  if ∀ l, I (a.succAbove (b.succAbove l)) = J (c.succAbove (d.succAbove l)) then (-1)^(a.val+b.val+c.val+d.val) * H (I a) (I (a.succAbove b)) (J c) (J (c.succAbove d)) else 0
lemma dtm (H : σ → σ → σ → σ → ℝ) (y : σ → ℕ) {I J : Fin (n+2) → σ} (x : StrictMono (y ∘ I)) (z : StrictMono (y ∘ J)) : ∑ k, dt I k*∑ l, dt J l*(H (k 0) (k 1) (l 0) (l 1)*dlt 0 1 k l) = n.factorial * me H I J := by
  have e (p q r s : σ) (k l : Fin n → σ) : dlt (0:Fin (n+2)) 1 (Fin.cons p (Fin.cons q k)) (Fin.cons r (Fin.cons s l)) = if k = l then 1 else 0 := if_congr (by simp [Fin.forall_fin_succ, funext_iff, Fin.succ_succ_ne_one]) rfl rfl
  simp only [dts, me, e, Fin.cons_zero, Fin.cons_one, mul_ite, mul_zero, sum_ite_eq, mem_univ, if_true]
  simp only [mul_sum]; sc a ha; sc b hb; rw [sum_comm]; sc c hc; rw [sum_comm]; sc d hd
  --> a : Fin (n + 2);  ha : a ∈ univ;  b : Fin (n + 1);  hb : b ∈ univ;  c : Fin (n + 2);  hc : c ∈ univ
  --> d : Fin (n + 1);  hd : d ∈ univ
  --> ⊢ ∑ x, (-1) ^ (↑a + ↑b) * (dt ((I ∘ a.succAbove) ∘ b.succAbove) x * ((-1) ^ (↑c + ↑d) * (dt ((J ∘ c.succAbove) ∘ d.succAbove) x * (H (I a) (I (a.succAbove b)) (J c) (J (c.succAbove d)) * 1)))) = ↑n.factorial * if ∀ (l : Fin n), I (a.succAbove (b.succAbove l)) = J (c.succAbove (d.succAbove l)) then (-1) ^ (↑a + ↑b + ↑c + ↑d) * H (I a) (I (a.succAbove b)) (J c) (J (c.succAbove d)) else 0
  have := dto y (I := (I ∘ a.succAbove) ∘ b.succAbove) (J := (J ∘ c.succAbove) ∘ d.succAbove) ((x.comp a.strictMono_succAbove).comp b.strictMono_succAbove) ((z.comp c.strictMono_succAbove).comp d.strictMono_succAbove)
  --> this : ∑ k, dt ((I ∘ a.succAbove) ∘ b.succAbove) k * dt ((J ∘ c.succAbove) ∘ d.succAbove) k = ↑n.factorial * if (I ∘ a.succAbove) ∘ b.succAbove = (J ∘ c.succAbove) ∘ d.succAbove then 1 else 0
  simp only [funext_iff, comp_apply] at this
  --> this : … = ↑n.factorial * if ∀ (x : Fin n), I (a.succAbove (b.succAbove x)) = J (c.succAbove (d.succAbove x)) then 1 else 0
  rw [← boole_mul, ← mul_assoc, ← this, sum_mul]; sc k hk; /-> k : Fin n → σ;  hk : k ∈ univ  ⊢ (-1) ^ (↑a + ↑b) * (dt ((I ∘ a.succAbove) ∘ b.succAbove) k * ((-1) ^ (↑c + ↑d) * (dt ((J ∘ c.succAbove) ∘ d.succAbove) k * …))) = dt ((I ∘ a.succAbove) ∘ b.succAbove) k * dt ((J ∘ c.succAbove) ∘ d.succAbove) k * ((-1) ^ (↑a + ↑b + ↑c + ↑d) * …) -/ ring
def Hs (H : σ → σ → σ → σ → ℝ) (p q r s : σ × Bool) := if p.2 = r.2 ∧ q.2 = s.2 then H p.1 q.1 r.1 s.1 else 0
lemma ciU (up : ℕ) (H : σ → σ → σ → σ → ℝ) (h : ∀ c : (Fin (n+2) → σ) → ℝ, (∀ i j : Fin (n+2), i ≠ j → (i.val < up ↔ j.val < up) → ∀ k, c (k ∘ Equiv.swap i j) = -c k) → 0 ≤ Qs H c)
    (S : Finset ℕ) (w : ℕ → ℝ) (I : ℕ → Fin (n+2) → σ × Bool) (y) (m : ∀ d ∈ S, StrictMono ((y : _ → ℕ) ∘ I d)) (sp : ∀ d ∈ S, ∀ a, (I d a).2 = decide (a.val < up)) : 0 ≤ ∑ d ∈ S, w d*∑ e ∈ S, me (Hs H) (I d) (I e)*w e := by
  let c (k) := ∑ d ∈ S, w d*dt (I d) k
  have A : Alt c := fun π k => by simp only [c, dtA _ _ _, mul_sum]; sc d hd; /-> π : Equiv.Perm (Fin (n + 2));  k : Fin (n + 2) → σ × Bool;  d : ℕ;  hd : d ∈ S  ⊢ w d * (↑↑(Equiv.Perm.sign π) * dt (I d) k) = ↑↑(Equiv.Perm.sign π) * (w d * dt (I d) k) -/ ring
  have P (s : Fin (n+2) → Bool) : 0 ≤ Qs H fun k => c fun a => (k a, s a) := by
    by_cases e : ∃ π : Equiv.Perm (Fin (n+2)), ∀ a, s a = decide ((π a).val < up)
    --> e : ∃ π, ∀ (a : Fin (n + 2)), s a = decide (↑(π a) < up)
    · obtain ⟨π, e⟩ := e
      --> π : Equiv.Perm (Fin (n + 2));  e : ∀ (a : Fin (n + 2)), s a = decide (↑(π a) < up)
      rw [← Qsp _ _ π]; simp only [e]
      --> ⊢ 0 ≤ Qs H fun k => ↑↑(Equiv.Perm.sign π) * c fun a => ((k ∘ ⇑π) a, decide (↑(π a) < up))
      have a (k : Fin (n+2) → σ) := A π fun a => (k a, decide (a.val < up))
      --> a : ∀ (k : Fin (n + 2) → σ), c ((fun a => (k a, decide (↑a < up))) ∘ ⇑π) = ↑↑(Equiv.Perm.sign π) * c fun a => (k a, decide (↑a < up))
      simp only [comp_def] at a ⊢; simp only [a, ← mul_assoc, sg2, one_mul]
      --> a : ∀ (k : Fin (n + 2) → σ), (c fun x => (k (π x), decide (↑(π x) < up))) = …
      --> ⊢ 0 ≤ Qs H fun k => c fun a => (k a, decide (↑a < up))
      refine h _ fun i j d q k => ?_
      --> i j : Fin (n + 2);  d : i ≠ j;  q : ↑i < up ↔ ↑j < up;  k : Fin (n + 2) → σ
      --> ⊢ (c fun a => ((k ∘ ⇑(Equiv.swap i j)) a, decide (↑a < up))) = -c fun a => (k a, decide (↑a < up))
      have := A (Equiv.swap i j) fun a => (k a, decide (a.val < up))
      --> this : c ((fun a => (k a, decide (↑a < up))) ∘ ⇑(Equiv.swap i j)) = ↑↑(Equiv.Perm.sign (Equiv.swap i j)) * c fun a => (k a, decide (↑a < up))
      simp only [Equiv.Perm.sign_swap d, Units.val_neg, Units.val_one, Int.cast_neg, Int.cast_one, neg_one_mul] at this
      --> this : c ((fun a => (k a, decide (↑a < up))) ∘ ⇑(Equiv.swap i j)) = -c fun a => (k a, decide (↑a < up))
      rw [← this]; congr 1; funext a; simp only [comp_apply, Prod.mk.injEq, true_and]; /-> a : Fin (n + 2)  ⊢ decide (↑a < up) = decide (↑((Equiv.swap i j) a) < up) -/ grind
    --> e : ¬∃ π, ∀ (a : Fin (n + 2)), s a = decide (↑(π a) < up)
    · have (k : Fin (n+2) → σ) : c (fun a => (k a, s a)) = 0 := sum_eq_zero fun d m => by
        --> k : Fin (n + 2) → σ;  d : ℕ;  m : d ∈ S  ⊢ (w d * dt (I d) fun a => (k a, s a)) = 0
        rw [dte, sum_eq_zero, mul_zero]; /-> ⊢ ∀ x ∈ univ, (if I d ∘ ⇑x = fun a => (k a, s a) then ↑↑(Equiv.Perm.sign x) else 0) = 0 -/ exact fun π _ => if_neg fun q => e ⟨π, fun a => by rw [← sp d m]; /-> π : Equiv.Perm (Fin (n + 2));  x✝ : π ∈ univ;  q : I d ∘ ⇑π = fun a => (k a, s a);  a : Fin (n + 2)  ⊢ s a = (I d (π a)).2 -/ exact (congrArg Prod.snd (congrFun q a)).symm⟩
      simp [this, Qs, Qij]
  have Z (f : (Fin (n+2) → σ × Bool) → ℝ) : ∑ k, f k = ∑ s : Fin (n+2) → Bool, ∑ k : Fin (n+2) → σ, f fun a => (k a, s a) := by
    rw [← (Equiv.arrowProdEquivProdArrow _ (fun _ => σ) (fun _ => Bool)).symm.sum_comp, Fintype.sum_prod_type_right]; /-> ⊢ ∑ y, ∑ x, f ((Equiv.arrowProdEquivProdArrow (Fin (n + 2)) (fun x => σ) fun x => Bool).symm (x, y)) = ∑ s, ∑ k, f fun a => (k a, s a) -/ rfl
  have := Q01 (Hs H) c A <| (sum_nonneg (s := univ) fun s _ => P s).trans_eq (by
    --> ⊢ (∑ i, Qs H fun k => c fun a => (k a, i a)) = Qs (Hs H) c
    unfold Qs; rw [sum_comm]; sc i hi; rw [sum_comm]; sc j hj; unfold Qij; rw [Z]; sc s hs; sc k hk; rw [Z, sum_eq_single s]
    --> i : Fin (n + 2);  hi : i ∈ univ;  j : Fin (n + 2);  hj : j ∈ univ.erase i;  s : Fin (n + 2) → Bool
    --> hs : s ∈ univ;  k : Fin (n + 2) → σ;  hk : k ∈ univ
    --> ⊢ ∑ l, (fun k => c fun a => (k a, s a)) k * (H (k i) (k j) (l i) (l j) * dlt i j k l) * (fun k => c fun a => (k a, s a)) l = ∑ k_1, (c fun a => (k a, s a)) * (Hs H ((fun a => (k a, s a)) i) ((fun a => (k a, s a)) j) ((fun a => (k_1 a, s a)) i) ((fun a => (k_1 a, s a)) j) * dlt i j (fun a => (k a, s a)) fun a => (k_1 a, s a)) * c fun a => (k_1 a, s a)
    · simp [Hs, dlt]
    --> i : Fin (n + 2);  hi : i ∈ univ;  j : Fin (n + 2);  hj : j ∈ univ.erase i;  s : Fin (n + 2) → Bool
    --> hs : s ∈ univ;  k : Fin (n + 2) → σ;  hk : k ∈ univ
    --> ⊢ ∀ b ∈ univ, b ≠ s → (∑ k_1, (c fun a => (k a, s a)) * (Hs H ((fun a => (k a, s a)) i) ((fun a => (k a, s a)) j) ((fun a => (k_1 a, b a)) i) ((fun a => (k_1 a, b a)) j) * dlt i j (fun a => (k a, s a)) fun a => (k_1 a, b a)) * c fun a => (k_1 a, b a)) = 0
    · refine fun t _ d => sum_eq_zero fun l _ => ?_
      --> t : Fin (n + 2) → Bool;  x✝¹ : t ∈ univ;  d : t ≠ s;  l : Fin (n + 2) → σ;  x✝ : l ∈ univ
      --> ⊢ ((c fun a => (k a, s a)) * (Hs H ((fun a => (k a, s a)) i) ((fun a => (k a, s a)) j) ((fun a => (l a, t a)) i) ((fun a => (l a, t a)) j) * dlt i j (fun a => (k a, s a)) fun a => (l a, t a)) * c fun a => (l a, t a)) = 0
      unfold Hs dlt; split_ifs with a b <;> try simp only [mul_zero, zero_mul]
      --> a : ((fun a => (k a, s a)) i).2 = ((fun a => (l a, t a)) i).2 ∧ ((fun a => (k a, s a)) j).2 = ((fun a => (l a, t a)) j).2
      --> b : ∀ (m : Fin (n + 2)), m ≠ i → m ≠ j → (fun a => (k a, s a)) m = (fun a => (l a, t a)) m
      --> ⊢ ((c fun a => (k a, s a)) * (H (k i) (k j) (l i) (l j) * 1) * c fun a => (l a, t a)) = 0
      exact (d (funext fun m => by have := b m; grind)).elim
    --> i : Fin (n + 2);  hi : i ∈ univ;  j : Fin (n + 2);  hj : j ∈ univ.erase i;  s : Fin (n + 2) → Bool
    --> hs : s ∈ univ;  k : Fin (n + 2) → σ;  hk : k ∈ univ
    --> ⊢ s ∉ univ → (∑ k_1, (c fun a => (k a, s a)) * (Hs H ((fun a => (k a, s a)) i) ((fun a => (k a, s a)) j) ((fun a => (k_1 a, s a)) i) ((fun a => (k_1 a, s a)) j) * dlt i j (fun a => (k a, s a)) fun a => (k_1 a, s a)) * c fun a => (k_1 a, s a)) = 0
    · simp)
  --> this : 0 ≤ Qij (Hs H) c 0 1
  apply nonneg_of_mul_nonneg_right _ (show (0:ℝ) < n.factorial by positivity)
  --> ⊢ 0 ≤ ↑n.factorial * ∑ d ∈ S, w d * ∑ e ∈ S, me (Hs H) (I d) (I e) * w e
  refine this.trans_eq ?_
  --> ⊢ Qij (Hs H) c 0 1 = ↑n.factorial * ∑ d ∈ S, w d * ∑ e ∈ S, me (Hs H) (I d) (I e) * w e
  trans ∑ d ∈ S, ∑ e ∈ S, w d*w e*∑ k, dt (I d) k*∑ l, dt (I e) l*(Hs H (k 0) (k 1) (l 0) (l 1)*dlt 0 1 k l)
  --> ⊢ Qij (Hs H) c 0 1 = ∑ d ∈ S, ∑ e ∈ S, w d * w e * ∑ k, dt (I d) k * ∑ l, dt (I e) l * (Hs H (k 0) (k 1) (l 0) (l 1) * dlt 0 1 k l)
  · simp only [Qij, c, mul_assoc, sum_mul]; simp only [mul_sum]; simp only [sum_comm (s := (univ : Finset (Fin (n+2) → σ × Bool))) (t := S)]; sc d hd; sc e he; sc k hk; sc l hl; /-> d : ℕ;  hd : d ∈ S;  e : ℕ;  he : e ∈ S;  k : Fin (n + 2) → σ × Bool;  hk : k ∈ univ;  l : Fin (n + 2) → σ × Bool;  hl : l ∈ univ  ⊢ w d * (dt (I d) k * (Hs H (k 0) (k 1) (l 0) (l 1) * (dlt 0 1 k l * (w e * dt (I e) l)))) = w d * (w e * (dt (I d) k * (dt (I e) l * …))) -/ ring
  --> ⊢ ∑ d ∈ S, ∑ e ∈ S, w d * w e * ∑ k, dt (I d) k * ∑ l, dt (I e) l * (Hs H (k 0) (k 1) (l 0) (l 1) * dlt 0 1 k l) = …
  · simp only [mul_sum S]; sc d hd; sc e he; rw [dtm _ y (m d hd) (m e he)]; /-> d : ℕ;  hd : d ∈ S;  e : ℕ;  he : e ∈ S  ⊢ w d * w e * (↑n.factorial * me (Hs H) (I d) (I e)) = ↑n.factorial * (w d * (me (Hs H) (I d) (I e) * w e)) -/ ring
end
def sk (a b : ℕ) := if b < a then b else b+1
lemma skv {n} (a : Fin (n+1)) (b) : sk a (Fin.val b) = (a.succAbove b).val := by unfold sk Fin.succAbove; split_ifs <;> simp_all [Fin.lt_def] <;> omega
lemma ssk {n a} (h : a < n+1) (f : ℕ → ℕ) : ∑ l ∈ range (n+1), f l = f a + ∑ l ∈ range n, f (sk a l) := by
  rw [sum_range, sum_range, Fin.sum_univ_succAbove _ ⟨a,h⟩]; simp only [← skv]
def gsum (n : ℕ) (u : ℕ → ℕ) (f : ℕ → ℕ → ℝ) : ℝ := let m := ∑ l ∈ range (n+2), u l
  if 2 < m then 0 else ∑ a ∈ range (n+2), if u a+1 < m then 0 else ∑ b ∈ range (n+1), if u a+u (sk a b) = m then f a b else 0
lemma gsume (n u f) (h : ∀ l, u l ≤ 1) (z : ∀ a < n+2, ∀ b < n+1, ∀ l < n, u (sk a (sk b l)) ≠ 0 → f a b = 0) : gsum n u f = ∑ a ∈ range (n+2), ∑ b ∈ range (n+1), f a b := by
  have k : ∀ a ∈ range (n+2), ∀ b ∈ range (n+1), u a+u (sk a b) ≠ ∑ l ∈ range (n+2), u l → f a b = 0 := fun a x b y e => by
    --> a : ℕ;  x : a ∈ range (n + 2);  b : ℕ;  y : b ∈ range (n + 1)
    --> e : u a + u (sk a b) ≠ ∑ l ∈ range (n + 2), u l  ⊢ f a b = 0
    rw [mem_range] at x y; rw [ssk x, ssk y] at e
    --> x : a < n + 2;  y : b < n + 1
    --> e : u a + u (sk a b) ≠ u a + (u (sk a b) + ∑ l ∈ range n, u (sk a (sk b l)))
    simp at e; obtain ⟨l, p, q⟩ := e; /-> l : ℕ;  p : l < n;  q : ¬u (sk a (sk b l)) = 0 -/ exact z a x b y l p q
  unfold gsum; dsimp only; split_ifs
  --> h✝ : 2 < ∑ l ∈ range (n + 2), u l  ⊢ 0 = ∑ a ∈ range (n + 2), ∑ b ∈ range (n + 1), f a b
  · exact (sum_eq_zero fun a x => sum_eq_zero fun b y => k a x b y (by linarith [h a, h (sk a b)])).symm
  --> h✝ : ¬2 < ∑ l ∈ range (n + 2), u l
  --> ⊢ (∑ a ∈ range (n + 2), if u a + 1 < ∑ l ∈ range (n + 2), u l then 0 else ∑ b ∈ range (n + 1), if u a + u (sk a b) = ∑ l ∈ range (n + 2), u l then f a b else 0) = …
  sc a x; split_ifs
  --> a : ℕ;  x : a ∈ range (n + 2);  h✝ : u a + 1 < ∑ l ∈ range (n + 2), u l
  --> ⊢ 0 = ∑ b ∈ range (n + 1), f a b
  · exact (sum_eq_zero fun b y => k a x b y (by linarith [h (sk a b)])).symm
  --> a : ℕ;  x : a ∈ range (n + 2);  h✝ : ¬u a + 1 < ∑ l ∈ range (n + 2), u l
  --> ⊢ (∑ b ∈ range (n + 1), …) = ∑ b ∈ range (n + 1), f a b
  sc b y; split_ifs with e; rfl; /-> b : ℕ;  y : b ∈ range (n + 1);  e : ¬u a + u (sk a b) = ∑ l ∈ range (n + 2), u l  ⊢ 0 = f a b -/ exact (k a x b y e).symm
def mef (n : ℕ) (H : ℕ → ℕ → ℕ → ℕ → ℝ) (I J u v : ℕ → ℕ) := gsum n (fun l => u (J l)) fun c d => gsum n (fun l => v (I l)) fun a b =>
  if (∑ l ∈ range n, if I (sk a (sk b l)) = J (sk c (sk d l)) then 0 else 1 : ℕ) = 0 then (if (a+b+c+d)%2 = 0 then H (I a) (I (sk a b)) (J c) (J (sk c d)) else -H (I a) (I (sk a b)) (J c) (J (sk c d))) else 0
lemma mefe {σ} [Fintype σ] [DecidableEq σ] (n) (H) (G : σ → σ → σ → σ → ℝ) (y : σ → ℕ) (yi : Injective y) (g : ∀ p q r s, H (y p) (y q) (y r) (y s) = G p q r s) (I J u v : ℕ → ℕ) (A B : Fin (n+2) → σ) (hA : ∀ a : Fin (n+2), I a = y (A a)) (hB : ∀ a : Fin (n+2), J a = y (B a))
    (u1 : ∀ l, u l ≤ 1) (v1 : ∀ l, v l ≤ 1) (u0 : ∀ l < n+2, u (I l) = 0) (v0 : ∀ l < n+2, v (J l) = 0) : mef n H I J u v = me G A B := by
  have s (a b l) (h : l < n) : sk a (sk b l) < n+2 := by unfold sk; /-> ⊢ (if (if l < b then l else l + 1) < a then if l < b then l else l + 1 else (if l < b then l else l + 1) + 1) < n + 2 -/ split_ifs <;> omega
  unfold mef; simp only [sum_eq_zero_iff, mem_range, ite_eq_left_iff, one_ne_zero, imp_false, not_not]
  --> ⊢ (gsum n (fun l => u (J l)) fun c d => gsum n (fun l => v (I l)) fun a b => if ∀ i < n, I (sk a (sk b i)) = J (sk c (sk d i)) then if (a + b + c + d) % 2 = 0 then H (I a) (I (sk a b)) (J c) (J (sk c d)) else -H (I a) (I (sk a b)) (J c) (J (sk c d)) else 0) = me G A B
  conv_lhs => enter [3, c, d]; rw [gsume _ _ _ (fun _ => v1 _) fun a _ b _ l h e => if_neg fun q => e (by rw [q l h]; /-> c d a : ℕ;  x✝¹ : a < n + 2;  b : ℕ;  x✝ : b < n + 1;  l : ℕ;  h : l < n;  e : v (I (sk a (sk b l))) ≠ 0;  q : ∀ i < n, I (sk a (sk b i)) = J (sk c (sk d i))  ⊢ v (J (sk c (sk d l))) = 0 -/ exact v0 _ (s _ _ _ h))]
  --> ⊢ (gsum n (fun l => u (J l)) fun c d => ∑ a ∈ range (n + 2), ∑ b ∈ range (n + 1), …) = me G A B
  rw [gsume _ _ _ (fun _ => u1 _) fun a _ b _ l h e => sum_eq_zero fun _ _ => sum_eq_zero fun _ _ => if_neg fun q => e (by rw [← q l h]; /-> a : ℕ;  x✝⁵ : a < n + 2;  b : ℕ;  x✝⁴ : b < n + 1;  l : ℕ;  h : l < n;  e : u (J (sk a (sk b l))) ≠ 0;  x✝² : x✝³ ∈ range (n + 2);  x✝ : x✝¹ ∈ range (n + 1);  q : ∀ i < n, I (sk x✝³ (sk x✝¹ i)) = J (sk a (sk b i))  ⊢ u (I (sk x✝³ (sk x✝¹ l))) = 0 -/ exact u0 _ (s _ _ _ h))]
  --> ⊢ (∑ a ∈ range (n + 2), ∑ b ∈ range (n + 1), ∑ x ∈ range (n + 2), ∑ x_1 ∈ range (n + 1), if ∀ i < n, I (sk x (sk x_1 i)) = J (sk a (sk b i)) then if (x + x_1 + a + b) % 2 = 0 then H (I x) (I (sk x x_1)) (J a) (J (sk a b)) else -H (I x) (I (sk x x_1)) (J a) (J (sk a b)) else 0) = me G A B
  simp only [sum_range, me, Nat.forall_lt_iff_fin, skv, hA, hB, g, yi.eq_iff]
  rw [← Fintype.sum_prod_type', sum_comm]; sc a ha; rw [sum_comm]; sc b hb; rw [Fintype.sum_prod_type]; sc c hc; sc d hd
  --> a : Fin (n + 2);  ha : a ∈ univ;  b : Fin (n + 1);  hb : b ∈ univ;  c : Fin (n + 2);  hc : c ∈ univ
  --> d : Fin (n + 1);  hd : d ∈ univ  ⊢ (long)
  simp only [neg_one_pow_eq_ite, Nat.even_iff, ite_mul, neg_mul, one_mul]
lemma fsum {α} [AddCommMonoid α] {n} (f : ℕ → α) : ∑ i : Fin n, f i = ∑ i ∈ range n, f i := (sum_range f).symm
lemma ciN (n up M D : ℕ) (M0 : 0 < M) (H : ℕ → ℕ → ℕ → ℕ → ℝ) (w : ℕ → ℝ) (I u : ℕ → ℕ → ℕ) (u1 : ∀ d l, u d l ≤ 1)
    (a : ∀ d < D, ∀ a < n+2, u d (I d a) = 0 ∧ I d a/M = (if a < up then 0 else 1) ∧ ∀ b < a, I d b < I d a)
    (h : ∀ c : (Fin (n+2) → Fin M) → ℝ, (∀ i j : Fin (n+2), i ≠ j → (i.val < up ↔ j.val < up) → ∀ k, c (k ∘ Equiv.swap i j) = -c k) → 0 ≤ Qs (fun p q r s : Fin M => H p q r s) c) :
    0 ≤ ∑ d ∈ range D, w d*∑ e ∈ range D, mef n (fun p q r s => if p/M = r/M ∧ q/M = s/M then H (p%M) (q%M) (r%M) (s%M) else 0) (I d) (I e) (u d) (u e)*w e := by
  let y (p : Fin M × Bool) : ℕ := p.1+M*if p.2 then 0 else 1
  let A (d) (a : Fin (n+2)) : Fin M × Bool := (⟨I d a%M, Nat.mod_lt _ M0⟩, decide (a.val < up))
  have e (d) (m : d ∈ range D) (b : Fin (n+2)) : I d b = y (A d b) := by
    simp only [y, A, decide_eq_true_eq, ← (a d (mem_range.1 m) b b.2).2.1, Nat.mod_add_div]
  have y1 (p) : y p%M = p.1 := by simp only [y, Nat.add_mul_mod_self_left, Nat.mod_eq_of_lt p.1.2]
  have y2 (p q) : y p/M = y q/M ↔ p.2 = q.2 := by
    simp only [y, Nat.add_mul_div_left _ _ M0, Nat.div_eq_of_lt (Fin.is_lt _)]; /-> ⊢ ((0 + if p.2 = true then 0 else 1) = 0 + if q.2 = true then 0 else 1) ↔ p.2 = q.2 -/ cases p.2 <;> cases q.2 <;> simp
  refine (ciU up _ h (range D) w A y (fun d m i j l => by simp only [comp_apply, ← e d m]; exact (a d (mem_range.1 m) j j.2).2.2 i l) (fun _ _ _ => rfl)).trans_eq ?_
  --> ⊢ ∑ d ∈ range D, w d * ∑ e ∈ range D, me (Hs fun p q r s => H ↑p ↑q ↑r ↑s) (A d) (A e) * w e = …
  sc d x; congr 1; sc f z; congr 1; symm
  --> d : ℕ;  x : d ∈ range D;  f : ℕ;  z : f ∈ range D
  --> ⊢ mef n … (I d) (I f) (u d) (u f) = me (Hs fun p q r s => H ↑p ↑q ↑r ↑s) (A d) (A f)
  exact mefe n _ _ y (fun p q h => Prod.ext (Fin.ext (by rw [← y1, h, y1])) ((y2 _ _).1 (by rw [h]))) (by intros; simp only [y1, y2, Hs]) _ _ _ _ _ _ (e d x) (e f z) (u1 _) (u1 _) (fun l h => (a d (mem_range.1 x) l h).1) (fun l h => (a f (mem_range.1 z) l h).1)

end
section
def am (m : ℕ) := (m-12)+(12-m)
def Pm (m k : ℕ) (a : ℝ) (j : ℕ) (b z : ℝ) := sp a b z (m-12+k) (12-m+k) j
def cB : SS →ₗ[ℝ] SS →ₗ[ℝ] ℂ := LinearMap.mk₂ ℝ cp
   (fun u v w => by simp [cp, add_mul, integral_add ((scd _).cj.mul (scd _)).int ((scd _).cj.mul (scd _)).int])
   (fun u v w => by simp [cp, mul_assoc, integral_const_mul])
   (fun u v w => by simp [cp, mul_add, integral_add ((scd _).cj.mul (scd _)).int ((scd _).cj.mul (scd _)).int])
   (fun u v w => by simp [cp, mul_left_comm _ (u:ℂ), integral_const_mul])
lemma cBa (f g) : cp f g = cB f g := rfl
lemma cpP {a b c d : ℝ} (h : 0 < a ∧ 0 < b) (i : 0 < c ∧ 0 < d) (m n k l j r z y) : cp (Pm m k a j b z) (Pm n l c r d y) = ((if m = n then ov (am m+k+l) (a+c) b z j d y r else 0:ℝ):ℂ) := by
  simp only [cp, Pm, spa h, spa i, cjpr, ipp ⟨add_pos h.1 i.1, add_pos h.2 i.2⟩]
  --> ⊢ ↑(if 12 - m + k + (n - 12 + l) = m - 12 + k + (12 - n + l) then ov (12 - m + k + (n - 12 + l)) (a + c) b z j d y r else 0) = …
  congr 1; /-> ⊢ … = if m = n then … else 0 -/ exact if_ctx_congr (by omega) (fun _ => by congr 1; unfold am; omega) fun _ => rfl
lemma cpW {a b c d : ℝ} (h : 0 < a ∧ 0 < b) (i : 0 < c ∧ 0 < d) (K : GS) (w m n z y) : cp (Pm m 0 a 0 b z) (K.M w (Pm n 0 c 0 d y)) = ((if m = n then wv K w (am m) (a+c) b z d y else 0:ℝ):ℂ) := by
  simp only [cp, GS.Ma, Pm, spa h, spa i, cjpr, ipw ⟨add_pos h.1 i.1, add_pos h.2 i.2⟩]
  --> ⊢ ↑(if 12 - m + 0 + (n - 12 + 0) = m - 12 + 0 + (12 - n + 0) then wv K w (12 - m + 0 + (n - 12 + 0)) (a + c) b z d y else 0) = …
  congr 1; /-> ⊢ … = if m = n then wv K w (am m) (a + c) b z d y else 0 -/ exact if_ctx_congr (by omega) (fun _ => by congr 1; unfold am; omega) fun _ => rfl
def tc (t c : ℝ) (m : ℕ) (a b : ℝ) (x : ℕ) : ℝ := if x = 0 then c+t*(4*a*((m:ℝ)+1)+2*b) else if x = 1 then -(4*t*a*a) else -(4*t*b*b)
def TO (t c : ℝ) : SS →ₗ[ℝ] SS := t • LR + c • LinearMap.id
lemma TOs (t c f g) : ip f (TO t c g) = ip g (TO t c f) := by unfold TO; bil; /-> ⊢ t * (ip f) (LR g) + c * (ip f) g = t * (ip g) (LR f) + c * (ip g) f -/ rw [LRs, ips f g]
lemma TOP {a b : ℝ} (h : 0 < a ∧ 0 < b) (t c m z) : TO t c (Pm m 0 a 0 b z) = ∑ x ∈ range 3, tc t c (am m) a b x • Pm m (x%2) a (x/2*2) b z := by
  unfold TO; bil; simp only [LRa, Pm, Lsp h]
  rcases le_total m 12 with l|l <;> simp [sum_range_succ, tc, am, Nat.sub_eq_zero_of_le l] <;> module
lemma cps {c : Prop} [Decidable c] {s t : Finset ℕ} {a b : ℕ → ℝ} {u v : ℕ → SS} {X : ℕ → ℕ → ℝ} (h : ∀ i j, cp (u i) (v j) = ((if c then X i j else 0:ℝ):ℂ)) :
    cp (∑ i ∈ s, a i • u i) (∑ j ∈ t, b j • v j) = ((if c then ∑ i ∈ s, ∑ j ∈ t, a i*X i j*b j else 0:ℝ):ℂ) := by
  rw [cBa]; bil; simp only [← cBa, h, smul_sum]; rw [sum_comm]; split_ifs <;> simp; sc i hi; sc j hj; /-> h✝ : c;  i : ℕ;  hi : i ∈ s;  j : ℕ;  hj : j ∈ t  ⊢ ↑(b j) * (↑(a i) * ↑(X i j)) = ↑(a i) * ↑(X i j) * ↑(b j) -/ ring
lemma cpr {c : Prop} [Decidable c] {t : Finset ℕ} {b : ℕ → ℝ} {u} {v : ℕ → SS} {X : ℕ → ℝ} (h : ∀ j, cp u (v j) = ((if c then X j else 0:ℝ):ℂ)) :
    cp u (∑ j ∈ t, b j • v j) = ((if c then ∑ j ∈ t, b j*X j else 0:ℝ):ℂ) := by
  rw [cBa]; bil; simp only [← cBa, h]; /-> ⊢ ∑ x ∈ t, b x • ↑(if c then X x else 0) = ↑(if c then ∑ j ∈ t, b j * X j else 0) -/ split_ifs <;> simp
lemma ipo {f g} {x : ℝ} (h : cp f g = x) : ip f g = x := by rw [ipc, h]; /-> ⊢ (↑x).re = x -/ rfl
lemma cpl (c : ℂ) (f g : SS) : cp (c • f) g = conj c*cp f g := by simp [cp, mul_assoc, integral_const_mul]
lemma cpm (c : ℂ) (f g : SS) : cp f (c • g) = c*cp f g := by simp [cp, mul_left_comm _ c, integral_const_mul]
abbrev Bk := Fin 25 × Bool
def qf (n k : ℕ) (X : ℕ → ℕ → ℝ) (x y : ℕ → ℝ) := ∑ i ∈ range n, ∑ j ∈ range k, x i*X i j*y j
def lc (n : ℕ → ℕ) (φ : ℕ → ℕ → SS) (x : Bk → ℕ → ℝ) : SS := ∑ β : Bk, ∑ i ∈ range (n (am β.1)), x β i • ph β.2 • φ β.1 i
def Gm (φ χ : ℕ → ℕ → SS) (X : ℕ → ℕ → ℕ → ℝ) := ∀ m n i j, cp (φ m i) (χ n j) = ((if m = n then X (am m) i j else 0:ℝ):ℂ)
lemma lci (n φ x f) : ip (lc n φ x) f = ∑ β : Bk, ∑ i ∈ range (n (am β.1)), x β i * ip (ph β.2 • φ β.1 i) f := by unfold lc; /-> ⊢ (ip (∑ β, ∑ i ∈ range (n (am ↑β.1)), x β i • ph β.2 • φ (↑β.1) i)) f = … -/ bil
lemma Gm.r {φ χ X} (h : Gm φ χ X) (n y) (β : Bk) (i) : ip (ph β.2 • φ β.1 i) (lc n χ y) = ∑ j ∈ range (n (am β.1)), X (am β.1) i j*y β j := by
  have e (γ : Bk) (j) : ip (ph β.2 • φ β.1 i) (ph γ.2 • χ γ.1 j) = if β = γ then X (am β.1) i j else 0 := by
    rw [ipc, cpl, cpm, h]; /-> ⊢ ((starRingEnd ℂ) (ph β.2) * (ph γ.2 * ↑(if ↑β.1 = ↑γ.1 then X (am ↑β.1) i j else 0))).re = … -/ obtain ⟨m, _|_⟩ := β <;> obtain ⟨n, _|_⟩ := γ <;> simp [ph, Fin.val_inj]
  unfold lc; bil; /-> ⊢ ∑ x, ∑ x_1 ∈ range (n (am ↑x.1)), y x x_1 * (ip (ph β.2 • φ (↑β.1) i)) (ph x.2 • χ (↑x.1) x_1) = … -/ simp [e, mul_comm]
lemma Gm.q {φ χ X} (h : Gm φ χ X) (n k x y) : ip (lc n φ x) (lc k χ y) = ∑ β : Bk, qf (n (am β.1)) (k (am β.1)) (X (am β.1)) (x β) (y β) := by
  simp only [lci, h.r, qf, mul_sum, mul_assoc]
lemma Gm.e {φ χ X} (h : Gm φ χ X) (m i j) : X (am m) i j = ip (φ m i) (χ m j) := by rw [ipo (h _ _ _ _), if_pos rfl]
def CL (A : SS →ₗ[ℝ] SS) := ∀ (c : ℂ) f, A (c • f) = c • A f
lemma CL.l {A} (h : CL A) (n φ x) : A (lc n φ x) = lc n (fun m i => A (φ m i)) x := by unfold lc; bil; /-> ⊢ ∑ x_1, ∑ x_2 ∈ range (n (am ↑x_1.1)), x x_1 x_2 • A (ph x_1.2 • φ (↑x_1.1) x_2) = ∑ x_1, ∑ x_2 ∈ range (n (am ↑x_1.1)), x x_1 x_2 • ph x_1.2 • A (φ (↑x_1.1) x_2) -/ simp only [h _ _]
lemma GS.cl (K : GS) (z) : CL (K.M z) := fun c f => by ext x; simp [GS.Ma]; /-> x : Space  ⊢ ↑(K.f (‖x - zp z‖ ^ 2)) * (c * f x) = c * (↑(K.f (‖x - zp z‖ ^ 2)) * f x) -/ ring
lemma TOc (t c) : CL (TO t c) := fun d f => by ext x; simp [TO, LRa]; /-> x : Space  ⊢ ↑t * (d * (Lap f) x) + ↑c * (d * f x) = d * (↑t * (Lap f) x) + d * (↑c * f x) -/ ring
lemma qtri (n) (X : ℕ → ℕ → ℝ) (s : ∀ i j, X i j = X j i) (x : ℕ → ℝ) : qf n n X x x = ∑ i ∈ range n, x i*∑ j ∈ range (i+1), (if j < i then 2*X i j else X i j)*x j := by
  unfold qf
  --> ⊢ ∑ i ∈ range n, ∑ j ∈ range n, x i * X i j * x j = …
  induction n with
  --> ⊢ ∑ i ∈ range 0, ∑ j ∈ range 0, x i * X i j * x j = ∑ i ∈ range 0, …
  | zero => simp
  | succ n ih =>
    --> ih : ∑ i ∈ range n, ∑ j ∈ range n, x i * X i j * x j = ∑ i ∈ range n, x i * ∑ j ∈ range (i + 1), (if j < i then 2 * X i j else X i j) * x j
    --> ⊢ ∑ i ∈ range (n + 1), ∑ j ∈ range (n + 1), x i * X i j * x j = ∑ i ∈ range (n + 1), …
    conv_rhs => rw [sum_range_succ, ← ih]
    --> ⊢ … = ∑ i ∈ range n, ∑ j ∈ range n, x i * X i j * x j + x n * ∑ j ∈ range (n + 1), (if j < n then 2 * X n j else X n j) * x j
    simp only [sum_range_succ, sum_add_distrib, lt_irrefl, if_false, mul_add, mul_sum, add_assoc, mul_assoc]; congr 1
    --> ⊢ ∑ x_1 ∈ range n, x n * (X n x_1 * x x_1) + (∑ x_1 ∈ range n, x x_1 * (X x_1 n * x n) + x n * (X n n * x n)) = ∑ i ∈ range n, x n * ((if i < n then 2 * X n i else X n i) * x i) + x n * (X n n * x n)
    rw [← add_assoc, ← sum_add_distrib]; congr 1; sc i h; rw [if_pos (mem_range.1 h), s i n]; /-> i : ℕ;  h : i ∈ range n  ⊢ x n * (X n i * x i) + x i * (X n i * x n) = x n * (2 * X n i * x i) -/ ring
def mv (n : ℕ) (X : ℕ → ℕ → ℝ) (y : ℕ → ℝ) (i : ℕ) := ∑ c ∈ range n, X c i*y c
lemma qmv (n k) (X Y : ℕ → ℕ → ℝ) (y) : qf n n (fun c d => ∑ i ∈ range k, X c i*Y d i) y y = ∑ i ∈ range k, mv n X y i*mv n Y y i := by
  simp only [qf, mv, sum_mul_sum]; simp only [mul_sum, sum_mul]; symm; rw [sum_comm]; sc c hc; rw [sum_comm]; sc d hd; sc i hi; /-> c : ℕ;  hc : c ∈ range n;  d : ℕ;  hd : d ∈ range n;  i : ℕ;  hi : i ∈ range k  ⊢ X c i * y c * (Y d i * y d) = y c * (X c i * Y d i) * y d -/ ring
lemma qcg {n k X Y} (h : ∀ i < n, ∀ j < k, X i j = Y i j) (x y) : qf n k X x y = qf n k Y x y := by
  sc i a; sc j b; rw [h i (mem_range.1 a) j (mem_range.1 b)]
lemma qad (n k X Y x y) : qf n k (fun i j => (X i j:ℝ)+Y i j) x y = qf n k X x y+qf n k Y x y := by simp [qf, mul_add, add_mul, sum_add_distrib]
lemma mvs (n k) (X : ℕ → ℕ → ℝ) (a y : ℕ → ℝ) : ∑ j ∈ range k, a j*mv n X y j = ∑ c ∈ range n, (∑ j ∈ range k, a j*X c j)*y c := by
  simp only [mv, mul_sum, sum_mul, mul_assoc]; /-> ⊢ ∑ j ∈ range k, ∑ i ∈ range n, a j * (X i j * y i) = ∑ x ∈ range n, ∑ x_1 ∈ range k, a x_1 * (X x x_1 * y x) -/ exact sum_comm
lemma st2 (T : SS →ₗ[ℝ] SS) (ts : ∀ f g, ip f (T g) = ip g (T f)) {Ra Rb Ua Ub} (ha : RInv Ra Ua) (hb : RInv Rb Ub) (z w) {η δ : ℝ} (p : 0 < η) (q : 0 < δ) (ψ u a b f : SS) (B : ℝ)
    (h : δ*ip (ψ-u) (ψ-u) + (1+η)*(ip (ψ-u) (Ua.M z (ψ-u)) + ip (ψ-u) (Ub.M w (ψ-u))) ≤ ip (ψ-u) (T (ψ-u)) + B) :
    ip u (T u) - (1+1/η)*(ip u (Ua.M z u)+ip u (Ub.M w u)) - (ip a (Ra.M z a)+ip b (Rb.M w b) - ip a u - ip b u - ip u a - ip u b)/η - ip (T u-a-b-f) (T u-a-b-f)/δ + 2*ip f (ψ-u) - B ≤ ip ψ (T ψ) - ip ψ (Ua.M z ψ) - ip ψ (Ub.M w ψ) := by
  obtain ⟨e, rfl⟩ : ∃ e, ψ = e+u := ⟨ψ-u, by abel⟩
  --> ⊢ … + 2 * (ip f) (e + u - u) - B ≤ (ip (e + u)) (T (e + u)) - (ip (e + u)) ((Ua.M z) (e + u)) - (ip (e + u)) ((Ub.M w) (e + u))
  rw [add_sub_cancel_right] at h ⊢
  --> h : δ * (ip e) e + (1 + η) * ((ip e) ((Ua.M z) e) + (ip e) ((Ub.M w) e)) ≤ (ip e) (T e) + B
  --> ⊢ … + 2 * (ip f) e - B ≤ …
  have c (r) : 0 ≤ δ*ip e e+2*ip r e+ip r r/δ := by
    have := ip0 (δ•e+r); bil at this; rw [ips e r] at this; field_simp; /-> this : 0 ≤ δ * (δ * (ip e) e + (ip r) e) + (δ * (ip r) e + (ip r) r)  ⊢ 0 * δ ≤ δ * (δ * (ip e) e + 2 * (ip r) e) + (ip r) r -/ linarith
  have c := c (T u-a-b-f)
  --> c : 0 ≤ δ * (ip e) e + 2 * (ip (T u - a - b - f)) e + (ip (T u - a - b - f)) (T u - a - b - f) / δ
  generalize ip (T u-a-b-f) (T u-a-b-f) = R at *
  --> R : ℝ;  c : 0 ≤ δ * (ip e) e + 2 * (ip (T u - a - b - f)) e + R / δ
  --> ⊢ … - R / δ + 2 * (ip f) e - B ≤ …
  have x := baz1 ha z p a u e; have y := baz1 hb w p b u e
  --> x : 0 ≤ η * (ip e) ((Ua.M z) e) + 2 * (ip a) e - 2 * (ip u) ((Ua.M z) e) + ((ip a) ((Ra.M z) a) - 2 * (ip a) u + (ip u) ((Ua.M z) u)) / η
  --> y : 0 ≤ η * (ip e) ((Ub.M w) e) + 2 * (ip b) e - 2 * (ip u) ((Ub.M w) e) + ((ip b) ((Rb.M w) b) - 2 * (ip b) u + (ip u) ((Ub.M w) u)) / η
  bil at c ⊢; rw [ts u e, ips e (T u), Ua.Ms z e u, Ub.Ms w e u, ips u a, ips u b]
  --> c : 0 ≤ δ * (ip e) e + 2 * ((ip (T u)) e - (ip a) e - (ip b) e - (ip f) e) + R / δ
  --> ⊢ … - (… - (ip a) u - (ip b) u) / η - R / δ + 2 * (ip f) e - B ≤ (ip e) (T e) + (ip (T u)) e + ((ip (T u)) e + (ip u) (T u)) - ((ip e) ((Ua.M z) e) + (ip u) ((Ua.M z) e) + ((ip u) ((Ua.M z) e) + (ip u) ((Ua.M z) u))) - ((ip e) ((Ub.M w) e) + (ip u) ((Ub.M w) e) + ((ip u) ((Ub.M w) e) + (ip u) ((Ub.M w) u)))
  linear_combination h+c+x+y
lemma gsch (n) (e g : ℕ → SS) (h : ∀ i < n, g i = e i - ∑ j ∈ range i, (ip (g j) (e i)/ip (g j) (e j)) • g j) (p : ∀ i < n, 0 < ip (g i) (e i)) : ∀ i < n, ∀ j < n, ip (g j) (g i) = if j = i then ip (g i) (e i) else 0 := by
  have A (i) : i < n → ∀ j ≤ i, ip (g j) (g i) = if j = i then ip (g i) (e i) else 0 := by
    induction i using Nat.strong_induction_on with | _ i ih => ?_
    --> ih : ∀ m < i, m < n → ∀ j ≤ m, (ip (g j)) (g m) = if j = m then (ip (g m)) (e m) else 0
    intro l
    --> l : i < n
    have z (j) (b : j < i) : ip (g j) (g i) = 0 := by
      rw [h i l]; bil; rw [sum_eq_single_of_mem j (mem_range.2 b), ih j b (by omega) j le_rfl, if_pos rfl, div_mul_cancel₀ _ (p j (by omega)).ne', sub_self]
      --> ⊢ ∀ b ∈ range i, b ≠ j → (ip (g b)) (e i) / (ip (g b)) (e b) * (ip (g j)) (g b) = 0
      intro k m d; rw [mem_range] at m; apply mul_eq_zero_of_right
      --> k : ℕ;  m : k < i;  d : k ≠ j  ⊢ (ip (g j)) (g k) = 0
      rcases le_total j k with o|o
      --> o : j ≤ k
      · rw [ih k m (by omega) j o, if_neg d.symm]
      --> o : k ≤ j
      · rw [ips, ih j b (by omega) k o, if_neg d]
    intro j b; split_ifs with q; swap; /-> j : ℕ;  b : j ≤ i;  q : ¬j = i  ⊢ (ip (g j)) (g i) = 0 -/ exact z j (by omega)
    --> j : ℕ;  b : j ≤ i;  q : j = i  ⊢ (ip (g j)) (g i) = (ip (g i)) (e i)
    rw [h i l]; bil; rw [sum_eq_zero fun k m => by rw [q, ips (g i) (g k), z k (mem_range.1 m), mul_zero], sub_zero, q]
    --> ⊢ (ip (g i)) (e i) = (ip (e i)) (e i) - ∑ x ∈ range i, (ip (g x)) (e i) / (ip (g x)) (e x) * (ip (g x)) (e i)
    rw [h i l]; /-> ⊢ (ip (e i - ∑ j ∈ range i, ((ip (g j)) (e i) / (ip (g j)) (e j)) • g j)) (e i) = … -/ bil
  intro i a j b; rcases le_or_gt j i with o|o; /-> i : ℕ;  a : i < n;  j : ℕ;  b : j < n;  o : j ≤ i -/ exact A i a j o
  --> i : ℕ;  a : i < n;  j : ℕ;  b : j < n;  o : i < j
  rw [ips, A j b i o.le, if_neg o.ne, if_neg o.ne']
lemma V2s (K p q r s) : V2 K p q r s = V2 K q p s r := I2s _ _ _
lemma V2c (K p q r s) : V2 K p q r s = conj (V2 K r s p q) := by unfold V2 I2; rw [← integral_conj]; ic x; simp only [map_mul, Complex.conj_conj, Complex.conj_ofReal]; /-> x : Space × Space  ⊢ ↑(K.f (‖x.1 - x.2‖ ^ 2)) * ((starRingEnd ℂ) (p x.1) * r x.1 * ((starRingEnd ℂ) (q x.2) * s x.2)) = ↑(K.f (‖x.1 - x.2‖ ^ 2)) * (r x.1 * (starRingEnd ℂ) (p x.1) * (s x.2 * (starRingEnd ℂ) (q x.2))) -/ ring
lemma V21 (K q r s) (S : Finset ℕ) (c : ℕ → ℝ) (u : ℕ → SS) : V2 K (∑ i ∈ S, c i • u i) q r s = ∑ i ∈ S, c i*V2 K (u i) q r s := by
  simp only [V2, I2, ← integral_const_mul]
  --> ⊢ ∫ (x : Space × Space), ↑(K.f (‖x.1 - x.2‖ ^ 2)) * ((starRingEnd ℂ) ((∑ i ∈ S, c i • u i) x.1) * r x.1 * ((starRingEnd ℂ) (q x.2) * s x.2)) ∂volume.prod volume = ∑ i ∈ S, ∫ (a : Space × Space), ↑(c i) * (↑(K.f (‖a.1 - a.2‖ ^ 2)) * ((starRingEnd ℂ) ((u i) a.1) * r a.1 * ((starRingEnd ℂ) (q a.2) * s a.2))) ∂volume.prod volume
  rw [← integral_finset_sum _ fun i _ => (I2i K ((scd _).cj.mul (scd _)) ((scd _).cj.mul (scd _))).const_mul _]
  --> ⊢ … = ∫ (a : Space × Space), ∑ i ∈ S, … ∂volume.prod volume
  ic x; simp [sum_mul, mul_sum]; sc i hi; /-> x : Space × Space;  i : ℕ;  hi : i ∈ S  ⊢ ↑(K.f (‖x.1 - x.2‖ ^ 2)) * (↑(c i) * (starRingEnd ℂ) ((u i) x.1) * r x.1 * ((starRingEnd ℂ) (q x.2) * s x.2)) = ↑(c i) * (↑(K.f (‖x.1 - x.2‖ ^ 2)) * ((starRingEnd ℂ) ((u i) x.1) * r x.1 * ((starRingEnd ℂ) (q x.2) * s x.2))) -/ ring
lemma V22 (K p r s) (S : Finset ℕ) (c : ℕ → ℝ) (u : ℕ → SS) : V2 K p (∑ i ∈ S, c i • u i) r s = ∑ i ∈ S, c i*V2 K p (u i) r s := by simp only [V2s K p, V21]
lemma V23 (K p q s) (S : Finset ℕ) (c : ℕ → ℝ) (u : ℕ → SS) : V2 K p q (∑ i ∈ S, c i • u i) s = ∑ i ∈ S, c i*V2 K p q (u i) s := by simp [V2c K p, V21]
lemma V24 (K p q r) (S : Finset ℕ) (c : ℕ → ℝ) (u : ℕ → SS) : V2 K p q r (∑ i ∈ S, c i • u i) = ∑ i ∈ S, c i*V2 K p q r (u i) := by simp [V2c K p, V22]
def PSD (n) (X) := ∀ x, 0 ≤ qf n n X x x
lemma fext {n} (x : Fin n → ℝ) : ∃ y : ℕ → ℝ, ∀ i, x i = y i := ⟨fun i => if h : i < n then x ⟨i,h⟩ else 0, by simp⟩
lemma PSD.fin {n X} (h : PSD n X) : Psd fun i j : Fin n => X i j := fun x => by
  --> ⊢ 0 ≤ ∑ a, ∑ b, x a * (fun i j => X ↑i ↑j) a b * x b
  obtain ⟨y, e⟩ := fext x; /-> y : ℕ → ℝ;  e : ∀ (i : Fin n), x i = y ↑i -/ simpa only [e, qf, sum_range] using h y
def fam (kn : ℕ → ℕ) (ky : ℕ → ℕ → ℕ) (v : ℕ → ℕ → ℕ → ℝ) (k : Σ L : Fin 49, Fin (kn L)) (p q : ℕ) := if ky p q = k.1 then v p q k.2 else 0
lemma fams (kn ky v p q) (h : ky p q < 49) (f : ℕ → ℕ → ℝ) : ∑ k, fam kn ky v k p q*f k.1 k.2 = ∑ k ∈ range (kn (ky p q)), v p q k*f (ky p q) k := by
  rw [Fintype.sum_sigma, sum_eq_single ⟨_,h⟩]
  --> ⊢ ∑ y, fam kn ky v ⟨⟨ky p q, h⟩, y⟩ p q * f ↑⟨⟨ky p q, h⟩, y⟩.fst ↑⟨⟨ky p q, h⟩, y⟩.snd = …
  · simp [fam, sum_range]
  --> ⊢ ∀ b ∈ univ, b ≠ ⟨ky p q, h⟩ → ∑ y, fam kn ky v ⟨b, y⟩ p q * f ↑⟨b, y⟩.fst ↑⟨b, y⟩.snd = 0
  · intro L _ d; /-> L : Fin 49;  a✝ : L ∈ univ;  d : L ≠ ⟨ky p q, h⟩  ⊢ ∑ y, fam kn ky v ⟨L, y⟩ p q * f ↑⟨L, y⟩.fst ↑⟨L, y⟩.snd = 0 -/ simp [fam, show ky p q ≠ L from fun e => d (Fin.ext e.symm)]
  --> ⊢ ⟨ky p q, h⟩ ∉ univ → ∑ y, fam kn ky v ⟨⟨ky p q, h⟩, y⟩ p q * f ↑⟨⟨ky p q, h⟩, y⟩.fst ↑⟨⟨ky p q, h⟩, y⟩.snd = 0
  · simp
lemma ngram (n) (a b o : ℝ) (x y : ℕ → ℕ) : ∑ k ∈ range n, a*(x k-o)*(b*(y k-o)) = a*b*(((∑ k ∈ range n, x k*y k:ℕ):ℝ) - o*((∑ k ∈ range n, x k+∑ k ∈ range n, y k:ℕ):ℝ) + o*o*n) := by
  induction n with
  --> ⊢ ∑ k ∈ range 0, … = a * b * (↑(∑ k ∈ range 0, x k * y k) - o * ↑(∑ k ∈ range 0, x k + ∑ k ∈ range 0, y k) + o * o * ↑0)
  | zero => simp
  --> ih : ∑ k ∈ range n, a * (↑(x k) - o) * (b * (↑(y k) - o)) = a * b * (↑(∑ k ∈ range n, x k * y k) - o * ↑(∑ k ∈ range n, x k + ∑ k ∈ range n, y k) + o * o * ↑n)
  --> ⊢ ∑ k ∈ range (n + 1), … = a * b * (↑(∑ k ∈ range (n + 1), x k * y k) - o * ↑(∑ k ∈ range (n + 1), x k + ∑ k ∈ range (n + 1), y k) + o * o * ↑(n + 1))
  | succ n ih => simp only [sum_range_succ, ih]; push_cast; /-> ⊢ a * b * (∑ x_1 ∈ range n, ↑(x x_1) * ↑(y x_1) - o * (∑ x_1 ∈ range n, ↑(x x_1) + ∑ x ∈ range n, ↑(y x)) + o * o * ↑n) + a * (↑(x n) - o) * (b * (↑(y n) - o)) = a * b * (∑ x_1 ∈ range n, ↑(x x_1) * ↑(y x_1) + ↑(x n) * ↑(y n) - o * (∑ x_1 ∈ range n, ↑(x x_1) + ↑(x n) + (∑ x ∈ range n, ↑(y x) + ↑(y n))) + o * o * (↑n + 1)) -/ ring
lemma fin2 {a b : ℝ} {N up} (h : Bel N up a) (g : ¬Bel N up b) : a ≤ (molecule N up nuclei).groundEnergy ∧ (molecule N up nuclei).groundEnergy < b := by
  simp only [Bel, not_forall, not_le] at g; obtain ⟨φ, s, l⟩ := g
  --> φ : (Fin N → Space) → ℝ;  s : (molecule N up nuclei).IsState φ
  --> l : (molecule N up nuclei).energy φ < b
  exact ⟨le_csInf ⟨_, φ, s, rfl⟩ (Set.forall_mem_image.2 h), csInf_lt_of_lt ⟨a, Set.forall_mem_image.2 h⟩ ⟨φ, s, rfl⟩ l⟩

end
open Numerics
lemma U1_Fup (F : Facts) : (((0 : ℝ) ≤ (Numerics.«U1_ep»)) ∧ (((Numerics.«c_gr» (1 : ℕ)) ≤ ((Numerics.«U1_ep») ^ (2 : ℕ))) ∧ ((∀ «t» : ℕ, «t» < Numerics.«U1_Kpn» → ((0 : ℝ) ≤ (Numerics.«U1_Kpc» «t»))) ∧ ((((1 : ℝ) / (Real.sqrt (Numerics.«c_gr» (94000 : ℕ)))) ≤ Numerics.«U1_Kptl») ∧ (∀ «i» : ℕ, «i» < (93999 : ℕ) → (∀ «k» : ℕ, «k» < (2 : ℕ) → (((1 : ℝ) / (Real.sqrt (Numerics.«c_gr» ((«i» + (1 : ℕ)) + «k»)))) ≤ ((Numerics.«U1_Kplo» (Numerics.«c_gr» («i» + (1 : ℕ))) (Numerics.«c_gr» ((«i» + (1 : ℕ)) + «k»))) + ((Numerics.«U1_ep») / (Numerics.«c_gr» ((«i» + (1 : ℕ)) + (1 : ℕ)))))))))))) := F.1
lemma U1_Fdw (F : Facts) : ((∀ «t» : ℕ, «t» < Numerics.«U1_Kmn» → (((0 : ℝ) ≤ (Numerics.«U1_Kmc» «t»)) ∧ ((1 : ℝ) ≤ ((Numerics.«U1_Kmg» «t») * (Numerics.«c_gr» (94000 : ℕ)))))) ∧ ((((Numerics.«U1_Kmf» (Numerics.«c_gr» (94000 : ℕ))) * (Real.sqrt (Numerics.«c_gr» (94000 : ℕ)))) ≤ (1 : ℝ)) ∧ (∀ «i» : ℕ, «i» < (94000 : ℕ) → ((((Numerics.«U1_Kmf» (Numerics.«c_gr» «i»)) * (Real.sqrt (Numerics.«c_gr» («i» + (1 : ℕ))))) ≤ ((1.5 : ℝ) - (((Numerics.«c_gr» «i») / (Numerics.«c_gr» («i» + (1 : ℕ)))) / (2 : ℝ)))) ∧ (((Numerics.«U1_Kmf» (Numerics.«c_gr» («i» + (1 : ℕ)))) * (Real.sqrt (Numerics.«c_gr» («i» + (1 : ℕ))))) ≤ (1 : ℝ)))))) := F.2.1
lemma U1_Fm0 (F : Facts) : ((0 : ℕ) < Numerics.«U1_M») := F.2.2.1

-- Left out here: 7 repetitive declarations (U1_Fe1, U1_Fe2, U1_Fe3, …, U1_Fdt).
lemma U1_Fen (F : Facts) : (((Numerics.«U1_en»)) < (0 : ℝ)) := F.2.2.2.2.2.2.2.2.2.2.1
lemma U4_Fup (F : Facts) : (((0 : ℝ) ≤ (Numerics.«U4_ep»)) ∧ (((Numerics.«c_gr» (1 : ℕ)) ≤ ((Numerics.«U4_ep») ^ (2 : ℕ))) ∧ ((∀ «t» : ℕ, «t» < Numerics.«U4_Kpn» → ((0 : ℝ) ≤ (Numerics.«U4_Kpc» «t»))) ∧ ((((1 : ℝ) / (Real.sqrt (Numerics.«c_gr» (94000 : ℕ)))) ≤ Numerics.«U4_Kptl») ∧ (∀ «i» : ℕ, «i» < (93999 : ℕ) → (∀ «k» : ℕ, «k» < (2 : ℕ) → (((1 : ℝ) / (Real.sqrt (Numerics.«c_gr» ((«i» + (1 : ℕ)) + «k»)))) ≤ ((Numerics.«U4_Kplo» (Numerics.«c_gr» («i» + (1 : ℕ))) (Numerics.«c_gr» ((«i» + (1 : ℕ)) + «k»))) + ((Numerics.«U4_ep») / (Numerics.«c_gr» ((«i» + (1 : ℕ)) + (1 : ℕ)))))))))))) := F.2.2.2.2.2.2.2.2.2.2.2.1
lemma U4_Fdw (F : Facts) : ((∀ «t» : ℕ, «t» < Numerics.«U4_Kmn» → (((0 : ℝ) ≤ (Numerics.«U4_Kmc» «t»)) ∧ ((1 : ℝ) ≤ ((Numerics.«U4_Kmg» «t») * (Numerics.«c_gr» (94000 : ℕ)))))) ∧ ((((Numerics.«U4_Kmf» (Numerics.«c_gr» (94000 : ℕ))) * (Real.sqrt (Numerics.«c_gr» (94000 : ℕ)))) ≤ (1 : ℝ)) ∧ (∀ «i» : ℕ, «i» < (94000 : ℕ) → ((((Numerics.«U4_Kmf» (Numerics.«c_gr» «i»)) * (Real.sqrt (Numerics.«c_gr» («i» + (1 : ℕ))))) ≤ ((1.5 : ℝ) - (((Numerics.«c_gr» «i») / (Numerics.«c_gr» («i» + (1 : ℕ)))) / (2 : ℝ)))) ∧ (((Numerics.«U4_Kmf» (Numerics.«c_gr» («i» + (1 : ℕ)))) * (Real.sqrt (Numerics.«c_gr» («i» + (1 : ℕ))))) ≤ (1 : ℝ)))))) := F.2.2.2.2.2.2.2.2.2.2.2.2.1
lemma U4_Fm0 (F : Facts) : ((0 : ℕ) < Numerics.«U4_M») := F.2.2.2.2.2.2.2.2.2.2.2.2.2.1

-- Left out here: 7 repetitive declarations (U4_Fe1, U4_Fe2, U4_Fe3, …, U4_Fdt).
lemma U4_Fen (F : Facts) : (((Numerics.«U4_en»)) < (0 : ℝ)) := F.2.2.2.2.2.2.2.2.2.2.2.2.2.2.2.2.2.2.2.2.2.1
lemma L1_Fup (F : Facts) : (((0 : ℝ) ≤ (Numerics.«L1_ep»)) ∧ (((Numerics.«c_gr» (1 : ℕ)) ≤ ((Numerics.«L1_ep») ^ (2 : ℕ))) ∧ ((∀ «t» : ℕ, «t» < Numerics.«L1_Kpn» → ((0 : ℝ) ≤ (Numerics.«L1_Kpc» «t»))) ∧ ((((1 : ℝ) / (Real.sqrt (Numerics.«c_gr» (94000 : ℕ)))) ≤ Numerics.«L1_Kptl») ∧ (∀ «i» : ℕ, «i» < (93999 : ℕ) → (∀ «k» : ℕ, «k» < (2 : ℕ) → (((1 : ℝ) / (Real.sqrt (Numerics.«c_gr» ((«i» + (1 : ℕ)) + «k»)))) ≤ ((Numerics.«L1_Kplo» (Numerics.«c_gr» («i» + (1 : ℕ))) (Numerics.«c_gr» ((«i» + (1 : ℕ)) + «k»))) + ((Numerics.«L1_ep») / (Numerics.«c_gr» ((«i» + (1 : ℕ)) + (1 : ℕ)))))))))))) := F.2.2.2.2.2.2.2.2.2.2.2.2.2.2.2.2.2.2.2.2.2.2.1
lemma L1_Fdw (F : Facts) : ((∀ «t» : ℕ, «t» < Numerics.«L1_Kmn» → (((0 : ℝ) ≤ (Numerics.«L1_Kmc» «t»)) ∧ ((1 : ℝ) ≤ ((Numerics.«L1_Kmg» «t») * (Numerics.«c_gr» (94000 : ℕ)))))) ∧ ((((Numerics.«L1_Kmf» (Numerics.«c_gr» (94000 : ℕ))) * (Real.sqrt (Numerics.«c_gr» (94000 : ℕ)))) ≤ (1 : ℝ)) ∧ (∀ «i» : ℕ, «i» < (94000 : ℕ) → ((((Numerics.«L1_Kmf» (Numerics.«c_gr» «i»)) * (Real.sqrt (Numerics.«c_gr» («i» + (1 : ℕ))))) ≤ ((1.5 : ℝ) - (((Numerics.«c_gr» «i») / (Numerics.«c_gr» («i» + (1 : ℕ)))) / (2 : ℝ)))) ∧ (((Numerics.«L1_Kmf» (Numerics.«c_gr» («i» + (1 : ℕ)))) * (Real.sqrt (Numerics.«c_gr» («i» + (1 : ℕ))))) ≤ (1 : ℝ)))))) := F.2.2.2.2.2.2.2.2.2.2.2.2.2.2.2.2.2.2.2.2.2.2.2.1
lemma L1_Fm0 (F : Facts) : ((0 : ℕ) < Numerics.«L1_M») := F.2.2.2.2.2.2.2.2.2.2.2.2.2.2.2.2.2.2.2.2.2.2.2.2.1

-- Left out here: 23 repetitive declarations (L1_Fe1, L1_Fe2, L1_Fe3, …, L1_Fqq).
lemma L1_Flo (F : Facts) : ((-(90.05123 : ℝ)) ≤ (((Numerics.«L1_E0» + Numerics.«L1_c0») + ((32 : ℝ) / (2.721 : ℝ))))) := F.2.2.2.2.2.2.2.2.2.2.2.2.2.2.2.2.2.2.2.2.2.2.2.2.2.2.2.2.2.2.2.2.2.2.2.2.2.2.2.2.2.2.2.2.2.2.2.2.1
lemma L1_Fdd (F : Facts) : (∀ «x» : ℕ, «x» < (7 : ℕ) → (∀ «y» : ℕ, «y» < (7 : ℕ) → (∀ «e» : ℕ, «e» < (2 : ℕ) → (Numerics.psd (Numerics.«L1_hn» (((7 : ℕ) * «x») + «y»)) fun «I» «J» : ℕ => (Numerics.«L1_Df» «e» (Numerics.«L1_bp» (((7 : ℕ) * «x») + «y») «I») (Numerics.«L1_bq» (((7 : ℕ) * «x») + «y») «I») (Numerics.«L1_bp» (((7 : ℕ) * «x») + «y») «J») (Numerics.«L1_bq» (((7 : ℕ) * «x») + «y») «J»)))))) := …  -- left out, as it's much like another proof
lemma L4_Fup (F : Facts) : (((0 : ℝ) ≤ (Numerics.«L4_ep»)) ∧ (((Numerics.«c_gr» (1 : ℕ)) ≤ ((Numerics.«L4_ep») ^ (2 : ℕ))) ∧ ((∀ «t» : ℕ, «t» < Numerics.«L4_Kpn» → ((0 : ℝ) ≤ (Numerics.«L4_Kpc» «t»))) ∧ ((((1 : ℝ) / (Real.sqrt (Numerics.«c_gr» (94000 : ℕ)))) ≤ Numerics.«L4_Kptl») ∧ (∀ «i» : ℕ, «i» < (93999 : ℕ) → (∀ «k» : ℕ, «k» < (2 : ℕ) → (((1 : ℝ) / (Real.sqrt (Numerics.«c_gr» ((«i» + (1 : ℕ)) + «k»)))) ≤ ((Numerics.«L4_Kplo» (Numerics.«c_gr» («i» + (1 : ℕ))) (Numerics.«c_gr» ((«i» + (1 : ℕ)) + «k»))) + ((Numerics.«L4_ep») / (Numerics.«c_gr» ((«i» + (1 : ℕ)) + (1 : ℕ)))))))))))) := …  -- left out, as it's much like another proof
lemma L4_Fdw (F : Facts) : ((∀ «t» : ℕ, «t» < Numerics.«L4_Kmn» → (((0 : ℝ) ≤ (Numerics.«L4_Kmc» «t»)) ∧ ((1 : ℝ) ≤ ((Numerics.«L4_Kmg» «t») * (Numerics.«c_gr» (94000 : ℕ)))))) ∧ ((((Numerics.«L4_Kmf» (Numerics.«c_gr» (94000 : ℕ))) * (Real.sqrt (Numerics.«c_gr» (94000 : ℕ)))) ≤ (1 : ℝ)) ∧ (∀ «i» : ℕ, «i» < (94000 : ℕ) → ((((Numerics.«L4_Kmf» (Numerics.«c_gr» «i»)) * (Real.sqrt (Numerics.«c_gr» («i» + (1 : ℕ))))) ≤ ((1.5 : ℝ) - (((Numerics.«c_gr» «i») / (Numerics.«c_gr» («i» + (1 : ℕ)))) / (2 : ℝ)))) ∧ (((Numerics.«L4_Kmf» (Numerics.«c_gr» («i» + (1 : ℕ)))) * (Real.sqrt (Numerics.«c_gr» («i» + (1 : ℕ))))) ≤ (1 : ℝ)))))) := …  -- left out, as it's much like another proof
lemma L4_Fm0 (F : Facts) : ((0 : ℕ) < Numerics.«L4_M») := F.2.2.2.2.2.2.2.2.2.2.2.2.2.2.2.2.2.2.2.2.2.2.2.2.2.2.2.2.2.2.2.2.2.2.2.2.2.2.2.2.2.2.2.2.2.2.2.2.2.2.2.2.1

-- Left out here: 25 repetitive declarations (L4_Fe1, L4_Fe2, L4_Fe3, …, L4_Fdd).
lemma cpos (x) : 0 < c_pos x := by unfold c_pos; split_ifs <;> simp [*]
lemma rdp {a b : ℝ} (h : 0 < a) (i : 0 < b) : 0 ≤ c_rd a b := by unfold c_rd; /-> ⊢ 0 ≤ a * b / (a + b) -/ positivity
lemma cmom (k) : c_mom k = mom k := by
  induction k using Nat.twoStepInduction with
  | more k ih _ => rw [c_mom, if_neg (by omega), if_neg (by omega), Nat.add_sub_cancel, ih, mom]; push_cast; ring
  | _ => rw [c_mom]; simp [mom]
lemma cov : c_ov = ov := by ext; simp only [c_ov, cmom]; /-> x✝⁷ : ℕ;  x✝⁶ x✝⁵ x✝⁴ : ℝ;  x✝³ : ℕ;  x✝² x✝¹ : ℝ;  x✝ : ℕ  ⊢ c_kf x✝⁵ x✝⁴ x✝² x✝¹ * c_pl x✝⁶ x✝⁷ * √(Real.pi / (x✝⁵ + x✝²)) * ∑ x ∈ range (x✝³ + 1), ∑ x_1 ∈ range (x✝ + 1), ↑(x✝³.choose x) * ↑(x✝.choose x_1) * (c_cen x✝⁵ x✝⁴ x✝² x✝¹ - x✝⁴) ^ (x✝³ - x) * (c_cen x✝⁵ x✝⁴ x✝² x✝¹ - x✝¹) ^ (x✝ - x_1) * (mom (x + x_1) / (x✝⁵ + x✝²) ^ ((x + x_1) / 2)) = ov x✝⁷ x✝⁶ x✝⁵ x✝⁴ x✝³ x✝² x✝¹ x✝ -/ rfl
lemma jfs (K n A B Z c d α β z) : jf K n A B Z c d α β z = jf K n A B Z d c α β z := by
  unfold jf; sc t ht; rw [min_comm]; congr 1; sc k hk; unfold cf; ring
lemma scut {n k : ℕ} (h : n ≤ k) (f : ℕ → ℝ) : ∑ i ∈ range k, (if i < n then f i else 0) = ∑ i ∈ range n, f i := by
  rw [← sum_filter]; congr 1; ext; simp; omega
macro "sr" i:ident h:ident : tactic => `(tactic| (sc $i $h; replace $h := Finset.mem_range.1 $h))
def U1_Kp : GS := ⟨U1_Kpn, U1_Kpc, U1_Kpg, fun _ => abs_nonneg _⟩
def U1_Km : GS := ⟨U1_Kmn, U1_Kmc, U1_Kmg, fun _ => abs_nonneg _⟩
lemma U1_Kmwe : U1_Kmw = wv U1_Km := rfl
section
variable (F : Facts)
def U1_P (m u : ℕ) := Pm m 0 (U1_a (U1_sh m u)) 0 (U1_b (U1_sh m u)) (U1_sz (U1_sh m u))
def U1_orb (p : ℕ) := ∑ u ∈ range (U1_nb (U1_ms p)), U1_Cf p u • U1_P (U1_ms p) u
lemma U1_ab (s) : 0 < U1_a s ∧ 0 < U1_b s := ⟨cpos _, cpos _⟩
lemma U1_cS (m n u v) : cp (U1_P m u) (U1_P n v) = ((if m = n then U1_S m u v else 0:ℝ):ℂ) := by
  rw [U1_P, U1_P, cpP (U1_ab _) (U1_ab _), U1_S, U1_Sx, cov]; split_ifs with h; subst h; rfl; /-> h : ¬m = n  ⊢ ↑0 = ↑0 -/ rfl
def U1_pf (p) := U1_P (U1_ms p) (U1_li p)
def U1_t1 (f : ℕ → ℝ) (p : ℕ) := ∑ u ∈ range (U1_nb (U1_ms p)), U1_Cf p u*f (U1_fl (U1_ms p) u)
def U1_t2 (f : ℕ → ℕ → ℝ) (p q : ℕ) := U1_t1 (fun q => U1_t1 (f · q) p) q
def U1_Vg (p q r s : ℕ) := if U1_ky p q = U1_ky r s then U1_Vp p q r s else 0
def U1_Vo (p q r s : ℕ) := U1_t2 (fun r s => U1_t2 (U1_Vg · · r s) p q) r s
include F
lemma U1_isUp : Up U1_Kp U1_ep := U1_Kp.up _ (U1_Fup F)
lemma U1_isDn : Dn U1_Km := U1_Km.dn (U1_Fdw F)
lemma U1_flo {p u} (h : p < U1_M) (i : u < U1_nb (U1_ms p)) : U1_fl (U1_ms p) u < U1_M ∧ U1_ms (U1_fl (U1_ms p) u) = U1_ms p ∧ U1_li (U1_fl (U1_ms p) u) = u := U1_Fe2 F _ (U1_Fe1 F p h).1 u i
lemma U1_on (p q : Fin U1_M) : cp (U1_orb p) (U1_orb q) = if p = q then 1 else 0 := by
  have c : cp (U1_orb p) (U1_orb q) = _ := cps (U1_cS _ _)
  --> c : cp (U1_orb ↑p) (U1_orb ↑q) = ↑(if U1_ms ↑p = U1_ms ↑q then ∑ i ∈ range (U1_nb (U1_ms ↑p)), ∑ j ∈ range (U1_nb (U1_ms ↑q)), U1_Cf (↑p) i * U1_S (U1_ms ↑p) i j * U1_Cf (↑q) j else 0)
  by_cases h : U1_ms p = U1_ms q; swap
  --> h : ¬U1_ms ↑p = U1_ms ↑q
  · rw [c, if_neg h, if_neg fun e => h (by rw [e])]; /-> ⊢ ↑0 = 0 -/ rfl
  --> h : U1_ms ↑p = U1_ms ↑q
  rw [c, ← ipo c]
  --> ⊢ ↑((ip (U1_orb ↑p)) (U1_orb ↑q)) = if p = q then 1 else 0
  let e (m i) := ∑ u ∈ range (U1_nb m), U1_C0 m i u • U1_P m u
  let g (m i) := ∑ b ∈ range (U1_nb m), U1_U m i b • e m b
  have o (p) : U1_orb p = (1/√(U1_nn (U1_ms p) (U1_li p))) • g (U1_ms p) (U1_li p) := by
    simp only [U1_orb, U1_Cf, g, e, mul_smul, sum_smul, smul_sum]; /-> ⊢ ∑ u ∈ range (U1_nb (U1_ms p)), ∑ x ∈ range (U1_nb (U1_ms p)), (1 / √(U1_nn (U1_ms p) (U1_li p))) • U1_U (U1_ms p) (U1_li p) x • U1_C0 (U1_ms p) x u • U1_P (U1_ms p) u = ∑ x ∈ range (U1_nb (U1_ms p)), ∑ x_1 ∈ range (U1_nb (U1_ms p)), (1 / √(U1_nn (U1_ms p) (U1_li p))) • U1_U (U1_ms p) (U1_li p) x • U1_C0 (U1_ms p) x x_1 • U1_P (U1_ms p) x_1 -/ exact sum_comm
  have ge (m j i) : ip (g m j) (e m i) = ∑ b ∈ range (U1_nb m), U1_U m j b*U1_S1 m b i := by
    unfold g; bil; sc b hb; rw [ipo (cps (U1_cS m m)), if_pos rfl]; /-> b : ℕ;  hb : b ∈ range (U1_nb m)  ⊢ U1_U m j b * ∑ i_1 ∈ range (U1_nb m), ∑ j ∈ range (U1_nb m), U1_C0 m b i_1 * U1_S m i_1 j * U1_C0 m i j = U1_U m j b * U1_S1 m b i -/ rfl
  obtain ⟨a, b, d⟩ := U1_Fe1 F p p.2; obtain ⟨-, b', d'⟩ := U1_Fe1 F q q.2
  --> a : U1_ms ↑p < 25;  b : U1_li ↑p < U1_nb (U1_ms ↑p);  d : U1_fl (U1_ms ↑p) (U1_li ↑p) = ↑p
  --> b' : U1_li ↑q < U1_nb (U1_ms ↑q);  d' : U1_fl (U1_ms ↑q) (U1_li ↑q) = ↑q
  rw [o, o]; rw [← h] at b' d' ⊢; bil
  --> b' : U1_li ↑q < U1_nb (U1_ms ↑p);  d' : U1_fl (U1_ms ↑p) (U1_li ↑q) = ↑q
  --> ⊢ ↑(1 / √(U1_nn (U1_ms ↑p) (U1_li ↑q)) * (1 / √(U1_nn (U1_ms ↑p) (U1_li ↑p)) * (ip (g (U1_ms ↑p) (U1_li ↑p))) (g (U1_ms ↑p) (U1_li ↑q)))) = if p = q then 1 else 0
  clear c h; generalize U1_ms p = m at *
  --> m : ℕ;  a : m < 25;  b : U1_li ↑p < U1_nb m;  d : U1_fl m (U1_li ↑p) = ↑p;  b' : U1_li ↑q < U1_nb m
  --> d' : U1_fl m (U1_li ↑q) = ↑q
  --> ⊢ ↑(1 / √(U1_nn m (U1_li ↑q)) * (1 / √(U1_nn m (U1_li ↑p)) * (ip (g m (U1_li ↑p))) (g m (U1_li ↑q)))) = if p = q then 1 else 0
  rw [gsch (U1_nb m) (e m) (g m) (fun i l => ?_) (fun i l => by rw [ge]; exact U1_Fnp F m a i l) _ b' _ b, ge]
  --> ⊢ ↑(1 / √(U1_nn m (U1_li ↑q)) * (1 / √(U1_nn m (U1_li ↑p)) * if U1_li ↑p = U1_li ↑q then ∑ b ∈ range (U1_nb m), U1_U m (U1_li ↑q) b * U1_S1 m b (U1_li ↑q) else 0)) = if p = q then 1 else 0
  · by_cases z : p = q
    --> z : p = q
    · have := U1_Fnp F m a _ b'
      --> this : 0 < U1_nn m (U1_li ↑q)
      rw [if_pos z, z, if_pos rfl, ← U1_nn]; norm_cast; field_simp; /-> ⊢ U1_nn m (U1_li ↑q) = √(U1_nn m (U1_li ↑q)) ^ 2 -/ exact (Real.sq_sqrt this.le).symm
    --> z : ¬p = q
    · rw [if_neg z, if_neg fun e => z (Fin.ext (by rw [← d, e, d']))]; /-> ⊢ ↑(1 / √(U1_nn m (U1_li ↑q)) * (1 / √(U1_nn m (U1_li ↑p)) * 0)) = 0 -/ simp
  --> i : ℕ;  l : i < U1_nb m
  --> ⊢ g m i = e m i - ∑ j ∈ range i, ((ip (g m j)) (e m i) / (ip (g m j)) (e m j)) • g m j
  simp only [ge]; unfold g
  --> ⊢ ∑ b ∈ range (U1_nb m), U1_U m i b • e m b = e m i - ∑ x ∈ range i, ((∑ b ∈ range (U1_nb m), U1_U m x b * U1_S1 m b i) / ∑ b ∈ range (U1_nb m), U1_U m x b * U1_S1 m b x) • ∑ b ∈ range (U1_nb m), U1_U m x b • e m b
  conv_lhs => enter [2, b]; rw [U1_U, if_pos l]
  --> ⊢ ∑ b ∈ range (U1_nb m), ((if b = i then 1.0 else 0) - ∑ j ∈ range i, ((∑ b ∈ range (U1_nb m), U1_U m j b * U1_S1 m b i) / ∑ b ∈ range (U1_nb m), U1_U m j b * U1_S1 m b j) * U1_U m j b) • e m b = …
  simp only [sub_smul, sum_sub_distrib, sum_smul, mul_smul, smul_sum]; rw [sum_comm]; congr 1; /-> ⊢ ∑ x ∈ range (U1_nb m), (if x = i then 1.0 else 0) • e m x = e m i -/ norm_num [l]
def U1_O : ON (Fin U1_M) := ⟨fun p => U1_orb p, ⟨0, U1_Fm0 F⟩, U1_on F⟩
lemma U1_Oa (p) : (U1_O F).φ p = U1_orb p := rfl
lemma U1_Vpe {p q r s} (hp : p < U1_M) (hq : q < U1_M) (hr : r < U1_M) (hs : s < U1_M) : V2 U1_Kp (U1_pf p) (U1_pf q) (U1_pf r) (U1_pf s) = U1_Vg p q r s := by
  wlog l : U1_id q s ≤ U1_id p r generalizing p q r s
  --> this : ∀ {p q r s : ℕ}, p < U1_M → q < U1_M → r < U1_M → s < U1_M → U1_id q s ≤ U1_id p r → V2 U1_Kp (U1_pf p) (U1_pf q) (U1_pf r) (U1_pf s) = ↑(U1_Vg p q r s)
  --> l : ¬U1_id q s ≤ U1_id p r
  · rw [V2s, this hq hp hs hr (by omega)]; unfold U1_Vg U1_Vp U1_ky; /-> ⊢ ↑(if U1_ms q + U1_ms p = U1_ms s + U1_ms r then U1_Jt (max (U1_id q s) (U1_id p r)) (min (U1_id q s) (U1_id p r)) else 0) = ↑(if U1_ms p + U1_ms q = U1_ms r + U1_ms s then U1_Jt (max (U1_id p r) (U1_id q s)) (min (U1_id p r) (U1_id q s)) else 0) -/ rw [max_comm, min_comm, add_comm (U1_ms q), add_comm (U1_ms s)]
  --> l : U1_id q s ≤ U1_id p r
  have D {p r} (a : p < U1_M) (b : r < U1_M) (x) : conj (U1_pf p x)*U1_pf r x = U1_dK (U1_id p r) * pr (U1_dA (U1_id p r)) (U1_dB (U1_id p r)) (U1_dZ (U1_id p r)) (12-U1_ms p+(U1_ms r-12)) (U1_ms p-12+(12-U1_ms r)) 0 x := by
    simp only [U1_pf, U1_P, Pm, spa (U1_ab _), cjpr, U1_dK, U1_dA, U1_dB, U1_dZ, add_zero]
    rcases (U1_Fde F p a r b).1 with h|h <;> rw [h.1, h.2]
    on_goal 2 => rw [mul_comm, add_comm (12-U1_ms p), add_comm (U1_ms p-12)]
    --> h : U1_du (U1_id p r) = U1_so p ∧ U1_dv (U1_id p r) = U1_so r  ⊢ (long)
    all_goals rw [mulpr (add_pos (U1_ab _).2 (U1_ab _).2)]; simp only [pow_zero, mul_one]; rfl
  have P (I) : 0 < U1_dA I ∧ 0 < U1_dB I := ⟨add_pos (cpos _) (cpos _), add_pos (cpos _) (cpos _)⟩
  have x := (U1_Fde F p hp r hr).2; have y := (U1_Fde F q hq s hs).2
  --> x : U1_dn (U1_id p r) = min (12 - U1_ms p + (U1_ms r - 12)) (U1_ms p - 12 + (12 - U1_ms r)) ∧ U1_dd (U1_id p r) = U1_ms p - U1_ms r + (U1_ms r - U1_ms p)
  --> y : U1_dn (U1_id q s) = min (12 - U1_ms q + (U1_ms s - 12)) (U1_ms q - 12 + (12 - U1_ms s)) ∧ U1_dd (U1_id q s) = U1_ms q - U1_ms s + (U1_ms s - U1_ms q)
  simp only [V2, D hp hr, D hq hs, I2c, I2p _ (P _) (P _), U1_Vg, U1_Vp, max_eq_left l, min_eq_right l]; norm_cast
  clear D; generalize U1_id p r = I at *; generalize U1_id q s = J at *
  --> I : ℕ;  x : U1_dn I = … ∧ U1_dd I = …;  J : ℕ;  y : U1_dn J = … ∧ U1_dd J = …;  l : J ≤ I
  --> ⊢ (U1_dK I * U1_dK J * if 12 - U1_ms p + (U1_ms r - 12) + (12 - U1_ms q + (U1_ms s - 12)) = U1_ms p - 12 + (12 - U1_ms r) + (U1_ms q - 12 + (12 - U1_ms s)) then jf U1_Kp (12 - U1_ms p + (U1_ms r - 12) + (12 - U1_ms q + (U1_ms s - 12))) (U1_dA I) (U1_dB I) (U1_dZ I) (12 - U1_ms q + (U1_ms s - 12)) (U1_ms q - 12 + (12 - U1_ms s)) (U1_dA J) (U1_dB J) (U1_dZ J) else 0) = if U1_ky p q = U1_ky r s then U1_Jt I J else 0
  by_cases h : U1_ky p q = U1_ky r s; swap
  --> h : ¬U1_ky p q = U1_ky r s
  · rw [if_neg h, if_neg (by unfold U1_ky at h; omega), mul_zero]
  --> h : U1_ky p q = U1_ky r s
  rw [if_pos h]; unfold U1_ky at h
  --> h : U1_ms p + U1_ms q = U1_ms r + U1_ms s  ⊢ … = U1_Jt I J
  rw [if_pos (by omega), U1_Jt, if_pos (by omega), U1_jj]; congr 1
  --> ⊢ … = ∑ t ∈ range U1_Kpn, Real.exp (-(U1_dB I * (U1_dZ I - U1_dZ J) ^ 2) * U1_rb J t / (U1_dB I + U1_rb J t)) / √(U1_dB I + U1_rb J t) * ∑ k ∈ range (U1_dn J + 1), U1_cq J t k * ↑(U1_dn I + (U1_dn J + U1_dd J) - k).factorial / (U1_dA I + U1_ra J t) ^ (U1_dn I + (U1_dn J + U1_dd J) - k + 1)
  trans jf U1_Kp (U1_dn I+(U1_dn J+U1_dd J)) (U1_dA I) (U1_dB I) (U1_dZ I) (U1_dn J) (U1_dn J+U1_dd J) (U1_dA J) (U1_dB J) (U1_dZ J)
  --> ⊢ … = jf U1_Kp (U1_dn I + (U1_dn J + U1_dd J)) (U1_dA I) (U1_dB I) (U1_dZ I) (U1_dn J) (U1_dn J + U1_dd J) (U1_dA J) (U1_dB J) (U1_dZ J)
  · rcases le_total (U1_ms s) (U1_ms q) with o|o
    --> o : U1_ms s ≤ U1_ms q
    · congr 1 <;> omega
    --> o : U1_ms q ≤ U1_ms s
    · rw [jfs]; /-> ⊢ jf U1_Kp … (U1_dA I) (U1_dB I) (U1_dZ I) (U1_ms q - 12 + (12 - U1_ms s)) (12 - U1_ms q + (U1_ms s - 12)) (U1_dA J) (U1_dB J) (U1_dZ J) = … -/ congr 1 <;> omega
  --> ⊢ jf U1_Kp (U1_dn I + (U1_dn J + U1_dd J)) (U1_dA I) (U1_dB I) (U1_dZ I) (U1_dn J) (U1_dn J + U1_dd J) (U1_dA J) (U1_dB J) (U1_dZ J) = …
  rw [jf, min_eq_left (by omega)]; sc t ht; simp only [mul_sum]; sc k hk
  --> t : ℕ;  ht : t ∈ range U1_Kpn;  k : ℕ;  hk : k ∈ range (U1_dn J + 1)
  --> ⊢ U1_Kp.c t * (cf (U1_dA J) (U1_dB J) (U1_Kp.g t) (U1_dn J) (U1_dn J + U1_dd J) k * ov (U1_dn I + (U1_dn J + U1_dd J) - k) (U1_dA I + rd (U1_dA J) (U1_Kp.g t)) (U1_dB I) (U1_dZ I) 0 (rd (U1_dB J) (U1_Kp.g t)) (U1_dZ J) 0) = … * (… / …)
  rw [ov0, Real.sqrt_div Real.pi_pos.le, show Real.exp _ = kf (U1_dB I) (U1_dZ I) (U1_rb J t) (U1_dZ J) by unfold kf; congr 1; /-> ⊢ … / (U1_dB I + U1_rb J t) = -(U1_dB I * U1_rb J t / (U1_dB I + U1_rb J t) * (U1_dZ I - U1_dZ J) ^ 2) -/ ring]
  --> ⊢ U1_Kp.c t * (… * (kf (U1_dB I) (U1_dZ I) (rd (U1_dB J) (U1_Kp.g t)) (U1_dZ J) * pl … (U1_dn I + (U1_dn J + U1_dd J) - k) * (√Real.pi / √(U1_dB I + rd (U1_dB J) (U1_Kp.g t))))) = kf (U1_dB I) (U1_dZ I) (U1_rb J t) (U1_dZ J) / √(U1_dB I + U1_rb J t) * …
  simp only [U1_cq, U1_ra, U1_rb, pl, show c_cf = cf from rfl, show c_rd = rd from rfl, U1_Kp, div_eq_mul_inv]; generalize (_ ^ _ : ℝ)⁻¹ = w; /-> w : ℝ  ⊢ (long) -/ ring
lemma U1_Voe (p q r s : Fin U1_M) : V2 U1_Kp (U1_orb p) (U1_orb q) (U1_orb r) (U1_orb s) = U1_Vo p q r s := by
  simp only [U1_Vo, U1_t2, U1_t1, Complex.ofReal_sum, Complex.ofReal_mul, U1_orb]
  rw [V24]; sr d hd; congr 1; rw [V23]; sr c hc; congr 1; rw [V22]; sr b hb; congr 1; rw [V21]; sr a ha; congr 1
  --> d : ℕ;  hd : d < U1_nb (U1_ms ↑s);  c : ℕ;  hc : c < U1_nb (U1_ms ↑r);  b : ℕ
  --> hb : b < U1_nb (U1_ms ↑q);  a : ℕ;  ha : a < U1_nb (U1_ms ↑p)
  --> ⊢ V2 U1_Kp (U1_P (U1_ms ↑p) a) (U1_P (U1_ms ↑q) b) (U1_P (U1_ms ↑r) c) (U1_P (U1_ms ↑s) d) = ↑(U1_Vg (U1_fl (U1_ms ↑p) a) (U1_fl (U1_ms ↑q) b) (U1_fl (U1_ms ↑r) c) (U1_fl (U1_ms ↑s) d))
  have a := U1_flo F p.2 ha; have b := U1_flo F q.2 hb; have c := U1_flo F r.2 hc; have d := U1_flo F s.2 hd
  --> hd : d✝ < U1_nb (U1_ms ↑s);  hc : c✝ < U1_nb (U1_ms ↑r);  hb : b✝ < U1_nb (U1_ms ↑q)
  --> ha : a✝ < U1_nb (U1_ms ↑p)
  --> a : U1_fl (U1_ms ↑p) a✝ < U1_M ∧ U1_ms (U1_fl (U1_ms ↑p) a✝) = U1_ms ↑p ∧ U1_li (U1_fl (U1_ms ↑p) a✝) = a✝
  --> b : U1_fl (U1_ms ↑q) b✝ < U1_M ∧ U1_ms (U1_fl (U1_ms ↑q) b✝) = U1_ms ↑q ∧ U1_li (U1_fl (U1_ms ↑q) b✝) = b✝
  --> c : U1_fl (U1_ms ↑r) c✝ < U1_M ∧ U1_ms (U1_fl (U1_ms ↑r) c✝) = U1_ms ↑r ∧ U1_li (U1_fl (U1_ms ↑r) c✝) = c✝
  --> d : U1_fl (U1_ms ↑s) d✝ < U1_M ∧ U1_ms (U1_fl (U1_ms ↑s) d✝) = U1_ms ↑s ∧ U1_li (U1_fl (U1_ms ↑s) d✝) = d✝
  --> ⊢ V2 U1_Kp (U1_P (U1_ms ↑p) a✝) (U1_P (U1_ms ↑q) b✝) (U1_P (U1_ms ↑r) c✝) (U1_P (U1_ms ↑s) d✝) = ↑(U1_Vg (U1_fl (U1_ms ↑p) a✝) (U1_fl (U1_ms ↑q) b✝) (U1_fl (U1_ms ↑r) c✝) (U1_fl (U1_ms ↑s) d✝))
  rw [← U1_Vpe F a.1 b.1 c.1 d.1]; /-> ⊢ … = V2 U1_Kp (U1_pf (U1_fl (U1_ms ↑p) a✝)) (U1_pf (U1_fl (U1_ms ↑q) b✝)) (U1_pf (U1_fl (U1_ms ↑r) c✝)) (U1_pf (U1_fl (U1_ms ↑s) d✝)) -/ simp only [U1_pf, a.2, b.2, c.2, d.2]
lemma U1_t2c {p q f g} (a : p < U1_M) (b : q < U1_M) (h : ∀ r < U1_M, ∀ s < U1_M, U1_ky r s = U1_ky p q → (f r s:ℝ) = g r s) : U1_t2 f p q = U1_t2 g p q := by
  unfold U1_t2 U1_t1; sr v hv; congr 1; sr u hu; congr 1
  --> v : ℕ;  hv : v < U1_nb (U1_ms q);  u : ℕ;  hu : u < U1_nb (U1_ms p)
  --> ⊢ (fun x => f x (U1_fl (U1_ms q) v)) (U1_fl (U1_ms p) u) = (fun x => g x (U1_fl (U1_ms q) v)) (U1_fl (U1_ms p) u)
  exact h _ (U1_flo F a hu).1 _ (U1_flo F b hv).1 (by simp only [U1_ky, U1_flo F a hu, U1_flo F b hv])
end
section
variable (F : Facts)
def U1_ha (X : ℕ → ℕ → ℕ → ℕ → ℝ) (p q J : ℕ) : ℝ := if J < U1_bn (U1_ky p q) then ∑ u ∈ range (U1_nb (U1_ms p)), U1_Cf p u*X (U1_fl (U1_ms p) u) q (U1_bp (U1_ky p q) J) (U1_bq (U1_ky p q) J) else 0
def U1_hb (X : ℕ → ℕ → ℕ → ℝ) (p q J : ℕ) : ℝ := if J < U1_bn (U1_ky p q) then ∑ u ∈ range (U1_nb (U1_ms q)), U1_Cf q u*X p (U1_fl (U1_ms q) u) J else 0
def U1_Vt (p q r s : ℕ) := if U1_ky p q = U1_ky r s then U1_hb (U1_ha fun p q r s => U1_hb (U1_ha U1_Vp) r s (U1_ps p q)) r s (U1_ps p q) else 0
def U1_HH (p q r s : ℕ) : ℝ := U1_Vt p q r s/2 + if q = s then U1_h p r/(11-1) else 0
include F
lemma U1_hab (X) {p q r s} (b : q < U1_M) (c : r < U1_M) (d : s < U1_M) (e : U1_ky p q = U1_ky r s) : U1_hb (U1_ha X) p q (U1_ps r s) = U1_t2 (X · · r s) p q := by
  have x := U1_Fe3 F r c s d
  --> x : U1_ps r s < U1_bn (U1_ky r s) ∧ U1_bp (U1_ky r s) (U1_ps r s) = r ∧ U1_bq (U1_ky r s) (U1_ps r s) = s
  rw [U1_hb, e, if_pos x.1]; sr v hv
  --> v : ℕ;  hv : v < U1_nb (U1_ms q)
  --> ⊢ U1_Cf q v * U1_ha X p (U1_fl (U1_ms q) v) (U1_ps r s) = U1_Cf q v * (fun q => U1_t1 (fun x => (fun x1 x2 => X x1 x2 r s) x q) p) (U1_fl (U1_ms q) v)
  have : U1_ky p (U1_fl (U1_ms q) v) = U1_ky r s := by rw [← e]; /-> ⊢ U1_ky p (U1_fl (U1_ms q) v) = U1_ky p q -/ simp only [U1_ky, U1_flo F b hv]
  rw [U1_ha, this, if_pos x.1, x.2.1, x.2.2]; /-> ⊢ U1_Cf q v * ∑ u ∈ range (U1_nb (U1_ms p)), U1_Cf p u * X (U1_fl (U1_ms p) u) (U1_fl (U1_ms q) v) r s = … -/ rfl
lemma U1_Vte (p q r s : Fin U1_M) : U1_Vt p q r s = U1_Vo p q r s := by
  unfold U1_Vt U1_Vo; split_ifs with e
  --> e : U1_ky ↑p ↑q = U1_ky ↑r ↑s
  --> ⊢ U1_hb (U1_ha fun p q r s => U1_hb (U1_ha U1_Vp) r s (U1_ps p q)) (↑r) (↑s) (U1_ps ↑p ↑q) = U1_t2 (fun r s => U1_t2 (fun x1 x2 => U1_Vg x1 x2 r s) ↑p ↑q) ↑r ↑s
  · rw [U1_hab F _ s.2 p.2 q.2 e.symm]; refine U1_t2c F r.2 s.2 fun r c s d h => ?_
    --> e : U1_ky ↑p ↑q = U1_ky ↑r✝ ↑s✝;  r : ℕ;  c : r < U1_M;  s : ℕ;  d : s < U1_M
    --> h : U1_ky r s = U1_ky ↑r✝ ↑s✝
    --> ⊢ U1_hb (U1_ha U1_Vp) (↑p) (↑q) (U1_ps r s) = U1_t2 (fun x1 x2 => U1_Vg x1 x2 r s) ↑p ↑q
    rw [U1_hab F _ q.2 c d (by omega)]; /-> ⊢ U1_t2 (fun x1 x2 => U1_Vp x1 x2 r s) ↑p ↑q = U1_t2 (fun x1 x2 => U1_Vg x1 x2 r s) ↑p ↑q -/ exact U1_t2c F p.2 q.2 fun _ _ _ _ _ => (if_pos (by omega)).symm
  --> e : ¬U1_ky ↑p ↑q = U1_ky ↑r ↑s
  --> ⊢ 0 = U1_t2 (fun r s => U1_t2 (fun x1 x2 => U1_Vg x1 x2 r s) ↑p ↑q) ↑r ↑s
  rw [U1_t2c F (g := fun _ _ => 0) r.2 s.2]; /-> ⊢ 0 = U1_t2 (fun x x_1 => 0) ↑r ↑s -/ simp [U1_t2, U1_t1]
  --> ⊢ ∀ r_1 < U1_M, ∀ s_1 < U1_M, U1_ky r_1 s_1 = U1_ky ↑r ↑s → U1_t2 (fun x1 x2 => U1_Vg x1 x2 r_1 s_1) ↑p ↑q = 0
  intro r c s d h
  --> e : ¬U1_ky ↑p ↑q = U1_ky ↑r✝ ↑s✝;  r : ℕ;  c : r < U1_M;  s : ℕ;  d : s < U1_M
  --> h : U1_ky r s = U1_ky ↑r✝ ↑s✝  ⊢ U1_t2 (fun x1 x2 => U1_Vg x1 x2 r s) ↑p ↑q = 0
  rw [U1_t2c F (g := fun _ _ => 0) p.2 q.2]; /-> ⊢ U1_t2 (fun x x_1 => 0) ↑p ↑q = 0 -/ simp [U1_t2, U1_t1]
  --> ⊢ ∀ r_1 < U1_M, ∀ s_1 < U1_M, U1_ky r_1 s_1 = U1_ky ↑p ↑q → U1_Vg r_1 s_1 r s = 0
  exact fun _ _ _ _ _ => if_neg (by omega)
lemma U1_main : ¬Bel 11 6 (-89.46822) := fun b => by
  --> ⊢ False
  have h (p r) : U1_h p r = ip (U1_orb p) ((TO (1/2+2*U1_ep*(11-1)) ((32/2.721-(-89.46822))/11) - (8:ℝ) • U1_Km.M (zz 0) - (4:ℝ) • U1_Km.M (zz 1)) (U1_orb r)) := by
    symm; apply ipo; rw [U1_orb, U1_orb, map_sum]; simp only [map_smul]
    --> ⊢ cp (∑ u ∈ range (U1_nb (U1_ms p)), U1_Cf p u • U1_P (U1_ms p) u) (∑ x ∈ range (U1_nb (U1_ms r)), U1_Cf r x • … (U1_P (U1_ms r) x)) = ↑(U1_h p r)
    refine cps fun u v => ?_
    --> u v : ℕ
    --> ⊢ cp (U1_P (U1_ms p) u) (… (U1_P (U1_ms r) v)) = ↑(if U1_ms p = U1_ms r then U1_h0 (U1_ms p) u v else 0)
    rw [cBa]; bil; simp only [U1_P, TOP (U1_ab _), ← cBa, cpW (U1_ab _) (U1_ab _)]
    rw [cpr fun x => cpP (U1_ab _) (U1_ab _) _ _ _ _ _ _ _ _]
    split_ifs with e; swap; /-> e : ¬U1_ms p = U1_ms r  ⊢ ↑0 - 8 • ↑0 - 4 • ↑0 = ↑0 -/ simp
    --> e : U1_ms p = U1_ms r  ⊢ (long)
    simp only [← e, Complex.real_smul, ← Complex.ofReal_mul, ← Complex.ofReal_sub, U1_h0, U1_Sx, cov, U1_Wx, U1_Kmwe]; rfl
  refine (U1_Fen F).not_ge ((ciN 9 6 U1_M U1_D (U1_Fm0 F) U1_HH U1_w U1_I U1_nm (fun _ _ => Nat.sub_le _ _) (U1_Fdt F) fun c A => ?_).trans_eq ?_)
  --> c : (Fin (9 + 2) → Fin U1_M) → ℝ
  --> A : ∀ (i j : Fin (9 + 2)), i ≠ j → (↑i < 6 ↔ ↑j < 6) → ∀ (k : Fin (9 + 2) → Fin U1_M), c (k ∘ ⇑(Equiv.swap i j)) = -c k
  --> ⊢ 0 ≤ Qs (fun p q r s => U1_HH ↑p ↑q ↑r ↑s) c
  · have := upT (U1_O F) (by simp) b (U1_isUp F) (U1_isDn F) _ (U1_Voe F) (fun p r => U1_h p r) (fun p r => by rw [h, TO]; bil; simp only [U1_Oa, Nat.cast_ofNat]; ring) c A
    --> this : 0 ≤ Qs (fun p q r s => U1_Vo ↑p ↑q ↑r ↑s / 2 + if q = s then U1_h ↑p ↑r / (↑11 - 1) else 0) c
    simpa only [U1_HH, U1_Vte F, Fin.val_inj, Nat.cast_ofNat] using this
  --> ⊢ ∑ d ∈ range U1_D, U1_w d * ∑ e ∈ range U1_D, mef 9 (fun p q r s => if p / U1_M = r / U1_M ∧ q / U1_M = s / U1_M then U1_HH (p % U1_M) (q % U1_M) (r % U1_M) (s % U1_M) else 0) (U1_I d) (U1_I e) (U1_nm d) (U1_nm e) * U1_w e = U1_en
  · rfl

-- Left out here: 28 repetitive declarations (U4_Kp, U4_Km, U4_Kmwe, …, U4_main).
end
def L1_R : GS := ⟨L1_Rn, L1_Rc, L1_Rg, fun _ => abs_nonneg _⟩
def L1_Kp : GS := ⟨L1_Kpn, L1_Kpc, L1_Kpg, fun _ => abs_nonneg _⟩
def L1_Km : GS := ⟨L1_Kmn, L1_Kmc, L1_Kmg, fun _ => abs_nonneg _⟩
def L1_Ow : GS := ⟨L1_Own, L1_Owc, L1_Owg, fun _ => rdp (cpos _) (cpos _)⟩
def L1_On : GS := ⟨L1_Onn, L1_Onc, L1_Ong, fun _ => le_refl (0:ℝ)⟩
def L1_V0 : GS := ⟨L1_V0n, L1_V0c, L1_V0g, (L1_Km.app L1_Ow (1) (-1)).p⟩
lemma L1_V0e : L1_V0 = L1_Km.app L1_Ow (1) (-1) := rfl
def L1_Vs : GS := ⟨L1_Vsn, L1_Vsc, L1_Vsg, (L1_V0.app L1_On (1) (L1_cc)).p⟩
lemma L1_Vse : L1_Vs = L1_V0.app L1_On (1) (L1_cc) := rfl
def L1_Sc0 : GS := ⟨L1_Sc0n, L1_Sc0c, L1_Sc0g, fun _ => rdp (cpos _) (cpos _)⟩
def L1_Ux0 : GS := ⟨L1_Ux0n, L1_Ux0c, L1_Ux0g, (L1_Kp.app L1_Sc0 (8) (-1)).p⟩
lemma L1_Ux0e : L1_Ux0 = L1_Kp.app L1_Sc0 (8) (-1) := rfl
def L1_U0 : GS := ⟨L1_U0n, L1_U0c, L1_U0g, (L1_Ux0.app L1_On (1) (L1_of 0)).p⟩
lemma L1_U0e : L1_U0 = L1_Ux0.app L1_On (1) (L1_of 0) := rfl
def L1_R0 : GS := ⟨L1_R0n, L1_R0c, L1_R0g, fun _ => abs_nonneg _⟩
lemma L1_U0we : L1_U0w = wv L1_U0 := rfl
lemma L1_R0we : L1_R0w = wv L1_R0 := rfl
def L1_Ha0 : GS := ⟨L1_Ha0n, L1_Ha0c, L1_Ha0g, fun _ => (cpos _).le⟩
def L1_Hb0 : GS := ⟨L1_Hb0n, L1_Hb0c, L1_Hb0g, fun _ => mul_nonneg (cpos _).le (by norm_num)⟩
def L1_Hc0 : GS := ⟨L1_Hc0n, L1_Hc0c, L1_Hc0g, (L1_Ha0.app L1_Hb0 (1) (-1)).p⟩
lemma L1_Hc0e : L1_Hc0 = L1_Ha0.app L1_Hb0 (1) (-1) := rfl
def L1_Hd0 : GS := ⟨L1_Hd0n, L1_Hd0c, L1_Hd0g, (L1_U0.app L1_On (1+L1_eta) (-L1_as 0)).p⟩
lemma L1_Hd0e : L1_Hd0 = L1_U0.app L1_On (1+L1_eta) (-L1_as 0) := rfl
def L1_He0 : GS := ⟨L1_He0n, L1_He0c, L1_He0g, (L1_Hc0.app L1_Hd0 (1) (-1)).p⟩
lemma L1_He0e : L1_He0 = L1_Hc0.app L1_Hd0 (1) (-1) := rfl
def L1_Sc1 : GS := ⟨L1_Sc1n, L1_Sc1c, L1_Sc1g, fun _ => rdp (cpos _) (cpos _)⟩
def L1_Ux1 : GS := ⟨L1_Ux1n, L1_Ux1c, L1_Ux1g, (L1_Kp.app L1_Sc1 (4) (-1)).p⟩
lemma L1_Ux1e : L1_Ux1 = L1_Kp.app L1_Sc1 (4) (-1) := rfl
def L1_U1 : GS := ⟨L1_U1n, L1_U1c, L1_U1g, (L1_Ux1.app L1_On (1) (L1_of 1)).p⟩
lemma L1_U1e : L1_U1 = L1_Ux1.app L1_On (1) (L1_of 1) := rfl
def L1_R1 : GS := ⟨L1_R1n, L1_R1c, L1_R1g, fun _ => abs_nonneg _⟩
lemma L1_U1we : L1_U1w = wv L1_U1 := rfl
lemma L1_R1we : L1_R1w = wv L1_R1 := rfl
def L1_Ha1 : GS := ⟨L1_Ha1n, L1_Ha1c, L1_Ha1g, fun _ => (cpos _).le⟩
def L1_Hb1 : GS := ⟨L1_Hb1n, L1_Hb1c, L1_Hb1g, fun _ => mul_nonneg (cpos _).le (by norm_num)⟩
def L1_Hc1 : GS := ⟨L1_Hc1n, L1_Hc1c, L1_Hc1g, (L1_Ha1.app L1_Hb1 (1) (-1)).p⟩
lemma L1_Hc1e : L1_Hc1 = L1_Ha1.app L1_Hb1 (1) (-1) := rfl
def L1_Hd1 : GS := ⟨L1_Hd1n, L1_Hd1c, L1_Hd1g, (L1_U1.app L1_On (1+L1_eta) (-L1_as 1)).p⟩
lemma L1_Hd1e : L1_Hd1 = L1_U1.app L1_On (1+L1_eta) (-L1_as 1) := rfl
def L1_He1 : GS := ⟨L1_He1n, L1_He1c, L1_He1g, (L1_Hc1.app L1_Hd1 (1) (-1)).p⟩
lemma L1_He1e : L1_He1 = L1_Hc1.app L1_Hd1 (1) (-1) := rfl
section
variable (F : Facts)
def L1_P (m u : ℕ) := Pm m 0 (L1_a (L1_sh m u)) 0 (L1_b (L1_sh m u)) (L1_sz (L1_sh m u))
def L1_orb (p : ℕ) := ∑ u ∈ range (L1_nb (L1_ms p)), L1_Cf p u • L1_P (L1_ms p) u
lemma L1_ab (s) : 0 < L1_a s ∧ 0 < L1_b s := ⟨cpos _, cpos _⟩
lemma L1_cS (m n u v) : cp (L1_P m u) (L1_P n v) = ((if m = n then L1_S m u v else 0:ℝ):ℂ) := by
  rw [L1_P, L1_P, cpP (L1_ab _) (L1_ab _), L1_S, L1_Sx, cov]; split_ifs with h; subst h; rfl; rfl
def L1_pf (p) := L1_P (L1_ms p) (L1_li p)
def L1_t1 (f : ℕ → ℝ) (p : ℕ) := ∑ u ∈ range (L1_nb (L1_ms p)), L1_Cf p u*f (L1_fl (L1_ms p) u)
def L1_t2 (f : ℕ → ℕ → ℝ) (p q : ℕ) := L1_t1 (fun q => L1_t1 (f · q) p) q
def L1_Vg (p q r s : ℕ) := if L1_ky p q = L1_ky r s then L1_Vp p q r s else 0
def L1_Vo (p q r s : ℕ) := L1_t2 (fun r s => L1_t2 (L1_Vg · · r s) p q) r s
include F
lemma L1_isUp : Up L1_Kp L1_ep := L1_Kp.up _ (L1_Fup F)
lemma L1_isDn : Dn L1_Km := L1_Km.dn (L1_Fdw F)
lemma L1_flo {p u} (h : p < L1_M) (i : u < L1_nb (L1_ms p)) : L1_fl (L1_ms p) u < L1_M ∧ L1_ms (L1_fl (L1_ms p) u) = L1_ms p ∧ L1_li (L1_fl (L1_ms p) u) = u := L1_Fe2 F _ (L1_Fe1 F p h).1 u i
lemma L1_on (p q : Fin L1_M) : cp (L1_orb p) (L1_orb q) = if p = q then 1 else 0 := by
  have c : cp (L1_orb p) (L1_orb q) = _ := cps (L1_cS _ _)
  --> c : cp (L1_orb ↑p) (L1_orb ↑q) = ↑(if L1_ms ↑p = L1_ms ↑q then ∑ i ∈ range (L1_nb (L1_ms ↑p)), ∑ j ∈ range (L1_nb (L1_ms ↑q)), L1_Cf (↑p) i * L1_S (L1_ms ↑p) i j * L1_Cf (↑q) j else 0)
  by_cases h : L1_ms p = L1_ms q; swap
  --> h : ¬L1_ms ↑p = L1_ms ↑q
  · rw [c, if_neg h, if_neg fun e => h (by rw [e])]; rfl
  --> h : L1_ms ↑p = L1_ms ↑q
  rw [c, ← ipo c]
  --> ⊢ ↑((ip (L1_orb ↑p)) (L1_orb ↑q)) = if p = q then 1 else 0
  let e (m i) := ∑ u ∈ range (L1_nb m), L1_C0 m i u • L1_P m u
  let g (m i) := ∑ b ∈ range (L1_nb m), L1_U m i b • e m b
  have o (p) : L1_orb p = (1/√(L1_nn (L1_ms p) (L1_li p))) • g (L1_ms p) (L1_li p) := by
    simp only [L1_orb, L1_Cf, g, e, mul_smul, sum_smul, smul_sum]; /-> ⊢ ∑ u ∈ range (L1_nb (L1_ms p)), ∑ x ∈ range (L1_nb (L1_ms p)), (1 / √(L1_nn (L1_ms p) (L1_li p))) • L1_U (L1_ms p) (L1_li p) x • L1_C0 (L1_ms p) x u • L1_P (L1_ms p) u = ∑ x ∈ range (L1_nb (L1_ms p)), ∑ x_1 ∈ range (L1_nb (L1_ms p)), (1 / √(L1_nn (L1_ms p) (L1_li p))) • L1_U (L1_ms p) (L1_li p) x • L1_C0 (L1_ms p) x x_1 • L1_P (L1_ms p) x_1 -/ exact sum_comm
  have ge (m j i) : ip (g m j) (e m i) = ∑ b ∈ range (L1_nb m), L1_U m j b*L1_S1 m b i := by
    unfold g; bil; sc b hb; rw [ipo (cps (L1_cS m m)), if_pos rfl]; /-> b : ℕ;  hb : b ∈ range (L1_nb m)  ⊢ L1_U m j b * ∑ i_1 ∈ range (L1_nb m), ∑ j ∈ range (L1_nb m), L1_C0 m b i_1 * L1_S m i_1 j * L1_C0 m i j = L1_U m j b * L1_S1 m b i -/ rfl
  obtain ⟨a, b, d⟩ := L1_Fe1 F p p.2; obtain ⟨-, b', d'⟩ := L1_Fe1 F q q.2
  --> a : L1_ms ↑p < 25;  b : L1_li ↑p < L1_nb (L1_ms ↑p);  d : L1_fl (L1_ms ↑p) (L1_li ↑p) = ↑p
  --> b' : L1_li ↑q < L1_nb (L1_ms ↑q);  d' : L1_fl (L1_ms ↑q) (L1_li ↑q) = ↑q
  rw [o, o]; rw [← h] at b' d' ⊢; bil
  --> b' : L1_li ↑q < L1_nb (L1_ms ↑p);  d' : L1_fl (L1_ms ↑p) (L1_li ↑q) = ↑q
  --> ⊢ ↑(1 / √(L1_nn (L1_ms ↑p) (L1_li ↑q)) * (1 / √(L1_nn (L1_ms ↑p) (L1_li ↑p)) * (ip (g (L1_ms ↑p) (L1_li ↑p))) (g (L1_ms ↑p) (L1_li ↑q)))) = if p = q then 1 else 0
  clear c h; generalize L1_ms p = m at *
  --> m : ℕ;  a : m < 25;  b : L1_li ↑p < L1_nb m;  d : L1_fl m (L1_li ↑p) = ↑p;  b' : L1_li ↑q < L1_nb m
  --> d' : L1_fl m (L1_li ↑q) = ↑q
  --> ⊢ ↑(1 / √(L1_nn m (L1_li ↑q)) * (1 / √(L1_nn m (L1_li ↑p)) * (ip (g m (L1_li ↑p))) (g m (L1_li ↑q)))) = if p = q then 1 else 0
  rw [gsch (L1_nb m) (e m) (g m) (fun i l => ?_) (fun i l => by rw [ge]; exact L1_Fnp F m a i l) _ b' _ b, ge]
  --> ⊢ ↑(1 / √(L1_nn m (L1_li ↑q)) * (1 / √(L1_nn m (L1_li ↑p)) * if L1_li ↑p = L1_li ↑q then ∑ b ∈ range (L1_nb m), L1_U m (L1_li ↑q) b * L1_S1 m b (L1_li ↑q) else 0)) = if p = q then 1 else 0
  · by_cases z : p = q
    --> z : p = q
    · have := L1_Fnp F m a _ b'
      --> this : 0 < L1_nn m (L1_li ↑q)
      rw [if_pos z, z, if_pos rfl, ← L1_nn]; norm_cast; field_simp; /-> ⊢ L1_nn m (L1_li ↑q) = √(L1_nn m (L1_li ↑q)) ^ 2 -/ exact (Real.sq_sqrt this.le).symm
    --> z : ¬p = q
    · rw [if_neg z, if_neg fun e => z (Fin.ext (by rw [← d, e, d']))]; /-> ⊢ ↑(1 / √(L1_nn m (L1_li ↑q)) * (1 / √(L1_nn m (L1_li ↑p)) * 0)) = 0 -/ simp
  --> i : ℕ;  l : i < L1_nb m
  --> ⊢ g m i = e m i - ∑ j ∈ range i, ((ip (g m j)) (e m i) / (ip (g m j)) (e m j)) • g m j
  simp only [ge]; unfold g
  --> ⊢ ∑ b ∈ range (L1_nb m), L1_U m i b • e m b = e m i - ∑ x ∈ range i, ((∑ b ∈ range (L1_nb m), L1_U m x b * L1_S1 m b i) / ∑ b ∈ range (L1_nb m), L1_U m x b * L1_S1 m b x) • ∑ b ∈ range (L1_nb m), L1_U m x b • e m b
  conv_lhs => enter [2, b]; rw [L1_U, if_pos l]
  --> ⊢ ∑ b ∈ range (L1_nb m), ((if b = i then 1.0 else 0) - ∑ j ∈ range i, ((∑ b ∈ range (L1_nb m), L1_U m j b * L1_S1 m b i) / ∑ b ∈ range (L1_nb m), L1_U m j b * L1_S1 m b j) * L1_U m j b) • e m b = …
  simp only [sub_smul, sum_sub_distrib, sum_smul, mul_smul, smul_sum]; rw [sum_comm]; congr 1; /-> ⊢ ∑ x ∈ range (L1_nb m), (if x = i then 1.0 else 0) • e m x = e m i -/ norm_num [l]
def L1_O : ON (Fin L1_M) := ⟨fun p => L1_orb p, ⟨0, L1_Fm0 F⟩, L1_on F⟩
lemma L1_Oa (p) : (L1_O F).φ p = L1_orb p := rfl
lemma L1_Vpe {p q r s} (hp : p < L1_M) (hq : q < L1_M) (hr : r < L1_M) (hs : s < L1_M) : V2 L1_R (L1_pf p) (L1_pf q) (L1_pf r) (L1_pf s) = L1_Vg p q r s := by
  wlog l : L1_id q s ≤ L1_id p r generalizing p q r s
  --> this : ∀ {p q r s : ℕ}, p < L1_M → q < L1_M → r < L1_M → s < L1_M → L1_id q s ≤ L1_id p r → V2 L1_R (L1_pf p) (L1_pf q) (L1_pf r) (L1_pf s) = ↑(L1_Vg p q r s)
  --> l : ¬L1_id q s ≤ L1_id p r
  · rw [V2s, this hq hp hs hr (by omega)]; unfold L1_Vg L1_Vp L1_ky; /-> ⊢ ↑(if L1_ms q + L1_ms p = L1_ms s + L1_ms r then L1_Jt (max (L1_id q s) (L1_id p r)) (min (L1_id q s) (L1_id p r)) else 0) = ↑(if L1_ms p + L1_ms q = L1_ms r + L1_ms s then L1_Jt (max (L1_id p r) (L1_id q s)) (min (L1_id p r) (L1_id q s)) else 0) -/ rw [max_comm, min_comm, add_comm (L1_ms q), add_comm (L1_ms s)]
  --> l : L1_id q s ≤ L1_id p r
  have D {p r} (a : p < L1_M) (b : r < L1_M) (x) : conj (L1_pf p x)*L1_pf r x = L1_dK (L1_id p r) * pr (L1_dA (L1_id p r)) (L1_dB (L1_id p r)) (L1_dZ (L1_id p r)) (12-L1_ms p+(L1_ms r-12)) (L1_ms p-12+(12-L1_ms r)) 0 x := by
    simp only [L1_pf, L1_P, Pm, spa (L1_ab _), cjpr, L1_dK, L1_dA, L1_dB, L1_dZ, add_zero]
    rcases (L1_Fde F p a r b).1 with h|h <;> rw [h.1, h.2]
    on_goal 2 => rw [mul_comm, add_comm (12-L1_ms p), add_comm (L1_ms p-12)]
    --> h : L1_du (L1_id p r) = L1_so p ∧ L1_dv (L1_id p r) = L1_so r  ⊢ (long)
    all_goals rw [mulpr (add_pos (L1_ab _).2 (L1_ab _).2)]; simp only [pow_zero, mul_one]; rfl
  have P (I) : 0 < L1_dA I ∧ 0 < L1_dB I := ⟨add_pos (cpos _) (cpos _), add_pos (cpos _) (cpos _)⟩
  have x := (L1_Fde F p hp r hr).2; have y := (L1_Fde F q hq s hs).2
  --> x : L1_dn (L1_id p r) = min (12 - L1_ms p + (L1_ms r - 12)) (L1_ms p - 12 + (12 - L1_ms r)) ∧ L1_dd (L1_id p r) = L1_ms p - L1_ms r + (L1_ms r - L1_ms p)
  --> y : L1_dn (L1_id q s) = min (12 - L1_ms q + (L1_ms s - 12)) (L1_ms q - 12 + (12 - L1_ms s)) ∧ L1_dd (L1_id q s) = L1_ms q - L1_ms s + (L1_ms s - L1_ms q)
  simp only [V2, D hp hr, D hq hs, I2c, I2p _ (P _) (P _), L1_Vg, L1_Vp, max_eq_left l, min_eq_right l]; norm_cast
  clear D; generalize L1_id p r = I at *; generalize L1_id q s = J at *
  --> I : ℕ;  x : L1_dn I = … ∧ L1_dd I = …;  J : ℕ;  y : L1_dn J = … ∧ L1_dd J = …;  l : J ≤ I
  --> ⊢ (L1_dK I * L1_dK J * if 12 - L1_ms p + (L1_ms r - 12) + (12 - L1_ms q + (L1_ms s - 12)) = L1_ms p - 12 + (12 - L1_ms r) + (L1_ms q - 12 + (12 - L1_ms s)) then jf L1_R (12 - L1_ms p + (L1_ms r - 12) + (12 - L1_ms q + (L1_ms s - 12))) (L1_dA I) (L1_dB I) (L1_dZ I) (12 - L1_ms q + (L1_ms s - 12)) (L1_ms q - 12 + (12 - L1_ms s)) (L1_dA J) (L1_dB J) (L1_dZ J) else 0) = if L1_ky p q = L1_ky r s then L1_Jt I J else 0
  by_cases h : L1_ky p q = L1_ky r s; swap
  --> h : ¬L1_ky p q = L1_ky r s
  · rw [if_neg h, if_neg (by unfold L1_ky at h; omega), mul_zero]
  --> h : L1_ky p q = L1_ky r s
  rw [if_pos h]; unfold L1_ky at h
  --> h : L1_ms p + L1_ms q = L1_ms r + L1_ms s  ⊢ … = L1_Jt I J
  rw [if_pos (by omega), L1_Jt, if_pos (by omega), L1_jj]; congr 1
  --> ⊢ … = ∑ t ∈ range L1_Rn, Real.exp (-(L1_dB I * (L1_dZ I - L1_dZ J) ^ 2) * L1_rb J t / (L1_dB I + L1_rb J t)) / √(L1_dB I + L1_rb J t) * ∑ k ∈ range (L1_dn J + 1), L1_cq J t k * ↑(L1_dn I + (L1_dn J + L1_dd J) - k).factorial / (L1_dA I + L1_ra J t) ^ (L1_dn I + (L1_dn J + L1_dd J) - k + 1)
  trans jf L1_R (L1_dn I+(L1_dn J+L1_dd J)) (L1_dA I) (L1_dB I) (L1_dZ I) (L1_dn J) (L1_dn J+L1_dd J) (L1_dA J) (L1_dB J) (L1_dZ J)
  --> ⊢ … = jf L1_R (L1_dn I + (L1_dn J + L1_dd J)) (L1_dA I) (L1_dB I) (L1_dZ I) (L1_dn J) (L1_dn J + L1_dd J) (L1_dA J) (L1_dB J) (L1_dZ J)
  · rcases le_total (L1_ms s) (L1_ms q) with o|o
    --> o : L1_ms s ≤ L1_ms q
    · congr 1 <;> omega
    --> o : L1_ms q ≤ L1_ms s
    · rw [jfs]; /-> ⊢ jf L1_R … (L1_dA I) (L1_dB I) (L1_dZ I) (L1_ms q - 12 + (12 - L1_ms s)) (12 - L1_ms q + (L1_ms s - 12)) (L1_dA J) (L1_dB J) (L1_dZ J) = … -/ congr 1 <;> omega
  --> ⊢ jf L1_R (L1_dn I + (L1_dn J + L1_dd J)) (L1_dA I) (L1_dB I) (L1_dZ I) (L1_dn J) (L1_dn J + L1_dd J) (L1_dA J) (L1_dB J) (L1_dZ J) = …
  rw [jf, min_eq_left (by omega)]; sc t ht; simp only [mul_sum]; sc k hk
  --> t : ℕ;  ht : t ∈ range L1_Rn;  k : ℕ;  hk : k ∈ range (L1_dn J + 1)
  --> ⊢ L1_R.c t * (cf (L1_dA J) (L1_dB J) (L1_R.g t) (L1_dn J) (L1_dn J + L1_dd J) k * ov (L1_dn I + (L1_dn J + L1_dd J) - k) (L1_dA I + rd (L1_dA J) (L1_R.g t)) (L1_dB I) (L1_dZ I) 0 (rd (L1_dB J) (L1_R.g t)) (L1_dZ J) 0) = … * (… / …)
  rw [ov0, Real.sqrt_div Real.pi_pos.le, show Real.exp _ = kf (L1_dB I) (L1_dZ I) (L1_rb J t) (L1_dZ J) by unfold kf; congr 1; /-> ⊢ … / (L1_dB I + L1_rb J t) = -(L1_dB I * L1_rb J t / (L1_dB I + L1_rb J t) * (L1_dZ I - L1_dZ J) ^ 2) -/ ring]
  --> ⊢ L1_R.c t * (… * (kf (L1_dB I) (L1_dZ I) (rd (L1_dB J) (L1_R.g t)) (L1_dZ J) * pl (L1_dA I + rd (L1_dA J) (L1_R.g t)) (L1_dn I + (L1_dn J + L1_dd J) - k) * (√Real.pi / √(L1_dB I + rd (L1_dB J) (L1_R.g t))))) = kf (L1_dB I) (L1_dZ I) (L1_rb J t) (L1_dZ J) / √(L1_dB I + L1_rb J t) * …
  simp only [L1_cq, L1_ra, L1_rb, pl, show c_cf = cf from rfl, show c_rd = rd from rfl, L1_R, div_eq_mul_inv]; generalize (_ ^ _ : ℝ)⁻¹ = w; ring
lemma L1_Voe (p q r s : Fin L1_M) : V2 L1_R (L1_orb p) (L1_orb q) (L1_orb r) (L1_orb s) = L1_Vo p q r s := by
  simp only [L1_Vo, L1_t2, L1_t1, Complex.ofReal_sum, Complex.ofReal_mul, L1_orb]
  rw [V24]; sr d hd; congr 1; rw [V23]; sr c hc; congr 1; rw [V22]; sr b hb; congr 1; rw [V21]; sr a ha; congr 1
  --> d : ℕ;  hd : d < L1_nb (L1_ms ↑s);  c : ℕ;  hc : c < L1_nb (L1_ms ↑r);  b : ℕ
  --> hb : b < L1_nb (L1_ms ↑q);  a : ℕ;  ha : a < L1_nb (L1_ms ↑p)
  --> ⊢ V2 L1_R (L1_P (L1_ms ↑p) a) (L1_P (L1_ms ↑q) b) (L1_P (L1_ms ↑r) c) (L1_P (L1_ms ↑s) d) = ↑(L1_Vg (L1_fl (L1_ms ↑p) a) (L1_fl (L1_ms ↑q) b) (L1_fl (L1_ms ↑r) c) (L1_fl (L1_ms ↑s) d))
  have a := L1_flo F p.2 ha; have b := L1_flo F q.2 hb; have c := L1_flo F r.2 hc; have d := L1_flo F s.2 hd
  --> hd : d✝ < L1_nb (L1_ms ↑s);  hc : c✝ < L1_nb (L1_ms ↑r);  hb : b✝ < L1_nb (L1_ms ↑q)
  --> ha : a✝ < L1_nb (L1_ms ↑p)
  --> a : L1_fl (L1_ms ↑p) a✝ < L1_M ∧ L1_ms (L1_fl (L1_ms ↑p) a✝) = L1_ms ↑p ∧ L1_li (L1_fl (L1_ms ↑p) a✝) = a✝
  --> b : L1_fl (L1_ms ↑q) b✝ < L1_M ∧ L1_ms (L1_fl (L1_ms ↑q) b✝) = L1_ms ↑q ∧ L1_li (L1_fl (L1_ms ↑q) b✝) = b✝
  --> c : L1_fl (L1_ms ↑r) c✝ < L1_M ∧ L1_ms (L1_fl (L1_ms ↑r) c✝) = L1_ms ↑r ∧ L1_li (L1_fl (L1_ms ↑r) c✝) = c✝
  --> d : L1_fl (L1_ms ↑s) d✝ < L1_M ∧ L1_ms (L1_fl (L1_ms ↑s) d✝) = L1_ms ↑s ∧ L1_li (L1_fl (L1_ms ↑s) d✝) = d✝
  --> ⊢ V2 L1_R (L1_P (L1_ms ↑p) a✝) (L1_P (L1_ms ↑q) b✝) (L1_P (L1_ms ↑r) c✝) (L1_P (L1_ms ↑s) d✝) = ↑(L1_Vg (L1_fl (L1_ms ↑p) a✝) (L1_fl (L1_ms ↑q) b✝) (L1_fl (L1_ms ↑r) c✝) (L1_fl (L1_ms ↑s) d✝))
  rw [← L1_Vpe F a.1 b.1 c.1 d.1]; /-> ⊢ … = V2 L1_R (L1_pf (L1_fl (L1_ms ↑p) a✝)) (L1_pf (L1_fl (L1_ms ↑q) b✝)) (L1_pf (L1_fl (L1_ms ↑r) c✝)) (L1_pf (L1_fl (L1_ms ↑s) d✝)) -/ simp only [L1_pf, a.2, b.2, c.2, d.2]
lemma L1_t2c {p q f g} (a : p < L1_M) (b : q < L1_M) (h : ∀ r < L1_M, ∀ s < L1_M, L1_ky r s = L1_ky p q → (f r s:ℝ) = g r s) : L1_t2 f p q = L1_t2 g p q := by
  unfold L1_t2 L1_t1; sr v hv; congr 1; sr u hu; congr 1
  --> v : ℕ;  hv : v < L1_nb (L1_ms q);  u : ℕ;  hu : u < L1_nb (L1_ms p)
  --> ⊢ (fun x => f x (L1_fl (L1_ms q) v)) (L1_fl (L1_ms p) u) = (fun x => g x (L1_fl (L1_ms q) v)) (L1_fl (L1_ms p) u)
  exact h _ (L1_flo F a hu).1 _ (L1_flo F b hv).1 (by simp only [L1_ky, L1_flo F a hu, L1_flo F b hv])
end
section
variable (F : Facts)
def L1_ph (x m i : ℕ) := Pm m (L1_Pk (am m) i+x%2) (L1_Pa (am m) i) (L1_Pj (am m) i+x/2*2) (L1_Pb (am m) i) (L1_Pz (am m) i)
lemma L1_omp (j) : 0 < L1_om j := add_pos_of_pos_of_nonneg (cpos _) (abs_nonneg _)
lemma L1_Pp (a i) : 0 < L1_Pa a i ∧ 0 < L1_Pb a i := by
  unfold L1_Pa L1_Pb; /-> ⊢ (0 < if L1_sc a i < L1_ns then L1_om (L1_sc a i) / 2 + L1_al (L1_sc a i) / 2 else c_pos (L1_pa a i)) ∧ 0 < if L1_sc a i < L1_ns then L1_om (L1_sc a i) / 2 + L1_al (L1_sc a i) / 2 else c_pos (L1_pb a i) -/ constructor <;> split_ifs <;> first | exact cpos _ | exact add_pos (half_pos (L1_omp _)) (half_pos (cpos _))
lemma L1_Gv0 (x y) : Gm (L1_ph x) (L1_ph y) (L1_ov · · · x y) := fun m n i j => by
  --> ⊢ cp (L1_ph x m i) (L1_ph y n j) = ↑(if m = n then (fun x1 x2 x3 => L1_ov x1 x2 x3 x y) (am m) i j else 0)
  simp only [L1_ph, cpP (L1_Pp _ _) (L1_Pp _ _), L1_ov, cov]; split_ifs with h; rw [h]; rfl
def L1_mo (m i : ℕ) := Pm m (L1_Pk (am m) i) (L1_om (L1_sc (am m) i)/2) (L1_Pj (am m) i) (L1_om (L1_sc (am m) i)/2) (L1_Pz (am m) i)
lemma L1_op (j) : 0 < L1_om j/2 ∧ 0 < L1_om j/2 := ⟨half_pos (L1_omp _), half_pos (L1_omp _)⟩
lemma L1_Gmo : Gm L1_mo L1_mo L1_So := fun m n i j => by
  --> ⊢ cp (L1_mo m i) (L1_mo n j) = ↑(if m = n then L1_So (am m) i j else 0)
  simp only [L1_mo, cpP (L1_op _) (L1_op _), L1_So, cov]; split_ifs with h; rw [h]; rfl
def L1_yy (f : SS) (β : Bk) (i : ℕ) := ip (ph β.2 • L1_ph 0 β.1 i) f
def L1_BB (f : SS) := ∑ β : Bk, qf (L1_nF (am β.1)) (L1_nF (am β.1)) (L1_Bm (am β.1)) (L1_yy f β) (L1_yy f β)
def L1_pt (t m i : ℕ) := if L1_Ty (am m) i = t then L1_ph 0 m i else 0
def L1_rho (m i : ℕ) := ∑ x ∈ range (L1_nr (am m) i), L1_cr (am m) i x • L1_ph x m i
lemma L1_Ty0 (a i) : L1_Ty a i = 0 ↔ i < L1_nF a := by unfold L1_Ty; /-> ⊢ (if i < L1_nF a then 0 else 1 + L1_ty a i % 3) = 0 ↔ i < L1_nF a -/ split_ifs <;> omega
lemma L1_k0 {a i} (h : L1_Ty a i ≠ 0) : L1_Pk a i = 0 ∧ L1_Pj a i = 0 := by rw [Ne, L1_Ty0] at h; /-> h : ¬i < L1_nF a -/ exact ⟨if_neg h, if_neg h⟩
lemma L1_Gp (s t) (A : SS →ₗ[ℝ] SS) {X : ℕ → ℕ → ℕ → ℝ} (h : ∀ m n i j, L1_Ty (am m) i = s → L1_Ty (am n) j = t → cp (L1_ph 0 m i) (A (L1_ph 0 n j)) = ((if m = n then X (am m) i j else 0:ℝ):ℂ)) :
    Gm (L1_pt s) (fun m i => A (L1_pt t m i)) fun a i j => if L1_Ty a i = s ∧ L1_Ty a j = t then X a i j else 0 := fun m n i j => by
  --> ⊢ cp (L1_pt s m i) ((fun m i => A (L1_pt t m i)) n j) = ↑(if m = n then (fun a i j => if L1_Ty a i = s ∧ L1_Ty a j = t then X a i j else 0) (am m) i j else 0)
  by_cases a : L1_Ty (am m) i = s; swap; /-> a : ¬L1_Ty (am m) i = s -/ simp [L1_pt, a, cp]
  --> a : L1_Ty (am m) i = s
  by_cases b : L1_Ty (am n) j = t
  --> b : L1_Ty (am n) j = t
  · simp only [L1_pt, a, b, if_true, h m n i j a b, true_and]; /-> ⊢ ↑(if m = n then X (am m) i j else 0) = ↑(if m = n then if L1_Ty (am m) j = t then X (am m) i j else 0 else 0) -/ by_cases e : m = n <;> simp only [e, b, if_true, if_false]
  --> b : ¬L1_Ty (am n) j = t
  · by_cases e : m = n <;> simp [L1_pt, e, b, cp]
lemma L1_GS (s t) : Gm (L1_pt s) (L1_pt t) (L1_SS s t) := L1_Gp s t LinearMap.id fun m n i j _ _ => L1_Gv0 0 0 m n i j
lemma L1_GW (K : GS) (z t) (h : t ≠ 0) : Gm (L1_pt t) (fun m i => K.M z (L1_pt t m i)) fun a i j => if L1_Ty a i = t ∧ L1_Ty a j = t then wv K z a (L1_Pa a i+L1_Pa a j) (L1_Pb a i) (L1_Pz a i) (L1_Pb a j) (L1_Pz a j) else 0 := L1_Gp _ _ _ fun m n i j a b => by
  --> ⊢ cp (L1_ph 0 m i) ((K.M z) (L1_ph 0 n j)) = ↑(if m = n then wv K z (am m) (L1_Pa (am m) i + L1_Pa (am m) j) (L1_Pb (am m) i) (L1_Pz (am m) i) (L1_Pb (am m) j) (L1_Pz (am m) j) else 0)
  simp only [L1_ph, L1_k0 (a.trans_ne h), L1_k0 (b.trans_ne h), Nat.zero_mod, Nat.zero_div, zero_mul, add_zero, cpW (L1_Pp _ _) (L1_Pp _ _)]; split_ifs with h; rw [h]; rfl
lemma L1_Tr {m i} (h : L1_Ty (am m) i = 1) : TO L1_tk L1_a0 (L1_ph 0 m i) = L1_rho m i := by
  simp only [L1_rho, L1_nr, L1_cr, h, if_true, L1_ph, L1_k0 (h.trans_ne one_ne_zero), Nat.zero_mod, Nat.zero_div, zero_mul, zero_add, TOP (L1_Pp _ _)]; /-> ⊢ ∑ x ∈ range 3, tc L1_tk L1_a0 (am m) (L1_Pa (am m) i) (L1_Pb (am m) i) x • Pm m (x % 2) (L1_Pa (am m) i) (x / 2 * 2) (L1_Pb (am m) i) (L1_Pz (am m) i) = ∑ x ∈ range 3, c_tc L1_tk L1_a0 (am m) (L1_Pa (am m) i) (L1_Pb (am m) i) x • Pm m (x % 2) (L1_Pa (am m) i) (x / 2 * 2) (L1_Pb (am m) i) (L1_Pz (am m) i) -/ rfl
lemma L1_GT : Gm (L1_pt 1) (fun m i => TO L1_tk L1_a0 (L1_pt 1 m i)) L1_TT := L1_Gp _ _ _ fun m n i j a b => by
  --> ⊢ cp (L1_ph 0 m i) ((TO L1_tk L1_a0) (L1_ph 0 n j)) = ↑(if m = n then ∑ y ∈ range (L1_nr (am m) j), L1_cr (am m) j y * L1_ov (am m) i j 0 y else 0)
  rw [L1_Tr b, L1_rho, cpr fun y => L1_Gv0 0 y m n i j]; split_ifs with h; rw [h]; rfl
lemma L1_GR : Gm L1_rho L1_rho L1_RR := fun m n i j => by
  --> ⊢ cp (L1_rho m i) (L1_rho n j) = ↑(if m = n then L1_RR (am m) i j else 0)
  rw [L1_rho, L1_rho, cps fun x y => L1_Gv0 x y m n i j]; split_ifs with h; rw [h]; rfl; rfl
lemma L1_G1 : Gm (L1_pt 1) (fun m i => L1_U0.M (zz 0) (L1_pt 1 m i)) L1_WU0 := L1_GW _ _ 1 (by simp)
lemma L1_G2 : Gm (L1_pt 1) (fun m i => L1_U1.M (zz 1) (L1_pt 1 m i)) L1_WU1 := L1_GW _ _ 1 (by simp)
lemma L1_G3 : Gm (L1_pt 2) (fun m i => L1_R0.M (zz 0) (L1_pt 2 m i)) L1_WR0 := L1_GW _ _ 2 (by simp)
lemma L1_G4 : Gm (L1_pt 3) (fun m i => L1_R1.M (zz 1) (L1_pt 3 m i)) L1_WR1 := L1_GW _ _ 3 (by simp)
lemma L1_Hsy (m i j) : L1_Hf (am m) i j = L1_Hf (am m) j i := by
  simp only [L1_Hf, L1_GT.e, L1_GR.e, L1_G1.e, L1_G2.e, L1_G3.e, L1_G4.e, (L1_GS _ _).e, GS.Ms _ _ (L1_pt _ m j), TOs _ _ (L1_pt _ m j), ips (L1_rho m j), ips (L1_pt _ m j) (L1_pt _ m i)]; ring
lemma L1_aml (m : Fin 25) : am m < 13 := by unfold am; /-> ⊢ ↑m - 12 + (12 - ↑m) < 13 -/ omega
def L1_Ae (m c d : ℕ) := if c < L1_nb m ∧ d < L1_nb m then L1_Am m c d else 0
lemma L1_Onf (s) : L1_On.f s = 1 := by simp [GS.f, L1_On, L1_Onn, L1_Onc, L1_Ong]
include F
lemma L1_span {j p} (l : j < L1_ns) (h : p ∈ VV (L1_om j/2) (zz (L1_cn j)) (L1_sn j)) : ∃ c : Bk → ℕ → ℝ, p = lc L1_nF L1_mo c ∧ ∀ (β : Bk) i, L1_sc (am β.1) i ≠ j → c β i = 0 := by
  induction h using Submodule.span_induction with
  --> ⊢ ∃ c, 0 = lc L1_nF L1_mo c ∧ ∀ (β : Bk) (i : ℕ), L1_sc (am ↑β.1) i ≠ j → c β i = 0
  | zero => exact ⟨0, by simp [lc], by simp⟩
  --> x y : SS
  --> hx✝ : x ∈ Submodule.span ℝ ((fun q => ph q.1 • sp (L1_om j / 2) (L1_om j / 2) (zz (L1_cn j)) q.2.1 q.2.2.1 q.2.2.2) '' {q | q.2.1 + q.2.2.1 + q.2.2.2 < L1_sn j})
  --> hy✝ : y ∈ Submodule.span ℝ ((fun q => ph q.1 • sp (L1_om j / 2) (L1_om j / 2) (zz (L1_cn j)) q.2.1 q.2.2.1 q.2.2.2) '' {q | q.2.1 + q.2.2.1 + q.2.2.2 < L1_sn j})
  --> a : ∃ c, x = lc L1_nF L1_mo c ∧ ∀ (β : Bk) (i : ℕ), L1_sc (am ↑β.1) i ≠ j → c β i = 0
  --> b : ∃ c, y = lc L1_nF L1_mo c ∧ ∀ (β : Bk) (i : ℕ), L1_sc (am ↑β.1) i ≠ j → c β i = 0
  --> ⊢ ∃ c, x + y = lc L1_nF L1_mo c ∧ ∀ (β : Bk) (i : ℕ), L1_sc (am ↑β.1) i ≠ j → c β i = 0
  | add x y _ _ a b => obtain ⟨c, rfl, a⟩ := a; obtain ⟨d, rfl, b⟩ := b; /-> c : Bk → ℕ → ℝ;  a : ∀ (β : Bk) (i : ℕ), L1_sc (am ↑β.1) i ≠ j → c β i = 0;  hx✝ : lc L1_nF L1_mo c ∈ …;  d : Bk → ℕ → ℝ;  b : ∀ (β : Bk) (i : ℕ), L1_sc (am ↑β.1) i ≠ j → d β i = 0;  hy✝ : lc L1_nF L1_mo d ∈ …  ⊢ ∃ c_1, lc L1_nF L1_mo c + lc L1_nF L1_mo d = lc L1_nF L1_mo c_1 ∧ ∀ (β : Bk) (i : ℕ), L1_sc (am ↑β.1) i ≠ j → c_1 β i = 0 -/ exact ⟨c+d, by simp [lc, add_smul, sum_add_distrib], fun β i h => by simp [a β i h, b β i h]⟩
  --> r : ℝ;  x : SS
  --> hx✝ : x ∈ Submodule.span ℝ ((fun q => ph q.1 • sp (L1_om j / 2) (L1_om j / 2) (zz (L1_cn j)) q.2.1 q.2.2.1 q.2.2.2) '' {q | q.2.1 + q.2.2.1 + q.2.2.2 < L1_sn j})
  --> a : ∃ c, x = lc L1_nF L1_mo c ∧ ∀ (β : Bk) (i : ℕ), L1_sc (am ↑β.1) i ≠ j → c β i = 0
  --> ⊢ ∃ c, r • x = lc L1_nF L1_mo c ∧ ∀ (β : Bk) (i : ℕ), L1_sc (am ↑β.1) i ≠ j → c β i = 0
  | smul r x _ a => obtain ⟨c, rfl, a⟩ := a; /-> c : Bk → ℕ → ℝ;  a : ∀ (β : Bk) (i : ℕ), L1_sc (am ↑β.1) i ≠ j → c β i = 0;  hx✝ : lc L1_nF L1_mo c ∈ …  ⊢ ∃ c_1, r • lc L1_nF L1_mo c = lc L1_nF L1_mo c_1 ∧ ∀ (β : Bk) (i : ℕ), L1_sc (am ↑β.1) i ≠ j → c_1 β i = 0 -/ exact ⟨r•c, by simp only [lc, smul_sum, Pi.smul_apply, smul_eq_mul, mul_smul], fun β i h => by simp [a β i h]⟩
  | mem x h =>
    --> x : SS
    --> h : x ∈ (fun q => ph q.1 • sp (L1_om j / 2) (L1_om j / 2) (zz (L1_cn j)) q.2.1 q.2.2.1 q.2.2.2) '' {q | q.2.1 + q.2.2.1 + q.2.2.2 < L1_sn j}
    --> ⊢ ∃ c, x = lc L1_nF L1_mo c ∧ ∀ (β : Bk) (i : ℕ), L1_sc (am ↑β.1) i ≠ j → c β i = 0
    obtain ⟨⟨t,a,b,k⟩, q, rfl⟩ := h
    --> t : Bool;  a b k : ℕ;  q : (t, a, b, k) ∈ {q | q.2.1 + q.2.2.1 + q.2.2.2 < L1_sn j}
    --> ⊢ ∃ c, (fun q => ph q.1 • sp (L1_om j / 2) (L1_om j / 2) (zz (L1_cn j)) q.2.1 q.2.2.1 q.2.2.2) (t, a, b, k) = lc L1_nF L1_mo c ∧ …
    change a+b+k < _ at q
    --> q : a + b + k < L1_sn j
    have n := ((L1_Fst F).2.2 j l).1
    --> n : L1_sn j ≤ 12
    obtain ⟨m, e⟩ : ∃ m : Fin 25, m.val = 12+a-b := ⟨⟨_, by omega⟩, rfl⟩
    have h := (L1_Ffi F j l (am m) (L1_aml m) (min a b) (by omega) k (by omega)).resolve_left (by unfold am; /-> ⊢ ¬L1_sn j ≤ ↑m - 12 + (12 - ↑m) + 2 * min a b + k -/ omega)
    --> h : L1_fi j (am ↑m) (min a b) k < L1_nF (am ↑m) ∧ L1_sc (am ↑m) (L1_fi j (am ↑m) (min a b) k) = j ∧ L1_Pk (am ↑m) (L1_fi j (am ↑m) (min a b) k) = min a b ∧ L1_Pj (am ↑m) (L1_fi j (am ↑m) (min a b) k) = k
    generalize L1_fi _ _ _ _ = i at h
    --> i : ℕ;  h : i < L1_nF (am ↑m) ∧ L1_sc (am ↑m) i = j ∧ L1_Pk (am ↑m) i = min a b ∧ L1_Pj (am ↑m) i = k
    refine ⟨fun β u => if β = (m,t) then (if u = i then 1 else 0) else 0, ?_, fun β u d => ?_⟩
    --> ⊢ … = lc L1_nF L1_mo fun β u => if β = (m, t) then if u = i then 1 else 0 else 0
    · simp only [lc, ite_smul, zero_smul, one_smul, sum_ite_irrel, sum_const_zero, sum_ite_eq', mem_univ, mem_range, if_true, h, L1_mo, L1_Pz, l, Pm]
      --> ⊢ ph t • sp (L1_om j / 2) (L1_om j / 2) (zz (L1_cn j)) a b k = ph t • sp (L1_om j / 2) (L1_om j / 2) (c_zz (L1_cn j)) (↑m - 12 + min a b) (12 - ↑m + min a b) k
      rw [show m.val-12+min a b = a by omega, show 12-m.val+min a b = b by omega]; /-> ⊢ … = ph t • sp (L1_om j / 2) (L1_om j / 2) (c_zz (L1_cn j)) a b k -/ rfl
    --> β : Bk;  u : ℕ;  d : L1_sc (am ↑β.1) u ≠ j
    --> ⊢ (fun β u => if β = (m, t) then if u = i then 1 else 0 else 0) β u = 0
    · dsimp only; split_ifs with x y <;> try rfl
      --> x : β = (m, t);  y : u = i  ⊢ 1 = 0
      subst x y; /-> d : L1_sc (am ↑(m, t).1) u ≠ j;  h : u < L1_nF (am ↑m) ∧ L1_sc (am ↑m) u = j ∧ L1_Pk (am ↑m) u = min a b ∧ L1_Pj (am ↑m) u = k -/ exact (d h.2.1).elim
lemma L1_st1 (f : SS) : L1_del*ip f f + (1+L1_eta)*(ip f (L1_U0.M (zz 0) f)+ip f (L1_U1.M (zz 1) f)) ≤ ip f (TO L1_tk L1_a0 f) + L1_BB f := by
  have ap (j) : 0 < L1_al j := cpos _
  choose p pm pl using fun j => ims (ap j).le (L1_omp j) (zz (L1_cn j)) (L1_sn j) f
  --> p : ℕ → SS;  pm : ∀ (j : ℕ), p j ∈ VV (L1_om j / 2) (zz (L1_cn j)) (L1_sn j)
  --> pl : ∀ (j : ℕ), (ip f) ((ML fun x => hp (L1_al j) (L1_om j) (L1_sn j) (‖x - zp (zz (L1_cn j))‖ ^ 2)) f) ≤ (ip f) (LR f) + 2 * L1_om j * ↑(L1_sn j) * (2 * (ip (p j)) ((ML (ga (L1_al j / 2) (L1_al j / 2) (zz (L1_cn j)))) f) - (ip (p j)) (p j))
  choose! c ce cz using fun j l => L1_span F l (pm j)
  --> c : ℕ → Bk → ℕ → ℝ;  ce : ∀ j < L1_ns, p j = lc L1_nF L1_mo (c j)
  --> cz : ∀ j < L1_ns, ∀ (β : Bk) (i : ℕ), L1_sc (am ↑β.1) i ≠ j → c j β i = 0
  have A : ∑ j ∈ range L1_ns, L1_wt j*(2*ip (p j) (ML (ga (L1_al j/2) (L1_al j/2) (zz (L1_cn j))) f) - ip (p j) (p j)) ≤ L1_BB f := by
    trans ∑ j ∈ range L1_ns, ∑ β : Bk, L1_wt j*(2*∑ i ∈ range (L1_nF (am β.1)), c j β i*L1_yy f β i - qf (L1_nF (am β.1)) (L1_nF (am β.1)) (L1_So (am β.1)) (c j β) (c j β))
    --> ⊢ … ≤ ∑ j ∈ range L1_ns, ∑ β, L1_wt j * (2 * ∑ i ∈ range (L1_nF (am ↑β.1)), c j β i * L1_yy f β i - qf (L1_nF (am ↑β.1)) (L1_nF (am ↑β.1)) (L1_So (am ↑β.1)) (c j β) (c j β))
    · apply le_of_eq; sr j l
      --> j : ℕ;  l : j < L1_ns
      --> ⊢ L1_wt j * (2 * (ip (p j)) ((ML (ga (L1_al j / 2) (L1_al j / 2) (zz (L1_cn j)))) f) - (ip (p j)) (p j)) = ∑ β, L1_wt j * (2 * ∑ i ∈ range (L1_nF (am ↑β.1)), c j β i * L1_yy f β i - qf (L1_nF (am ↑β.1)) (L1_nF (am ↑β.1)) (L1_So (am ↑β.1)) (c j β) (c j β))
      rw [← mul_sum, sum_sub_distrib, ← mul_sum, ce j l, L1_Gmo.q, lci]; congr 3; sc β hβ; sc i hi
      --> β : Bk;  hβ : β ∈ univ;  i : ℕ;  hi : i ∈ range (L1_nF (am ↑β.1))
      --> ⊢ c j β i * (ip (ph β.2 • L1_mo (↑β.1) i)) … = c j β i * L1_yy f β i
      by_cases e : L1_sc (am β.1) i = j; swap; /-> e : ¬L1_sc (am ↑β.1) i = j -/ simp [cz j l β i e]
      --> e : L1_sc (am ↑β.1) i = j
      have t := gtg (half_pos (ap j)).le (zz (L1_cn j))
      --> t : HasTemperateGrowth (ga (L1_al j / 2) (L1_al j / 2) (zz (L1_cn j)))
      rw [MLs t, ips, L1_yy]; congr 3; ext x
      --> x : Space  ⊢ (… (ph β.2 • L1_mo (↑β.1) i)) x = (ph β.2 • L1_ph 0 (↑β.1) i) x
      simp only [MLa t, SchwartzMap.smul_apply, L1_mo, L1_ph, Pm, spa (L1_op _), spa (L1_Pp _ _), smul_eq_mul]
      simp only [L1_Pa, L1_Pb, L1_Pz, e, l, if_true, pr, gaz, show c_zz = zz from rfl, add_mul (L1_om j/2), neg_add, Real.exp_add, Complex.ofReal_mul, Nat.zero_mod, Nat.zero_div, zero_mul, add_zero]; ring
    --> ⊢ ∑ j ∈ range L1_ns, ∑ β, L1_wt j * (2 * ∑ i ∈ range (L1_nF (am ↑β.1)), c j β i * L1_yy f β i - qf (L1_nF (am ↑β.1)) (L1_nF (am ↑β.1)) (L1_So (am ↑β.1)) (c j β) (c j β)) ≤ L1_BB f
    rw [sum_comm]; refine sum_le_sum fun β _ => ?_
    --> β : Bk;  x✝ : β ∈ univ
    --> ⊢ ∑ x ∈ range L1_ns, L1_wt x * (2 * ∑ i ∈ range (L1_nF (am ↑β.1)), c x β i * L1_yy f β i - qf (L1_nF (am ↑β.1)) (L1_nF (am ↑β.1)) (L1_So (am ↑β.1)) (c x β) (c x β)) ≤ qf (L1_nF (am ↑β.1)) (L1_nF (am ↑β.1)) (L1_Bm (am ↑β.1)) (L1_yy f β) (L1_yy f β)
    have P := L1_Fsg F _ (L1_aml β.1) fun i => if i < L1_nF (am β.1) then (if L1_sc (am β.1) i < L1_ns then c (L1_sc (am β.1) i) β i else 0) else L1_yy f β (i-L1_nF (am β.1))
    replace cz := fun j l => cz j l β
    --> cz : ∀ j < L1_ns, ∀ (i : ℕ), L1_sc (am ↑β.1) i ≠ j → c j β i = 0
    generalize am β.1 = a at *; generalize L1_yy f β = y at *
    --> a : ℕ;  cz : ∀ j < L1_ns, ∀ (i : ℕ), L1_sc a i ≠ j → c j β i = 0;  y : ℕ → ℝ
    --> ⊢ ∑ x ∈ range L1_ns, L1_wt x * (2 * ∑ i ∈ range (L1_nF a), c x β i * y i - qf (L1_nF a) (L1_nF a) (L1_So a) (c x β) (c x β)) ≤ qf (L1_nF a) (L1_nF a) (L1_Bm a) y y
    rw [← sub_nonneg]; refine P.trans_eq ?_
    simp only [qf, mul_sub, sum_sub_distrib]; simp only [mul_sum]
    rw [sum_comm (s := range L1_ns), sum_comm (s := range L1_ns), sum_range_add, ← sum_add_distrib, ← sum_sub_distrib, ← sum_sub_distrib]; sr i hi
    --> i : ℕ;  hi : i < L1_nF a  ⊢ (long)
    simp +contextual only [sum_range_add, hi, if_true, Nat.not_lt.2 (Nat.le_add_right _ _), if_false, Nat.add_sub_cancel_left, sum_range, Fin.is_lt, mul_zero, zero_mul, sum_const_zero, zero_add, Fin.val_castAdd, Fin.val_natAdd, Fin.sum_univ_add]
    by_cases l : L1_sc a i < L1_ns; swap
    --> l : ¬L1_sc a i < L1_ns  ⊢ (long)
    · simp [l, fun j : Fin L1_ns => cz j j.2 i (by omega)]
    --> l : L1_sc a i < L1_ns  ⊢ (long)
    have s (g : Fin L1_ns → ℝ) (h : ∀ j : Fin L1_ns, c j β i = 0 → g j = 0) : ∑ j, g j = g ⟨_,l⟩ := Fintype.sum_eq_single _ fun j d => h j (cz j j.2 i fun e => d (Fin.ext e.symm))
    --> s : ∀ (g : Fin L1_ns → ℝ), (∀ (j : Fin L1_ns), c (↑j) β i = 0 → g j = 0) → ∑ j, g j = g ⟨L1_sc a i, l⟩
    --> ⊢ (long)
    rw [s _ (by simp +contextual), s _ (by simp +contextual)]
    have w (k) : (c (L1_sc a i) β i*L1_Sg a i k*if L1_sc a k < L1_ns then c (L1_sc a k) β k else 0) = L1_wt (L1_sc a i)*(c (L1_sc a i) β i*L1_So a i k*c (L1_sc a i) β k) := by
      by_cases e : L1_sc a k = L1_sc a i
      --> e : L1_sc a k = L1_sc a i
      · simp only [L1_Sg, e, l, if_true]; /-> ⊢ c (L1_sc a i) β i * (L1_wt (L1_sc a i) * L1_So a i k) * c (L1_sc a i) β k = … -/ ring
      --> e : ¬L1_sc a k = L1_sc a i
      · simp [L1_Sg, e, l, cz _ l k e]
    simp only [l, if_true, w]
    --> ⊢ ∑ x, L1_wt (L1_sc a i) * (c (L1_sc a i) β i * L1_So a i ↑x * c (L1_sc a i) β ↑x) + ∑ x, (c (L1_sc a i) β i * if ↑x = i then -(2 * L1_wt (L1_sc a i)) else 0) * y ↑x + ∑ x, y i * L1_Bm a i ↑x * y ↑x = ∑ x, y i * L1_Bm a i ↑x * y ↑x - (L1_wt (L1_sc a i) * (2 * (c (L1_sc a i) β i * y i)) - ∑ x, L1_wt (L1_sc a i) * (c (L1_sc a i) β i * L1_So a i ↑x * c (L1_sc a i) β ↑x))
    have v (k : Fin (L1_nF a)) : k.val = i ↔ k = ⟨i,hi⟩ := by simp [Fin.ext_iff]
    simp [v]; /-> ⊢ … + -(c (L1_sc a i) β i * (2 * L1_wt (L1_sc a i)) * y i) + ∑ x, y i * L1_Bm a i ↑x * y ↑x = … -/ ring
  have B := sum_le_sum (s := range L1_ns) fun j _ => mul_le_mul_of_nonneg_left (pl j) (show 0 ≤ L1_cw j from (cpos _).le)
  --> B : ∑ i ∈ range L1_ns, L1_cw i * (ip f) ((ML fun x => hp (L1_al i) (L1_om i) (L1_sn i) (‖x - zp (zz (L1_cn i))‖ ^ 2)) f) ≤ ∑ i ∈ range L1_ns, L1_cw i * ((ip f) (LR f) + 2 * L1_om i * ↑(L1_sn i) * (2 * (ip (p i)) ((ML (ga (L1_al i / 2) (L1_al i / 2) (zz (L1_cn i)))) f) - (ip (p i)) (p i)))
  simp only [mul_add (L1_cw _), sum_add_distrib, ← sum_mul, ← mul_assoc (L1_cw _) (_*_*_), ← L1_wt.eq_1] at B
  --> B : … ≤ (∑ i ∈ range L1_ns, L1_cw i) * (ip f) (LR f) + ∑ x ∈ range L1_ns, L1_wt x * (2 * (ip (p x)) ((ML (ga (L1_al x / 2) (L1_al x / 2) (zz (L1_cn x)))) f) - (ip (p x)) (p x))
  have C := (((repM (L1_U0.tg (zz 0)) f).add (repM (L1_U1.tg (zz 1)) f)).cm (1+L1_eta)).le ((Rp.sum (range L1_ns) fun j => (repM (hpt (ap j).le (L1_om j) (L1_sn j) (zz (L1_cn j))) f).cm (L1_cw j)).add ((repN f).cm (L1_as 0+L1_as 1))) fun x => by
    --> x : Space
    --> ⊢ (1 + L1_eta) * (L1_U0.f (‖x - zp (zz 0)‖ ^ 2) * Complex.normSq (f x) + L1_U1.f (‖x - zp (zz 1)‖ ^ 2) * Complex.normSq (f x)) ≤ ∑ i ∈ range L1_ns, L1_cw i * (hp (L1_al i) (L1_om i) (L1_sn i) (‖x - zp (zz (L1_cn i))‖ ^ 2) * Complex.normSq (f x)) + (L1_as 0 + L1_as 1) * Complex.normSq (f x)
    have a := L1_He0.pos (L1_Fh0 F) _ (sq_nonneg ‖x-zp (zz 0)‖); have b := L1_He1.pos (L1_Fh1 F) _ (sq_nonneg ‖x-zp (zz 1)‖)
    --> a : 0 ≤ L1_He0.f (‖x - zp (zz 0)‖ ^ 2);  b : 0 ≤ L1_He1.f (‖x - zp (zz 1)‖ ^ 2)
    simp only [L1_He0e, L1_He1e, L1_Hc0e, L1_Hc1e, L1_Hd0e, L1_Hd1e, GS.appf, L1_Onf] at a b
    --> a : 0 ≤ 1 * (1 * L1_Ha0.f (‖x - zp (zz 0)‖ ^ 2) + -1 * L1_Hb0.f (‖x - zp (zz 0)‖ ^ 2)) + -1 * ((1 + L1_eta) * L1_U0.f (‖x - zp (zz 0)‖ ^ 2) + -L1_as 0 * 1)
    --> b : 0 ≤ 1 * (1 * L1_Ha1.f (‖x - zp (zz 1)‖ ^ 2) + -1 * L1_Hb1.f (‖x - zp (zz 1)‖ ^ 2)) + -1 * ((1 + L1_eta) * L1_U1.f (‖x - zp (zz 1)‖ ^ 2) + -L1_as 1 * 1)
    have k : L1_Ha0.f (‖x-zp (zz 0)‖^2) - L1_Hb0.f (‖x-zp (zz 0)‖^2) + (L1_Ha1.f (‖x-zp (zz 1)‖^2) - L1_Hb1.f (‖x-zp (zz 1)‖^2)) ≤ ∑ j ∈ range L1_ns, L1_cw j*hp (L1_al j) (L1_om j) (L1_sn j) (‖x-zp (zz (L1_cn j))‖^2) := by
      simp only [GS.f, L1_Ha0, L1_Ha1, L1_Hb0, L1_Hb1, L1_Ha0n, L1_Ha1n, L1_Hb0n, L1_Hb1n, L1_Ha0c, L1_Ha1c, L1_Hb0c, L1_Hb1c, L1_Ha0g, L1_Ha1g, L1_Hb0g, L1_Hb1g, ← sum_sub_distrib, ← sum_add_distrib]
      refine sum_le_sum fun j m => ?_
      --> j : ℕ;  m : j ∈ range L1_ns  ⊢ (long)
      have q (s) : L1_cw j*(L1_om j*(2*L1_sn j+3)-3*L1_al j+(L1_om j^2-L1_al j^2)/(L1_al j/1000))*Real.exp (-(L1_al j*s)) - L1_cw j*((L1_om j^2-L1_al j^2)/(L1_al j/1000))*Real.exp (-(L1_al j*0.999*s)) ≤ L1_cw j*hp (L1_al j) (L1_om j) (L1_sn j) s := by
        have a := ap j; have b : 0 < L1_cw j := cpos _
        --> a : 0 < L1_al j
        have c : 0 ≤ L1_om j^2-L1_al j^2 := by unfold L1_om; /-> ⊢ 0 ≤ (L1_al j + |L1_sd j|) ^ 2 - L1_al j ^ 2 -/ nlinarith [abs_nonneg (L1_sd j)]
        rw [show -(L1_al j*0.999*s) = -(L1_al j*s)+L1_al j/1000*s by ring, Real.exp_add, hp]
        --> ⊢ … - … * (Real.exp (-(L1_al j * s)) * Real.exp (L1_al j / 1000 * s)) ≤ L1_cw j * (Real.exp (-(L1_al j * s)) * (L1_om j * (2 * ↑(L1_sn j) + 3) - 3 * L1_al j - (L1_om j ^ 2 - L1_al j ^ 2) * s))
        grw [← Real.add_one_le_exp (L1_al j/1000*s)]; apply le_of_eq; field_simp; /-> ⊢ L1_al j * (L1_om j * (2 * ↑(L1_sn j) + 3) - 3 * L1_al j) + (L1_om j ^ 2 - L1_al j ^ 2) * 1000 - (L1_om j ^ 2 - L1_al j ^ 2) * (L1_al j * s + 1000) = L1_al j * … -/ ring
      have := ((L1_Fst F).2.2 j (mem_range.1 m)).2
      --> this : L1_cn j < 2  ⊢ (long)
      interval_cases L1_cn j <;> simp only [if_true, zero_ne_one, one_ne_zero, if_false, zero_mul, sub_self, add_zero, zero_add] <;> exact q _
    simp only [← mul_assoc (L1_cw _), ← sum_mul]
    --> ⊢ … ≤ (∑ i ∈ range L1_ns, L1_cw i * …) * Complex.normSq (f x) + …
    have n := Complex.normSq_nonneg (f x)
    --> n : 0 ≤ Complex.normSq (f x)
    linear_combination Complex.normSq (f x)*(a+b+k)
  --> C : (1 + L1_eta) * ((ip f) ((ML fun x => L1_U0.f (‖x - zp (zz 0)‖ ^ 2)) f) + (ip f) ((ML fun x => L1_U1.f (‖x - zp (zz 1)‖ ^ 2)) f)) ≤ ∑ i ∈ range L1_ns, L1_cw i * (ip f) ((ML fun x => hp (L1_al i) (L1_om i) (L1_sn i) (‖x - zp (zz (L1_cn i))‖ ^ 2)) f) + (L1_as 0 + L1_as 1) * (ip f) f
  unfold TO GS.M; bil
  --> ⊢ L1_del * (ip f) f + (1 + L1_eta) * ((ip f) ((ML fun x => L1_U0.f (‖x - zp (zz 0)‖ ^ 2)) f) + (ip f) ((ML fun x => L1_U1.f (‖x - zp (zz 1)‖ ^ 2)) f)) ≤ L1_tk * (ip f) (LR f) + L1_a0 * (ip f) f + L1_BB f
  linarith [mul_le_mul_of_nonneg_right (L1_Fst F).1 (LR0 f), mul_le_mul_of_nonneg_right (L1_Fst F).2.1 (ip0 f)]
lemma L1_st2 (f : SS) : ∑ β : Bk, qf (L1_nF (am β.1)) (L1_nF (am β.1)) (L1_Ae β.1) (L1_yy f β) (L1_yy f β) ≤ ip f (TO L1_tk L1_a0 f) - ip f (L1_U0.M (zz 0) f) - ip f (L1_U1.M (zz 1) f) := by
  obtain ⟨θ, hθ⟩ : ∃ θ : Bk → ℕ → ℝ, ∀ β, θ β = mv (L1_nF (am β.1)) (L1_X (am β.1)) (L1_yy f β) := ⟨_, fun _ => rfl⟩
  refine le_trans ?_ (st2 _ (TOs _ _) (L1_R0.inv L1_U0 (L1_FiR0 F)) (L1_R1.inv L1_U1 (L1_FiR1 F)) _ _ (show 0 < L1_eta from cpos _) (show 0 < L1_del from cpos _) f (lc L1_nT (L1_pt 1) θ) (lc L1_nT (L1_pt 2) θ) (lc L1_nT (L1_pt 3) θ) (lc L1_nT (L1_pt 0) θ) _ (L1_st1 F _))
  have r : TO L1_tk L1_a0 (lc L1_nT (L1_pt 1) θ) - lc L1_nT (L1_pt 2) θ - lc L1_nT (L1_pt 3) θ - lc L1_nT (L1_pt 0) θ = lc L1_nT L1_rho θ := by
    rw [(TOc _ _).l]; simp only [lc, ← sum_sub_distrib, ← smul_sub]; sc β hβ; sc i hi; congr 2
    --> β : Bk;  hβ : β ∈ univ;  i : ℕ;  hi : i ∈ range (L1_nT (am ↑β.1))
    --> ⊢ (TO L1_tk L1_a0) (L1_pt 1 (↑β.1) i) - L1_pt 2 (↑β.1) i - L1_pt 3 (↑β.1) i - L1_pt 0 (↑β.1) i = L1_rho (↑β.1) i
    have : L1_Ty (am β.1) i < 4 := by unfold L1_Ty; /-> ⊢ (if i < L1_nF (am ↑β.1) then 0 else 1 + L1_ty (am ↑β.1) i % 3) < 4 -/ split_ifs <;> omega
    by_cases h : L1_Ty (am β.1) i = 1; /-> h : L1_Ty (am ↑β.1) i = 1 -/ simp [L1_pt, h, L1_Tr h]
    --> h : ¬L1_Ty (am ↑β.1) i = 1
    simp only [L1_pt, L1_rho, L1_nr, L1_cr, h, if_false]; /-> ⊢ ((((TO L1_tk L1_a0) 0 - if L1_Ty (am ↑β.1) i = 2 then L1_ph 0 (↑β.1) i else 0) - if L1_Ty (am ↑β.1) i = 3 then L1_ph 0 (↑β.1) i else 0) - if L1_Ty (am ↑β.1) i = 0 then L1_ph 0 (↑β.1) i else 0) = ∑ x ∈ range 1, -1 • L1_ph x (↑β.1) i -/ interval_cases L1_Ty (am β.1) i <;> simp at h ⊢
  have z : lc L1_nT (L1_pt 0) θ = lc L1_nF (L1_ph 0) θ := by
    sc β hβ; simp [L1_nT, sum_range_add, L1_pt, L1_Ty0]; sr i hi; /-> β : Bk;  hβ : β ∈ univ;  i : ℕ;  hi : i < L1_nF (am ↑β.1)  ⊢ (if i < L1_nF (am ↑β.1) then θ β i • ph β.2 • L1_ph 0 (↑β.1) i else 0) = θ β i • ph β.2 • L1_ph 0 (↑β.1) i -/ rw [if_pos hi]
  rw [r, z, lci L1_nF, (TOc _ _).l]; simp only [(GS.cl _ _).l, L1_GT.q, L1_GR.q, L1_G1.q, L1_G2.q, L1_G3.q, L1_G4.q, (L1_GS _ _).q, L1_BB, ← L1_yy.eq_1]
  simp only [← sum_add_distrib, ← sum_sub_distrib, mul_sum univ, sum_div univ]
  refine sum_le_sum fun β _ => ?_
  --> β : Bk;  x✝ : β ∈ univ  ⊢ (long)
  have e (i) (h : i < L1_nF (am β.1)) : L1_yy (f-lc L1_nT (L1_pt 1) θ) β i = L1_yy f β i - ∑ j ∈ range (L1_nT (am β.1)), L1_Ot (am β.1) i j*θ β j := by
    have := (L1_GS 0 1).r L1_nT θ β i; rw [L1_pt, if_pos ((L1_Ty0 _ _).2 h)] at this
    --> this : (ip (ph β.2 • L1_ph 0 (↑β.1) i)) (lc L1_nT (L1_pt 1) θ) = ∑ j ∈ range (L1_nT (am ↑β.1)), L1_SS 0 1 (am ↑β.1) i j * θ β j
    rw [L1_yy, map_sub, this]; congr 1; sr j hj; /-> j : ℕ;  hj : j < L1_nT (am ↑β.1)  ⊢ L1_SS 0 1 (am ↑β.1) i j * θ β j = L1_Ot (am ↑β.1) i j * θ β j -/ rw [L1_Ot, if_pos hj]
  have P : 0 ≤ qf (L1_nF (am β.1)) (L1_nF (am β.1)) (fun c d => L1_Fm (am β.1) c d + -L1_Ae β.1 c d) (L1_yy f β) (L1_yy f β) := L1_Fob F β.1 β.1.2 _
  have sy := L1_Hsy β.1; have ri := L1_Fri F _ (L1_aml β.1); replace hθ := hθ β
  --> sy : ∀ (i j : ℕ), L1_Hf (am ↑β.1) i j = L1_Hf (am ↑β.1) j i
  --> ri : ∀ i < L1_nT (am ↑β.1), L1_rm (L1_rid (am ↑β.1) i) = am ↑β.1 ∧ L1_ri (L1_rid (am ↑β.1) i) = i
  --> hθ : θ β = mv (L1_nF (am ↑β.1)) (L1_X (am ↑β.1)) (L1_yy f β)  ⊢ (long)
  generalize L1_yy (f-_) β = w at *; generalize am β.1 = a at *; generalize L1_yy f β = y at *; generalize θ β = x at *
  --> w : ℕ → ℝ;  a : ℕ;  sy : ∀ (i j : ℕ), L1_Hf a i j = L1_Hf a j i
  --> ri : ∀ i < L1_nT a, L1_rm (L1_rid a i) = a ∧ L1_ri (L1_rid a i) = i;  y : ℕ → ℝ
  --> P : 0 ≤ qf (L1_nF a) (L1_nF a) (fun c d => L1_Fm a c d + -L1_Ae (↑β.1) c d) y y;  x : ℕ → ℝ
  --> hθ : x = mv (L1_nF a) (L1_X a) y
  --> e : ∀ i < L1_nF a, w i = y i - ∑ j ∈ range (L1_nT a), L1_Ot a i j * x j  ⊢ (long)
  have E (i) (h : i < L1_nF a) : mv (L1_nF a) (L1_Em a) y i = w i := by
    rw [e i h, hθ, mvs, mv, sum_congr rfl fun c m => by rw [L1_Em, if_pos ⟨mem_range.1 m, h⟩]]; /-> ⊢ ∑ c ∈ range (L1_nF a), ((if i = c then 1 else 0) - ∑ j ∈ range (L1_nT a), L1_Ot a i j * L1_X a c j) * y c = y i - ∑ c ∈ range (L1_nF a), (∑ j ∈ range (L1_nT a), L1_Ot a i j * L1_X a c j) * y c -/ simp [sub_mul, h]
  rw [qad, qcg (X := L1_Fm a) (fun c x d y => if_pos ⟨x,y⟩), qad, qmv, qmv] at P
  --> P : 0 ≤ ∑ i ∈ range (L1_nT a), mv (L1_nF a) (L1_X a) y i * mv (L1_nF a) (L1_HX a) y i + ∑ i ∈ range (L1_nF a), mv (L1_nF a) (L1_Em a) y i * mv (L1_nF a) (L1_Gx a) y i + qf (L1_nF a) (L1_nF a) (fun c d => -L1_Ae (↑β.1) c d) y y
  --> ⊢ (long)
  have h1 : ∑ i ∈ range (L1_nT a), mv (L1_nF a) (L1_X a) y i*mv (L1_nF a) (L1_HX a) y i = qf (L1_nT a) (L1_nT a) (L1_Hf a) x x := by
    rw [qtri _ _ sy, hθ]; sr i hi; congr 1; rw [mvs]; sr c hc; rw [L1_HX, if_pos ⟨hc,hi⟩]; congr 1; sr j hj
    --> i : ℕ;  hi : i < L1_nT a;  c : ℕ;  hc : c < L1_nF a;  j : ℕ;  hj : j < i + 1
    --> ⊢ L1_Ht (L1_rid a i) j * L1_X a c j = (if j < i then 2 * L1_Hf a i j else L1_Hf a i j) * L1_X a c j
    rw [L1_Ht, (ri i hi).1, (ri i hi).2, if_pos hj]
  have h2 : ∑ i ∈ range (L1_nF a), mv (L1_nF a) (L1_Em a) y i*mv (L1_nF a) (L1_Gx a) y i = 2*∑ i ∈ range (L1_nF a), x i*w i - qf (L1_nF a) (L1_nF a) (L1_Bm a) w w := by
    rw [qf, mul_sum, ← sum_sub_distrib]; sr i hi; rw [E i hi, mv]
    --> i : ℕ;  hi : i < L1_nF a
    --> ⊢ w i * ∑ c ∈ range (L1_nF a), L1_Gx a c i * y c = 2 * (x i * w i) - ∑ j ∈ range (L1_nF a), w i * L1_Bm a i j * w j
    simp only [L1_Gx, sub_mul, sum_sub_distrib, ← mvs, mul_assoc, ← mul_sum]
    --> ⊢ w i * (2 * ∑ i_1 ∈ range (L1_nF a), L1_X a i_1 i * y i_1 - ∑ j ∈ range (L1_nF a), L1_Bm a i j * mv (L1_nF a) (L1_Em a) y j) = 2 * (x i * w i) - w i * ∑ i_1 ∈ range (L1_nF a), L1_Bm a i i_1 * w i_1
    rw [sum_congr rfl fun j m => congrArg (L1_Bm a i j * ·) (E j (mem_range.1 m)), hθ, mv]; /-> ⊢ w i * (… - ∑ j ∈ range (L1_nF a), L1_Bm a i j * w j) = 2 * ((∑ c ∈ range (L1_nF a), L1_X a c i * y c) * w i) - … -/ ring
  rw [h1, h2] at P
  --> P : 0 ≤ qf (L1_nT a) (L1_nT a) (L1_Hf a) x x + (2 * ∑ i ∈ range (L1_nF a), x i * w i - qf (L1_nF a) (L1_nF a) (L1_Bm a) w w) + …
  --> ⊢ (long)
  simp only [qf, L1_Hf, mul_add (x _), mul_sub (x _), add_mul _ _ (x _), sub_mul _ _ (x _), ← mul_div_assoc, div_mul_eq_mul_div _ _ (x _), mul_left_comm (x _) (1+1/L1_eta), mul_assoc (1+1/L1_eta), sum_add_distrib, sum_sub_distrib, ← sum_div, ← mul_sum, mul_neg, neg_mul, sum_neg_distrib] at P ⊢
  linarith
lemma L1_en1 (f : ℕ → ℝ) : ∑ p : Fin L1_M, f p = ∑ m : Fin 25, ∑ i ∈ range (L1_nb m), f (L1_fl m i) := by
  rw [sum_sigma', fsum]; symm
  --> ⊢ ∑ x ∈ univ.sigma fun m => range (L1_nb ↑m), f (L1_fl (↑x.fst) x.snd) = ∑ i ∈ range L1_M, f i
  refine sum_bij' (fun x _ => L1_fl x.1 x.2) (fun p h => ⟨⟨L1_ms p, (L1_Fe1 F p (mem_range.1 h)).1⟩, L1_li p⟩) ?_ ?_ ?_ ?_ (by simp)
  --> ⊢ ∀ a ∈ univ.sigma fun m => range (L1_nb ↑m), L1_fl (↑a.fst) a.snd ∈ range L1_M
  · rintro ⟨m,i⟩ h; simp at h; /-> m : Fin 25;  i : ℕ;  h : i < L1_nb ↑m  ⊢ L1_fl ↑⟨m, i⟩.fst ⟨m, i⟩.snd ∈ range L1_M -/ simp [L1_Fe2 F m m.2 i h]
  --> ⊢ ∀ (a : ℕ) (ha : a ∈ range L1_M), ⟨⟨L1_ms a, ⋯⟩, L1_li a⟩ ∈ univ.sigma fun m => range (L1_nb ↑m)
  · intro p h; /-> p : ℕ;  h : p ∈ range L1_M  ⊢ ⟨⟨L1_ms p, ⋯⟩, L1_li p⟩ ∈ univ.sigma fun m => range (L1_nb ↑m) -/ simp [L1_Fe1 F p (mem_range.1 h)]
  --> ⊢ ∀ (a : (_ : Fin 25) × ℕ) (ha : a ∈ …), ⟨⟨L1_ms (L1_fl (↑a.fst) a.snd), ⋯⟩, L1_li (L1_fl (↑a.fst) a.snd)⟩ = a
  · rintro ⟨m,i⟩ h; simp at h; /-> m : Fin 25;  i : ℕ;  h✝ : ⟨m, i⟩ ∈ univ.sigma fun m => range (L1_nb ↑m);  h : i < L1_nb ↑m  ⊢ ⟨⟨L1_ms (L1_fl ↑⟨m, i⟩.fst ⟨m, i⟩.snd), ⋯⟩, L1_li (L1_fl ↑⟨m, i⟩.fst ⟨m, i⟩.snd)⟩ = ⟨m, i⟩ -/ simp [L1_Fe2 F m m.2 i h]
  --> ⊢ ∀ (a : ℕ) (ha : a ∈ range L1_M), L1_fl ↑⟨⟨L1_ms a, ⋯⟩, L1_li a⟩.fst ⟨⟨L1_ms a, ⋯⟩, L1_li a⟩.snd = a
  · intro p h; /-> p : ℕ;  h : p ∈ range L1_M  ⊢ L1_fl ↑⟨⟨L1_ms p, ⋯⟩, L1_li p⟩.fst ⟨⟨L1_ms p, ⋯⟩, L1_li p⟩.snd = p -/ simp [L1_Fe1 F p (mem_range.1 h)]
lemma L1_one (f : SS) : ∑ p : Fin L1_M, ∑ r : Fin L1_M, L1_h p r*(conj (cp (L1_orb p) f)*cp (L1_orb r) f).re ≤ ip f (TO L1_tk L1_a0 f) - ip f (L1_U0.M (zz 0) f) - ip f (L1_U1.M (zz 1) f) := by
  refine le_trans (le_of_eq ?_) (L1_st2 F f)
  --> ⊢ … = ∑ β, qf (L1_nF (am ↑β.1)) (L1_nF (am ↑β.1)) (L1_Ae ↑β.1) (L1_yy f β) (L1_yy f β)
  have a (p r) : (conj (cp (L1_orb p) f)*cp (L1_orb r) f).re = ∑ t, ip (ph t • L1_orb p) f*ip (ph t • L1_orb r) f := by simp only [ipc, cpl]; simp [ph]; /-> ⊢ (cp (L1_orb p) f).re * (cp (L1_orb r) f).re + (cp (L1_orb p) f).im * (cp (L1_orb r) f).im = (cp (L1_orb p) f).im * (cp (L1_orb r) f).im + (cp (L1_orb p) f).re * (cp (L1_orb r) f).re -/ ring
  simp only [a, mul_sum, sum_comm (s := (univ : Finset (Fin L1_M))) (t := (univ : Finset Bool)), Fintype.sum_prod_type_right]; sc t ht
  --> t : Bool;  ht : t ∈ univ
  --> ⊢ ∑ x, ∑ x_1, L1_h ↑x ↑x_1 * ((ip (ph t • L1_orb ↑x)) f * (ip (ph t • L1_orb ↑x_1)) f) = ∑ x, qf (L1_nF (am ↑x)) (L1_nF (am ↑x)) (L1_Ae ↑x) (L1_yy f (x, t)) (L1_yy f (x, t))
  rw [L1_en1 F fun p => ∑ r : Fin L1_M, L1_h p r*(ip (ph t • L1_orb p) f*ip (ph t • L1_orb r) f)]; sc m hm
  --> m : Fin 25;  hm : m ∈ univ
  --> ⊢ ∑ i ∈ range (L1_nb ↑m), ∑ r, L1_h (L1_fl (↑m) i) ↑r * ((ip (ph t • L1_orb (L1_fl (↑m) i))) f * (ip (ph t • L1_orb ↑r)) f) = qf (L1_nF (am ↑m)) (L1_nF (am ↑m)) (L1_Ae ↑m) (L1_yy f (m, t)) (L1_yy f (m, t))
  have e := L1_Fe2 F m m.2; have P := L1_Fpp F m m.2; rw [show c_am = am from rfl] at P
  --> e : ∀ i < L1_nb ↑m, L1_fl (↑m) i < L1_M ∧ L1_ms (L1_fl (↑m) i) = ↑m ∧ L1_li (L1_fl (↑m) i) = i
  --> P : L1_nb ↑m ≤ L1_nF (am ↑m) ∧ ∀ u < L1_nb ↑m, L1_Pk (am ↑m) u = 0 ∧ L1_Pj (am ↑m) u = 0 ∧ L1_Pa (am ↑m) u = L1_a (L1_sh (↑m) u) ∧ L1_Pb (am ↑m) u = L1_b (L1_sh (↑m) u) ∧ L1_Pz (am ↑m) u = L1_sz (L1_sh (↑m) u)
  have o (i) (h : i < L1_nb m) : ip (ph t • L1_orb (L1_fl m i)) f = ∑ u ∈ range (L1_nb m), L1_Cf (L1_fl m i) u*L1_yy f (m,t) u := by
    simp only [L1_orb, e i h, smul_sum, smul_comm (ph t)]; bil; sr u hu; simp only [L1_yy, L1_ph, P.2 u hu]; /-> u : ℕ;  hu : u < L1_nb ↑m  ⊢ L1_Cf (L1_fl (↑m) i) u * (ip (ph t • L1_P (↑m) u)) f = L1_Cf (L1_fl (↑m) i) u * (ip (ph t • Pm (↑m) (0 + 0 % 2) (L1_a (L1_sh (↑m) u)) (0 + 0 / 2 * 2) (L1_b (L1_sh (↑m) u)) (L1_sz (L1_sh (↑m) u)))) f -/ rfl
  simp only [qf, L1_Ae, ite_and, mul_ite, ite_mul, mul_zero, zero_mul, sum_ite_irrel, sum_const_zero, scut P.1, L1_Am, mul_sum, sum_mul]
  --> ⊢ … = ∑ i ∈ range (L1_nb ↑m), ∑ i_1 ∈ range (L1_nb ↑m), ∑ x ∈ range (L1_nb ↑m), ∑ i_2 ∈ range (L1_nb ↑m), L1_yy f (m, t) i * (L1_Cf (L1_fl (↑m) x) i * L1_Cf (L1_fl (↑m) i_2) i_1 * L1_hd (L1_fl (↑m) x) (L1_fl (↑m) i_2)) * L1_yy f (m, t) i_1
  symm; rw [← sum_product', sum_comm]; sr i hi
  --> i : ℕ;  hi : i < L1_nb ↑m
  --> ⊢ ∑ x ∈ range (L1_nb ↑m) ×ˢ range (L1_nb ↑m), ∑ i_1 ∈ range (L1_nb ↑m), L1_yy f (m, t) x.1 * (L1_Cf (L1_fl (↑m) i) x.1 * L1_Cf (L1_fl (↑m) i_1) x.2 * L1_hd (L1_fl (↑m) i) (L1_fl (↑m) i_1)) * L1_yy f (m, t) x.2 = …
  rw [L1_en1 F fun r => L1_h (L1_fl m i) r*(ip (ph t • L1_orb (L1_fl m i)) f*ip (ph t • L1_orb r) f), Fintype.sum_eq_single m, sum_comm]
  --> ⊢ ∑ y ∈ range (L1_nb ↑m), ∑ x ∈ …, L1_yy f (m, t) x.1 * (L1_Cf (L1_fl (↑m) i) x.1 * L1_Cf (L1_fl (↑m) y) x.2 * L1_hd (L1_fl (↑m) i) (L1_fl (↑m) y)) * L1_yy f (m, t) x.2 = ∑ i_1 ∈ range (L1_nb ↑m), L1_h (L1_fl (↑m) i) (L1_fl (↑m) i_1) * (… * (ip (ph t • L1_orb (L1_fl (↑m) i_1))) f)
  · sr j hj; rw [o i hi, o j hj, sum_mul_sum, sum_product]; simp only [L1_h, e i hi, e j hj, if_true, mul_sum]; sc u hu; sc v hv; /-> j : ℕ;  hj : j < L1_nb ↑m;  u : ℕ;  hu : u ∈ range (L1_nb ↑m);  v : ℕ;  hv : v ∈ range (L1_nb ↑m)  ⊢ L1_yy f (m, t) u * (L1_Cf (L1_fl (↑m) i) u * L1_Cf (L1_fl (↑m) j) v * L1_hd (L1_fl (↑m) i) (L1_fl (↑m) j)) * L1_yy f (m, t) v = L1_hd (L1_fl (↑m) i) (L1_fl (↑m) j) * (L1_Cf (L1_fl (↑m) i) u * L1_yy f (m, t) u * (L1_Cf (L1_fl (↑m) j) v * L1_yy f (m, t) v)) -/ ring
  --> ⊢ ∀ (x : Fin 25), x ≠ m → ∑ i_1 ∈ range (L1_nb ↑x), L1_h (L1_fl (↑m) i) (L1_fl (↑x) i_1) * (… * (ip (ph t • L1_orb (L1_fl (↑x) i_1))) f) = 0
  · exact fun n d => sum_eq_zero fun j h => by simp [L1_h, e i hi, L1_Fe2 F n n.2 j (mem_range.1 h), Fin.val_inj, d.symm]
end
section
variable (F : Facts)
include F
lemma L1_kyl (p q : Fin L1_M) : L1_ky p q < 49 := by have := (L1_Fe1 F p p.2).1; have := (L1_Fe1 F q q.2).1; unfold L1_ky; /-> this✝ : L1_ms ↑p < 25;  this : L1_ms ↑q < 25  ⊢ L1_ms ↑p + L1_ms ↑q < 49 -/ omega
lemma L1_kgl (p q : Fin L1_M) : L1_kg p q < 49 := by have := (L1_Fe1 F p p.2).1; unfold L1_kg; /-> this : L1_ms ↑p < 25  ⊢ L1_ms ↑p + 24 - L1_ms ↑q < 49 -/ omega
lemma L1_Gge (p q r s : Fin L1_M) : ∑ k, fam L1_Gn L1_kg L1_Gv k p q*fam L1_Gn L1_kg L1_Gv k r s = L1_Gg p q r s := by
  refine (fams _ _ _ _ _ (L1_kgl F p q) fun L k => if L1_kg r s = L then L1_Gv r s k else 0).trans ?_
  --> ⊢ (∑ k ∈ range (L1_Gn (L1_kg ↑p ↑q)), L1_Gv (↑p) (↑q) k * if L1_kg ↑r ↑s = L1_kg ↑p ↑q then L1_Gv (↑r) (↑s) k else 0) = L1_Gg ↑p ↑q ↑r ↑s
  by_cases e : L1_kg r s = L1_kg p q; swap; /-> e : ¬L1_kg ↑r ↑s = L1_kg ↑p ↑q -/ simp [e, L1_Gg]
  --> e : L1_kg ↑r ↑s = L1_kg ↑p ↑q
  simp only [e, if_true, L1_Gv, ngram, L1_Gg, L1_Gt]; split_ifs with h; swap; /-> h : ¬(L1_Gz ↑p ↑q = 0 ∨ L1_Gz ↑r ↑s = 0 ∨ L1_kg ↑p ↑q ≠ L1_kg ↑p ↑q)  ⊢ (long) -/ rfl
  --> h : L1_Gz ↑p ↑q = 0 ∨ L1_Gz ↑r ↑s = 0 ∨ L1_kg ↑p ↑q ≠ L1_kg ↑p ↑q
  --> ⊢ L1_Gs ↑p ↑q * L1_Gs ↑r ↑s * (↑(∑ k ∈ range (L1_Gn (L1_kg ↑p ↑q)), L1_GX (↑p) (↑q) k * L1_GX (↑r) (↑s) k) - 67108864 * ↑(∑ k ∈ range (L1_Gn (L1_kg ↑p ↑q)), L1_GX (↑p) (↑q) k + ∑ k ∈ range (L1_Gn (L1_kg ↑p ↑q)), L1_GX (↑r) (↑s) k) + 67108864 * 67108864 * ↑(L1_Gn (L1_kg ↑p ↑q))) = 0
  simp [L1_Gz] at h; /-> h : L1_Gs ↑p ↑q = 0 ∨ L1_Gs ↑r ↑s = 0 -/ rcases h with h|h <;> simp [h]
omit F in
lemma L1_Gg0 {p q r s} (h : L1_kg r s ≠ L1_kg p q) : L1_Gg p q r s = 0 := if_pos (.inr (.inr h))
lemma L1_Tge (p q r s : Fin L1_M) : ∑ k, fam L1_Tn L1_kg L1_Tv k p q*fam L1_Tn L1_kg L1_Tv k r s = L1_Tg p q r s := by
  refine (fams _ _ _ _ _ (L1_kgl F p q) fun L k => if L1_kg r s = L then L1_Tv r s k else 0).trans ?_
  --> ⊢ (∑ k ∈ range (L1_Tn (L1_kg ↑p ↑q)), L1_Tv (↑p) (↑q) k * if L1_kg ↑r ↑s = L1_kg ↑p ↑q then L1_Tv (↑r) (↑s) k else 0) = L1_Tg ↑p ↑q ↑r ↑s
  by_cases e : L1_kg r s = L1_kg p q; swap; simp [e, L1_Tg]
  --> e : L1_kg ↑r ↑s = L1_kg ↑p ↑q
  simp only [e, if_true, L1_Tv, ngram, L1_Tg, L1_Tt]; split_ifs with h; swap; /-> h : ¬(L1_Tz ↑p ↑q = 0 ∨ L1_Tz ↑r ↑s = 0 ∨ L1_kg ↑p ↑q ≠ L1_kg ↑p ↑q)  ⊢ (long) -/ rfl
  --> h : L1_Tz ↑p ↑q = 0 ∨ L1_Tz ↑r ↑s = 0 ∨ L1_kg ↑p ↑q ≠ L1_kg ↑p ↑q
  --> ⊢ L1_Ts ↑p ↑q * L1_Ts ↑r ↑s * (↑(∑ k ∈ range (L1_Tn (L1_kg ↑p ↑q)), L1_TX (↑p) (↑q) k * L1_TX (↑r) (↑s) k) - 67108864 * ↑(∑ k ∈ range (L1_Tn (L1_kg ↑p ↑q)), L1_TX (↑p) (↑q) k + ∑ k ∈ range (L1_Tn (L1_kg ↑p ↑q)), L1_TX (↑r) (↑s) k) + 67108864 * 67108864 * ↑(L1_Tn (L1_kg ↑p ↑q))) = 0
  simp [L1_Tz] at h; /-> h : L1_Ts ↑p ↑q = 0 ∨ L1_Ts ↑r ↑s = 0 -/ rcases h with h|h <;> simp [h]
omit F in
lemma L1_Tg0 {p q r s} (h : L1_kg r s ≠ L1_kg p q) : L1_Tg p q r s = 0 := if_pos (.inr (.inr h))
lemma L1_Lge (p q r s : Fin L1_M) : ∑ k, fam L1_Ln L1_ky L1_Lv k p q*fam L1_Ln L1_ky L1_Lv k r s = L1_Lg p q r s := by
  refine (fams _ _ _ _ _ (L1_kyl F p q) fun L k => if L1_ky r s = L then L1_Lv r s k else 0).trans ?_
  --> ⊢ (∑ k ∈ range (L1_Ln (L1_ky ↑p ↑q)), L1_Lv (↑p) (↑q) k * if L1_ky ↑r ↑s = L1_ky ↑p ↑q then L1_Lv (↑r) (↑s) k else 0) = L1_Lg ↑p ↑q ↑r ↑s
  by_cases e : L1_ky r s = L1_ky p q; swap; /-> e : ¬L1_ky ↑r ↑s = L1_ky ↑p ↑q -/ simp [e, L1_Lg]
  --> e : L1_ky ↑r ↑s = L1_ky ↑p ↑q
  simp only [e, if_true, L1_Lv, ngram, L1_Lg, L1_Lt]; split_ifs with h; swap; /-> h : ¬(L1_Lz ↑p ↑q = 0 ∨ L1_Lz ↑r ↑s = 0 ∨ L1_ky ↑p ↑q ≠ L1_ky ↑p ↑q)  ⊢ (long) -/ rfl
  --> h : L1_Lz ↑p ↑q = 0 ∨ L1_Lz ↑r ↑s = 0 ∨ L1_ky ↑p ↑q ≠ L1_ky ↑p ↑q
  --> ⊢ L1_Ls ↑p ↑q * L1_Ls ↑r ↑s * (↑(∑ k ∈ range (L1_Ln (L1_ky ↑p ↑q)), L1_LX (↑p) (↑q) k * L1_LX (↑r) (↑s) k) - 67108864 * ↑(∑ k ∈ range (L1_Ln (L1_ky ↑p ↑q)), L1_LX (↑p) (↑q) k + ∑ k ∈ range (L1_Ln (L1_ky ↑p ↑q)), L1_LX (↑r) (↑s) k) + 67108864 * 67108864 * ↑(L1_Ln (L1_ky ↑p ↑q))) = 0
  simp [L1_Lz] at h; /-> h : L1_Ls ↑p ↑q = 0 ∨ L1_Ls ↑r ↑s = 0 -/ rcases h with h|h <;> simp [h]
omit F in
lemma L1_Lg0 {p q r s} (h : L1_ky r s ≠ L1_ky p q) : L1_Lg p q r s = 0 := if_pos (.inr (.inr h))
lemma L1_pe {L} (l : L < 49) (f : ℕ → ℕ → ℝ) : ∑ a : Fin L1_M × Fin L1_M, (if L1_ky a.1 a.2 = L then f a.1 a.2 else 0) = ∑ I ∈ range (L1_bn L), f (L1_bp L I) (L1_bq L I) := by
  have e := L1_Fe4 F L l; have d (p q : Fin L1_M) := L1_Fe3 F p p.2 q q.2
  --> e : ∀ I < L1_bn L, L1_bp L I < L1_M ∧ L1_bq L I < L1_M ∧ L1_ky (L1_bp L I) (L1_bq L I) = L ∧ L1_ps (L1_bp L I) (L1_bq L I) = I
  --> d : ∀ (p q : Fin L1_M), L1_ps ↑p ↑q < L1_bn (L1_ky ↑p ↑q) ∧ L1_bp (L1_ky ↑p ↑q) (L1_ps ↑p ↑q) = ↑p ∧ L1_bq (L1_ky ↑p ↑q) (L1_ps ↑p ↑q) = ↑q
  rw [← sum_filter]; symm
  --> ⊢ ∑ I ∈ range (L1_bn L), f (L1_bp L I) (L1_bq L I) = ∑ a with L1_ky ↑a.1 ↑a.2 = L, f ↑a.1 ↑a.2
  refine sum_bij' (fun I h => (⟨_, (e I (mem_range.1 h)).1⟩, ⟨_, (e I (mem_range.1 h)).2.1⟩)) (fun a _ => L1_ps a.1 a.2) ?_ ?_ ?_ ?_ (by simp)
  --> ⊢ ∀ (a : ℕ) (ha : a ∈ range (L1_bn L)), (⟨L1_bp L a, ⋯⟩, ⟨L1_bq L a, ⋯⟩) ∈ {a | L1_ky ↑a.1 ↑a.2 = L}
  · intro I h; /-> I : ℕ;  h : I ∈ range (L1_bn L)  ⊢ (⟨L1_bp L I, ⋯⟩, ⟨L1_bq L I, ⋯⟩) ∈ {a | L1_ky ↑a.1 ↑a.2 = L} -/ simp [e I (mem_range.1 h)]
  --> ⊢ ∀ a ∈ {a | L1_ky ↑a.1 ↑a.2 = L}, L1_ps ↑a.1 ↑a.2 ∈ range (L1_bn L)
  · intro a h; simp at h; subst h; /-> a : Fin L1_M × Fin L1_M;  l : L1_ky ↑a.1 ↑a.2 < 49;  e : ∀ I < L1_bn (L1_ky ↑a.1 ↑a.2), L1_bp (L1_ky ↑a.1 ↑a.2) I < L1_M ∧ L1_bq (L1_ky ↑a.1 ↑a.2) I < L1_M ∧ L1_ky (L1_bp (L1_ky ↑a.1 ↑a.2) I) (L1_bq (L1_ky ↑a.1 ↑a.2) I) = L1_ky ↑a.1 ↑a.2 ∧ L1_ps (L1_bp (L1_ky ↑a.1 ↑a.2) I) (L1_bq (L1_ky ↑a.1 ↑a.2) I) = I  ⊢ L1_ps ↑a.1 ↑a.2 ∈ range (L1_bn (L1_ky ↑a.1 ↑a.2)) -/ simp [d]
  --> ⊢ ∀ (a : ℕ) (ha : a ∈ range (L1_bn L)), L1_ps ↑(⟨L1_bp L a, ⋯⟩, ⟨L1_bq L a, ⋯⟩).1 ↑(⟨L1_bp L a, ⋯⟩, ⟨L1_bq L a, ⋯⟩).2 = a
  · intro I h; /-> I : ℕ;  h : I ∈ range (L1_bn L)  ⊢ L1_ps ↑(⟨L1_bp L I, ⋯⟩, ⟨L1_bq L I, ⋯⟩).1 ↑(⟨L1_bp L I, ⋯⟩, ⟨L1_bq L I, ⋯⟩).2 = I -/ simp [e I (mem_range.1 h)]
  --> ⊢ ∀ (a : Fin L1_M × Fin L1_M) (ha : a ∈ {a | L1_ky ↑a.1 ↑a.2 = L}), (⟨L1_bp L (L1_ps ↑a.1 ↑a.2), ⋯⟩, ⟨L1_bq L (L1_ps ↑a.1 ↑a.2), ⋯⟩) = a
  · intro a h; simp at h; subst h; simp [d]
lemma L1_fold {L} (l : L < 49) (f : ℕ → ℕ → ℝ) : ∑ I ∈ range (L1_bn L), f (L1_bp L I) (L1_bq L I) = ∑ I ∈ range (L1_hn L), L1_hw (L1_bp L I) (L1_bq L I)*(f (L1_bp L I) (L1_bq L I)+f (L1_bq L I) (L1_bp L I)) := by
  have h := L1_Fhn F L l
  --> h : L1_hn L ≤ L1_bn L ∧ ∀ I < L1_bn L, I < L1_hn L ∧ L1_bp L I ≤ L1_bq L I ∨ L1_hn L ≤ I ∧ L1_bq L I < L1_bp L I
  trans ∑ I ∈ range (L1_bn L), (if L1_bp L I ≤ L1_bq L I then L1_hw (L1_bp L I) (L1_bq L I)*f (L1_bp L I) (L1_bq L I) else 0) + ∑ I ∈ range (L1_bn L), (if L1_bp L I ≤ L1_bq L I then L1_hw (L1_bp L I) (L1_bq L I)*f (L1_bq L I) (L1_bp L I) else 0)
  --> ⊢ … = (∑ I ∈ range (L1_bn L), if L1_bp L I ≤ L1_bq L I then L1_hw (L1_bp L I) (L1_bq L I) * f (L1_bp L I) (L1_bq L I) else 0) + ∑ I ∈ range (L1_bn L), if L1_bp L I ≤ L1_bq L I then L1_hw (L1_bp L I) (L1_bq L I) * f (L1_bq L I) (L1_bp L I) else 0
  · rw [← L1_pe F l, ← L1_pe F l fun p q => if p ≤ q then L1_hw p q*f p q else 0, ← L1_pe F l fun p q => if p ≤ q then L1_hw p q*f q p else 0]
    --> ⊢ (∑ a, if L1_ky ↑a.1 ↑a.2 = L then f ↑a.1 ↑a.2 else 0) = (∑ a, if L1_ky ↑a.1 ↑a.2 = L then if ↑a.1 ≤ ↑a.2 then L1_hw ↑a.1 ↑a.2 * f ↑a.1 ↑a.2 else 0 else 0) + ∑ a, if L1_ky ↑a.1 ↑a.2 = L then if ↑a.1 ≤ ↑a.2 then L1_hw ↑a.1 ↑a.2 * f ↑a.2 ↑a.1 else 0 else 0
    rw [Fintype.sum_prod_type, Fintype.sum_prod_type, Fintype.sum_prod_type_right]; simp only [← sum_add_distrib]; sc p hp; sc q hq
    --> p : Fin L1_M;  hp : p ∈ univ;  q : Fin L1_M;  hq : q ∈ univ
    --> ⊢ (if L1_ky ↑p ↑q = L then f ↑p ↑q else 0) = (if L1_ky ↑p ↑q = L then if ↑p ≤ ↑q then L1_hw ↑p ↑q * f ↑p ↑q else 0 else 0) + if L1_ky ↑q ↑p = L then if ↑q ≤ ↑p then L1_hw ↑q ↑p * f ↑p ↑q else 0 else 0
    generalize p.val = a; generalize q.val = b; rw [show L1_ky b a = L1_ky a b from add_comm _ _]
    --> a b : ℕ
    --> ⊢ (if L1_ky a b = L then f a b else 0) = (if L1_ky a b = L then if a ≤ b then L1_hw a b * f a b else 0 else 0) + if L1_ky a b = L then if b ≤ a then L1_hw b a * f a b else 0 else 0
    by_cases e : L1_ky a b = L; swap; /-> e : ¬L1_ky a b = L -/ simp [e]
    --> e : L1_ky a b = L
    simp only [if_pos e, L1_hw]; /-> ⊢ f a b = (if a ≤ b then (if a = b then 1 / 2 else 1) * f a b else 0) + if b ≤ a then (if b = a then 1 / 2 else 1) * f a b else 0 -/ split_ifs <;> first | omega | ring1
  --> ⊢ ((∑ I ∈ range (L1_bn L), if L1_bp L I ≤ L1_bq L I then L1_hw (L1_bp L I) (L1_bq L I) * f (L1_bp L I) (L1_bq L I) else 0) + ∑ I ∈ range (L1_bn L), if L1_bp L I ≤ L1_bq L I then L1_hw (L1_bp L I) (L1_bq L I) * f (L1_bq L I) (L1_bp L I) else 0) = …
  rw [← scut h.1, ← sum_add_distrib]; sr I hI; have := h.2 I hI; /-> I : ℕ;  hI : I < L1_bn L;  this : I < L1_hn L ∧ L1_bp L I ≤ L1_bq L I ∨ L1_hn L ≤ I ∧ L1_bq L I < L1_bp L I  ⊢ ((if L1_bp L I ≤ L1_bq L I then … else 0) + …) = if I < L1_hn L then … else 0 -/ split_ifs <;> first | omega | ring
def L1_qb (L) (x : ℕ → ℕ → ℝ) (f : ℕ → ℕ → ℕ → ℕ → ℝ) (y : ℕ → ℕ → ℝ) := ∑ I ∈ range (L1_bn L), ∑ J ∈ range (L1_bn L), x (L1_bp L I) (L1_bq L I)*f (L1_bp L I) (L1_bq L I) (L1_bp L J) (L1_bq L J)*y (L1_bp L J) (L1_bq L J)
lemma L1_fold2 {L} (l : L < 49) (x f y) (σ τ : ℝ) (t : τ*τ = 1) (hx : ∀ p < L1_M, ∀ q < L1_M, L1_ky p q = L → x q p = σ*x p q) (hy : ∀ p < L1_M, ∀ q < L1_M, L1_ky p q = L → y q p = τ*y p q) (hf : ∀ p q r s : Fin L1_M, (f : ℕ → ℕ → ℕ → ℕ → ℝ) q p s r = f p q r s) :
    L1_qb L x f y = (1+σ*τ)*∑ I ∈ range (L1_hn L), ∑ J ∈ range (L1_hn L), L1_hw (L1_bp L I) (L1_bq L I)*x (L1_bp L I) (L1_bq L I)*(f (L1_bp L I) (L1_bq L I) (L1_bp L J) (L1_bq L J)+τ*f (L1_bp L I) (L1_bq L I) (L1_bq L J) (L1_bp L J))*(L1_hw (L1_bp L J) (L1_bq L J)*y (L1_bp L J) (L1_bq L J)) := by
  rw [L1_qb, L1_fold F l fun p q => ∑ J ∈ range (L1_bn L), x p q*f p q (L1_bp L J) (L1_bq L J)*y (L1_bp L J) (L1_bq L J)]
  simp only [fun p q => L1_fold F l fun r s => x p q*f p q r s*y r s, ← sum_add_distrib, mul_sum]; sr I hI; sr J hJ
  --> I : ℕ;  hI : I < L1_hn L;  J : ℕ;  hJ : J < L1_hn L  ⊢ (long)
  obtain ⟨a, b, c, -⟩ := L1_Fe4 F L l I (hI.trans_le (L1_Fhn F L l).1); obtain ⟨d, e, g, -⟩ := L1_Fe4 F L l J (hJ.trans_le (L1_Fhn F L l).1)
  --> a : L1_bp L I < L1_M;  b : L1_bq L I < L1_M;  c : L1_ky (L1_bp L I) (L1_bq L I) = L
  --> d : L1_bp L J < L1_M;  e : L1_bq L J < L1_M;  g : L1_ky (L1_bp L J) (L1_bq L J) = L  ⊢ (long)
  have u := hf ⟨_,a⟩ ⟨_,b⟩ ⟨_,d⟩ ⟨_,e⟩; have v := hf ⟨_,a⟩ ⟨_,b⟩ ⟨_,e⟩ ⟨_,d⟩; dsimp only at u v
  --> u : f (L1_bq L I) (L1_bp L I) (L1_bq L J) (L1_bp L J) = f (L1_bp L I) (L1_bq L I) (L1_bp L J) (L1_bq L J)
  --> v : f (L1_bq L I) (L1_bp L I) (L1_bp L J) (L1_bq L J) = f (L1_bp L I) (L1_bq L I) (L1_bq L J) (L1_bp L J)
  --> ⊢ (long)
  rw [hx _ a _ b c, hy _ d _ e g, u, v]; rcases mul_self_eq_one_iff.1 t with rfl|rfl <;> ring
omit F in
lemma L1_kys (p q) : L1_ky p q = L1_ky q p := add_comm _ _
omit F in
lemma L1_sy2 (e) : L1_sy e*L1_sy e = 1 := by unfold L1_sy; split_ifs <;> simp
lemma L1_Dq {L} (l : L < 49) (y) : 0 ≤ L1_qb L y L1_Dm y := by
  have s (p q r s : Fin L1_M) : L1_Dm q p s r = L1_Dm p q r s := by
    rw [L1_Dm, L1_Dm, add_right_comm, ← L1_Lge F, ← L1_Lge F]; congr 2; sc k hk
    --> k : (L : Fin 49) × Fin (L1_Ln ↑L);  hk : k ∈ univ
    --> ⊢ fam L1_Ln L1_ky L1_Lv k ↑q ↑p * fam L1_Ln L1_ky L1_Lv k ↑s ↑r = fam L1_Ln L1_ky L1_Lv k ↑p ↑q * fam L1_Ln L1_ky L1_Lv k ↑r ↑s
    simp only [fam, L1_kys q p, L1_kys s r]; split_ifs with a b <;> try simp only [mul_zero, zero_mul]
    --> a : L1_ky ↑p ↑q = ↑k.fst;  b : L1_ky ↑r ↑s = ↑k.fst
    --> ⊢ L1_Lv ↑q ↑p ↑k.snd * L1_Lv ↑s ↑r ↑k.snd = L1_Lv ↑p ↑q ↑k.snd * L1_Lv ↑r ↑s ↑k.snd
    rw [L1_Fsx F p p.2 q q.2 k.2 (by rw [a]; exact k.2.2), L1_Fsx F r r.2 s s.2 k.2 (by rw [b]; exact k.2.2), a, b, mul_mul_mul_comm, L1_sy2, one_mul]
  let z (e p q : ℕ) := (y p q+L1_sy e*y q p)/2
  have h (e p q) : z e q p = L1_sy e*z e p q := by unfold z L1_sy; /-> ⊢ (y q p + (if e = 0 then 1 else -1) * y p q) / 2 = (if e = 0 then 1 else -1) * ((y p q + (if e = 0 then 1 else -1) * y q p) / 2) -/ split_ifs <;> ring
  have f (a b) := L1_fold2 F l (z a) L1_Dm (z b) _ _ (L1_sy2 b) (fun _ _ _ _ _ => h _ _ _) (fun _ _ _ _ _ => h _ _ _) s
  --> f : ∀ (a b : ℕ), L1_qb L (z a) L1_Dm (z b) = (1 + L1_sy a * L1_sy b) * ∑ I ∈ range (L1_hn L), ∑ J ∈ range (L1_hn L), L1_hw (L1_bp L I) (L1_bq L I) * z a (L1_bp L I) (L1_bq L I) * (L1_Dm (L1_bp L I) (L1_bq L I) (L1_bp L J) (L1_bq L J) + L1_sy b * L1_Dm (L1_bp L I) (L1_bq L I) (L1_bq L J) (L1_bp L J)) * (L1_hw (L1_bp L J) (L1_bq L J) * z b (L1_bp L J) (L1_bq L J))
  have d : L1_qb L y L1_Dm y = L1_qb L (z 0) L1_Dm (z 0)+L1_qb L (z 1) L1_Dm (z 1)+L1_qb L (z 0) L1_Dm (z 1)+L1_qb L (z 1) L1_Dm (z 0) := by
    simp only [L1_qb, ← sum_add_distrib]; sc I hI; sc J hJ; simp [z, L1_sy]; /-> I : ℕ;  hI : I ∈ range (L1_bn L);  J : ℕ;  hJ : J ∈ range (L1_bn L)  ⊢ (long) -/ ring
  have P (e) (o : e < 2) : 0 ≤ L1_qb L (z e) L1_Dm (z e) := by
    have P := L1_Fdd F (L/7) (by omega) (L%7) (by omega) e o fun I => L1_hw (L1_bp L I) (L1_bq L I)*z e (L1_bp L I) (L1_bq L I)
    --> P : 0 ≤ ∑ i ∈ range (L1_hn (7 * (L / 7) + L % 7)), ∑ j ∈ range (L1_hn (7 * (L / 7) + L % 7)), L1_hw (L1_bp L i) (L1_bq L i) * z e (L1_bp L i) (L1_bq L i) * (fun I J => L1_Df e (L1_bp (7 * (L / 7) + L % 7) I) (L1_bq (7 * (L / 7) + L % 7) I) (L1_bp (7 * (L / 7) + L % 7) J) (L1_bq (7 * (L / 7) + L % 7) J)) i j * (L1_hw (L1_bp L j) (L1_bq L j) * z e (L1_bp L j) (L1_bq L j))
    rw [Nat.div_add_mod] at P; rw [f, L1_sy2]; refine mul_nonneg (by norm_num) (P.trans_eq ?_); sc I hI; sc J hJ
    --> P : 0 ≤ ∑ i ∈ range (L1_hn L), ∑ j ∈ range (L1_hn L), … * (fun I J => L1_Df e (L1_bp L I) (L1_bq L I) (L1_bp L J) (L1_bq L J)) i j * …
    --> I : ℕ;  hI : I ∈ range (L1_hn L);  J : ℕ;  hJ : J ∈ range (L1_hn L)  ⊢ (long)
    dsimp only; rw [L1_Df]; split_ifs with c
    --> c : e = 1 ∧ L1_bp L I = L1_bq L I  ⊢ (long)
    · simp [c.1, c.2, z, L1_sy]
    --> c : ¬(e = 1 ∧ L1_bp L I = L1_bq L I)  ⊢ (long)
    · rw [zero_add]
  rw [d, f 0 1, f 1 0]; simpa [L1_sy] using add_nonneg (P 0 (by simp)) (P 1 (by simp))
lemma L1_L2s {L k} (h : k < L1_Ln L) (p) (a : p < L1_M) (q) (b : q < L1_M) (e : L1_ky p q = L) : L1_L2 k q p = L1_sy (L1_sx L k)*L1_L2 k p q := by
  subst e
  --> h : k < L1_Ln (L1_ky p q)  ⊢ L1_L2 k q p = L1_sy (L1_sx (L1_ky p q) k) * L1_L2 k p q
  have u (i : Fin (L1_nb (L1_ms p))) := L1_flo F a i.2; have v (i : Fin (L1_nb (L1_ms q))) := L1_flo F b i.2
  --> u : ∀ (i : Fin (L1_nb (L1_ms p))), L1_fl (L1_ms p) ↑i < L1_M ∧ L1_ms (L1_fl (L1_ms p) ↑i) = L1_ms p ∧ L1_li (L1_fl (L1_ms p) ↑i) = ↑i
  --> v : ∀ (i : Fin (L1_nb (L1_ms q))), L1_fl (L1_ms q) ↑i < L1_M ∧ L1_ms (L1_fl (L1_ms q) ↑i) = L1_ms q ∧ L1_li (L1_fl (L1_ms q) ↑i) = ↑i
  unfold L1_ky at h
  --> h : k < L1_Ln (L1_ms p + L1_ms q)
  simp only [L1_L2, L1_L1, sum_range, L1_ky, u, v, add_comm (L1_ms q), h, if_true, mul_sum]; rw [sum_comm]; sc i hi; sc j hj
  --> i : Fin (L1_nb (L1_ms p));  hi : i ∈ univ;  j : Fin (L1_nb (L1_ms q));  hj : j ∈ univ
  --> ⊢ L1_Cf (L1_fl (L1_ms q) ↑j) (L1_li q) * (L1_Cf (L1_fl (L1_ms p) ↑i) (L1_li p) * L1_Lv (L1_fl (L1_ms q) ↑j) (L1_fl (L1_ms p) ↑i) k) = L1_sy (L1_sx (L1_ms p + L1_ms q) k) * (L1_Cf (L1_fl (L1_ms p) ↑i) (L1_li p) * (L1_Cf (L1_fl (L1_ms q) ↑j) (L1_li q) * L1_Lv (L1_fl (L1_ms p) ↑i) (L1_fl (L1_ms q) ↑j) k))
  rw [L1_Fsx F _ (u i).1 _ (v j).1 k (by simpa only [L1_ky, u, v] using h)]; simp only [L1_ky, u, v]; /-> ⊢ … * (… * (L1_sy (L1_sx (L1_ms p + L1_ms q) k) * …)) = L1_sy (L1_sx (L1_ms p + L1_ms q) k) * (L1_Cf (L1_fl (L1_ms p) ↑i) (L1_li p) * (L1_Cf (L1_fl (L1_ms q) ↑j) (L1_li q) * L1_Lv (L1_fl (L1_ms p) ↑i) (L1_fl (L1_ms q) ↑j) k)) -/ ring
lemma L1_Dp : Psd fun a b : Fin L1_M × Fin L1_M => L1_Dm a.1 a.2 b.1 b.2 := fun x => by
  --> ⊢ 0 ≤ ∑ a, ∑ b, x a * (fun a b => L1_Dm ↑a.1 ↑a.2 ↑b.1 ↑b.2) a b * x b
  obtain ⟨y, hy⟩ : ∃ y : ℕ → ℕ → ℝ, ∀ a, x a = y a.1 a.2 := ⟨fun p q => if h : p < L1_M ∧ q < L1_M then x (⟨p,h.1⟩,⟨q,h.2⟩) else 0, by simp⟩
  have f0 (p q r s : Fin L1_M) (h : L1_ky r s ≠ L1_ky p q) : L1_f p q r s = 0 := by
    have m (p : Fin L1_M) := (L1_Fe1 F p p.2).1
    --> m : ∀ (p : Fin L1_M), L1_ms ↑p < 25
    have := m p; have := m q; have := m r; have := m s; unfold L1_ky at h
    --> h : L1_ms ↑r + L1_ms ↑s ≠ L1_ms ↑p + L1_ms ↑q;  this✝² : L1_ms ↑p < 25;  this✝¹ : L1_ms ↑q < 25
    --> this✝ : L1_ms ↑r < 25;  this : L1_ms ↑s < 25
    rw [L1_f, L1_Tg0 (by unfold L1_kg; omega), L1_Tg0 (by unfold L1_kg; omega), L1_Gg0 (by unfold L1_kg; /-> ⊢ L1_ms ↑q + 24 - L1_ms ↑s ≠ L1_ms ↑r + 24 - L1_ms ↑p -/ omega)]
    --> ⊢ 0 + 2 * 0 - 0 + L1_Y ↑p ↑r * L1_dl ↑q ↑s = 0
    rcases L1_Fy0 F p p.2 r r.2 with e|e
    --> e : L1_ms ↑p = L1_ms ↑r
    · rw [L1_dl, if_neg fun z => h (by rw [z, e])]; /-> ⊢ 0 + 2 * 0 - 0 + L1_Y ↑p ↑r * 0 = 0 -/ simp
    --> e : L1_Y ↑p ↑r = 0
    · simp [e]
  rw [← sum_fiberwise_of_maps_to (t := range 49) (g := fun a : Fin L1_M × Fin L1_M => L1_ky a.1 a.2) fun a _ => mem_range.2 (L1_kyl F _ _)]
  --> ⊢ 0 ≤ ∑ j ∈ range 49, ∑ i with L1_ky ↑i.1 ↑i.2 = j, ∑ b, x i * (fun a b => L1_Dm ↑a.1 ↑a.2 ↑b.1 ↑b.2) i b * x b
  refine sum_nonneg fun L l => ?_; rw [mem_range] at l
  --> L : ℕ;  l : L < 49
  --> ⊢ 0 ≤ ∑ i with L1_ky ↑i.1 ↑i.2 = L, ∑ b, x i * (fun a b => L1_Dm ↑a.1 ↑a.2 ↑b.1 ↑b.2) i b * x b
  refine (L1_Dq F l y).trans_eq ?_
  --> ⊢ L1_qb L y L1_Dm y = ∑ i with L1_ky ↑i.1 ↑i.2 = L, ∑ b, x i * (fun a b => L1_Dm ↑a.1 ↑a.2 ↑b.1 ↑b.2) i b * x b
  refine (L1_pe F l fun p q => ∑ J ∈ range (L1_bn L), y p q*L1_Dm p q (L1_bp L J) (L1_bq L J)*y (L1_bp L J) (L1_bq L J)).symm.trans ?_
  --> ⊢ (∑ a, if L1_ky ↑a.1 ↑a.2 = L then ∑ J ∈ range (L1_bn L), y ↑a.1 ↑a.2 * L1_Dm (↑a.1) (↑a.2) (L1_bp L J) (L1_bq L J) * y (L1_bp L J) (L1_bq L J) else 0) = …
  rw [← sum_filter]; sc a ha; replace ha := (mem_filter.1 ha).2
  --> a : Fin L1_M × Fin L1_M;  ha : L1_ky ↑a.1 ↑a.2 = L  ⊢ … = ∑ b, x a * … a b * x b
  rw [← L1_pe F l fun r s => y a.1 a.2*L1_Dm a.1 a.2 r s*y r s]; sc b hb; simp only [hy]; split_ifs with h; /-> b : Fin L1_M × Fin L1_M;  hb : b ∈ univ;  h : L1_ky ↑b.1 ↑b.2 = L  ⊢ y ↑a.1 ↑a.2 * L1_Dm ↑a.1 ↑a.2 ↑b.1 ↑b.2 * y ↑b.1 ↑b.2 = y ↑a.1 ↑a.2 * L1_Dm ↑a.1 ↑a.2 ↑b.1 ↑b.2 * y ↑b.1 ↑b.2 -/ rfl
  --> b : Fin L1_M × Fin L1_M;  hb : b ∈ univ;  h : ¬L1_ky ↑b.1 ↑b.2 = L
  --> ⊢ 0 = y ↑a.1 ↑a.2 * L1_Dm ↑a.1 ↑a.2 ↑b.1 ↑b.2 * y ↑b.1 ↑b.2
  rw [L1_Dm, L1_Lg0 (by omega), f0 _ _ _ _ (by omega), f0 _ _ _ _ (by unfold L1_ky at *; omega)]; /-> ⊢ 0 = y ↑a.1 ↑a.2 * (0 + 0 + 0) * y ↑b.1 ↑b.2 -/ simp
def L1_tt (g : ℕ → ℝ) (p : ℕ) := ∑ i ∈ range (L1_nb (L1_ms p)), L1_Cf (L1_fl (L1_ms p) i) (L1_li p)*g (L1_fl (L1_ms p) i)
lemma L1_adj (g f : ℕ → ℝ) : ∑ p : Fin L1_M, g p*L1_t1 f p = ∑ p : Fin L1_M, L1_tt g p*f p := by
  rw [L1_en1 F fun p => g p*L1_t1 f p, L1_en1 F fun p => L1_tt g p*f p]; sc m hm
  --> m : Fin 25;  hm : m ∈ univ
  --> ⊢ ∑ i ∈ range (L1_nb ↑m), g (L1_fl (↑m) i) * L1_t1 f (L1_fl (↑m) i) = ∑ i ∈ range (L1_nb ↑m), L1_tt g (L1_fl (↑m) i) * f (L1_fl (↑m) i)
  have e (i : Fin (L1_nb m)) := L1_Fe2 F m m.2 i i.2
  --> e : ∀ (i : Fin (L1_nb ↑m)), L1_fl ↑m ↑i < L1_M ∧ L1_ms (L1_fl ↑m ↑i) = ↑m ∧ L1_li (L1_fl ↑m ↑i) = ↑i
  rw [sum_range, sum_range]; simp only [L1_t1, L1_tt, e]; simp only [sum_range, mul_sum, sum_mul]; rw [sum_comm]; sc i hi; sc j hj; /-> i : Fin (L1_nb ↑m);  hi : i ∈ univ;  j : Fin (L1_nb ↑m);  hj : j ∈ univ  ⊢ g (L1_fl ↑m ↑j) * (L1_Cf (L1_fl ↑m ↑j) ↑i * f (L1_fl ↑m ↑i)) = L1_Cf (L1_fl ↑m ↑j) ↑i * g (L1_fl ↑m ↑j) * f (L1_fl ↑m ↑i) -/ ring
lemma L1_adj2 (k) (f : ℕ → ℕ → ℝ) : ∑ a : Fin L1_M × Fin L1_M, fam L1_Ln L1_ky L1_Lv k a.1 a.2*L1_t2 f a.1 a.2 = ∑ I ∈ range (L1_bn k.1), L1_L2 k.2 (L1_bp k.1 I) (L1_bq k.1 I)*f (L1_bp k.1 I) (L1_bq k.1 I) := by
  rw [← L1_pe F k.1.2 fun p q => L1_L2 k.2 p q*f p q, Fintype.sum_prod_type, Fintype.sum_prod_type_right]
  --> ⊢ ∑ x, ∑ y, fam L1_Ln L1_ky L1_Lv k ↑(x, y).1 ↑(x, y).2 * L1_t2 f ↑(x, y).1 ↑(x, y).2 = ∑ y, ∑ x, if L1_ky ↑(x, y).1 ↑(x, y).2 = ↑k.fst then L1_L2 ↑k.snd ↑(x, y).1 ↑(x, y).2 * f ↑(x, y).1 ↑(x, y).2 else 0
  simp only [L1_t2, L1_adj F (fam L1_Ln L1_ky L1_Lv k _)]; rw [sum_comm]; sc q hq
  --> q : Fin L1_M;  hq : q ∈ univ
  --> ⊢ ∑ x, L1_tt (fam L1_Ln L1_ky L1_Lv k ↑x) ↑q * L1_t1 (fun x => f x ↑q) ↑x = ∑ x, if L1_ky ↑x ↑q = ↑k.fst then L1_L2 ↑k.snd ↑x ↑q * f ↑x ↑q else 0
  rw [L1_adj F fun p => L1_tt (fam L1_Ln L1_ky L1_Lv k p) q]; sc p hp
  --> p : Fin L1_M;  hp : p ∈ univ
  --> ⊢ L1_tt (fun p => L1_tt (fam L1_Ln L1_ky L1_Lv k p) ↑q) ↑p * f ↑p ↑q = if L1_ky ↑p ↑q = ↑k.fst then L1_L2 ↑k.snd ↑p ↑q * f ↑p ↑q else 0
  have a {p : ℕ} {i} (h : i < L1_nb (L1_ms q)) : L1_ky p (L1_fl (L1_ms q) i) = L1_ky p q := by simp only [L1_ky, L1_flo F q.2 h]
  have b {i} (h : i < L1_nb (L1_ms p)) : L1_ky (L1_fl (L1_ms p) i) q = L1_ky p q := by simp only [L1_ky, L1_flo F p.2 h]
  by_cases e : L1_ky p q = k.1
  --> e : L1_ky ↑p ↑q = ↑k.fst
  · rw [if_pos e, L1_L2, e, if_pos k.2.2]; congr 1; sr i hi; congr 1; rw [L1_L1, b hi, e, if_pos k.2.2]; sr j hj; /-> i : ℕ;  hi : i < L1_nb (L1_ms ↑p);  j : ℕ;  hj : j < L1_nb (L1_ms ↑q)  ⊢ L1_Cf (L1_fl (L1_ms ↑q) j) (L1_li ↑q) * fam L1_Ln L1_ky L1_Lv k (L1_fl (L1_ms ↑p) i) (L1_fl (L1_ms ↑q) j) = L1_Cf (L1_fl (L1_ms ↑q) j) (L1_li ↑q) * L1_Lv (L1_fl (L1_ms ↑p) i) (L1_fl (L1_ms ↑q) j) ↑k.snd -/ rw [fam, a hj, b hi, if_pos e]
  --> e : ¬L1_ky ↑p ↑q = ↑k.fst
  · simp [L1_tt, sum_range, fam, a, b, e]
lemma L1_Bp : Psd fun k l => (if k = l then 1 else 0) - ∑ a : Fin L1_M × Fin L1_M, ∑ b : Fin L1_M × Fin L1_M, fam L1_Ln L1_ky L1_Lv k a.1 a.2*L1_Vo a.1 a.2 b.1 b.2*fam L1_Ln L1_ky L1_Lv l b.1 b.2 := fun x => by
  --> ⊢ 0 ≤ ∑ a, ∑ b, x a * (fun k l => (if k = l then 1 else 0) - ∑ a, ∑ b, fam L1_Ln L1_ky L1_Lv k ↑a.1 ↑a.2 * L1_Vo ↑a.1 ↑a.2 ↑b.1 ↑b.2 * fam L1_Ln L1_ky L1_Lv l ↑b.1 ↑b.2) a b * x b
  have e (k l) : ∑ a : Fin L1_M × Fin L1_M, ∑ b : Fin L1_M × Fin L1_M, fam L1_Ln L1_ky L1_Lv k a.1 a.2*L1_Vo a.1 a.2 b.1 b.2*fam L1_Ln L1_ky L1_Lv l b.1 b.2 = if k.1 = l.1 then L1_LL k.1 k.2 l.2 else 0 := by
    simp only [mul_assoc, mul_comm (L1_Vo _ _ _ _), ← mul_sum]; simp only [L1_Vo, L1_adj2 F]
    --> ⊢ ∑ x, fam L1_Ln L1_ky L1_Lv k ↑x.1 ↑x.2 * ∑ I ∈ range (L1_bn ↑l.fst), L1_L2 (↑l.snd) (L1_bp (↑l.fst) I) (L1_bq (↑l.fst) I) * L1_t2 (fun x1 x2 => L1_Vg x1 x2 (L1_bp (↑l.fst) I) (L1_bq (↑l.fst) I)) ↑x.1 ↑x.2 = …
    simp only [mul_sum, mul_left_comm (fam _ _ _ _ _ _)]; rw [sum_comm]; simp only [← mul_sum, L1_adj2 F]
    --> ⊢ ∑ x ∈ range (L1_bn ↑l.fst), L1_L2 (↑l.snd) (L1_bp (↑l.fst) x) (L1_bq (↑l.fst) x) * ∑ I ∈ range (L1_bn ↑k.fst), L1_L2 (↑k.snd) (L1_bp (↑k.fst) I) (L1_bq (↑k.fst) I) * L1_Vg (L1_bp (↑k.fst) I) (L1_bq (↑k.fst) I) (L1_bp (↑l.fst) x) (L1_bq (↑l.fst) x) = …
    have d (L : Fin 49) := L1_Fe4 F L L.2
    --> d : ∀ (L : Fin 49), ∀ I < L1_bn ↑L, L1_bp (↑L) I < L1_M ∧ L1_bq (↑L) I < L1_M ∧ L1_ky (L1_bp (↑L) I) (L1_bq (↑L) I) = ↑L ∧ L1_ps (L1_bp (↑L) I) (L1_bq (↑L) I) = I
    obtain ⟨L, k⟩ := k; obtain ⟨K, l⟩ := l; dsimp only
    --> L : Fin 49;  k : Fin (L1_Ln ↑L);  K : Fin 49;  l : Fin (L1_Ln ↑K)
    --> ⊢ ∑ x ∈ range (L1_bn ↑K), L1_L2 (↑l) (L1_bp (↑K) x) (L1_bq (↑K) x) * ∑ I ∈ range (L1_bn ↑L), L1_L2 (↑k) (L1_bp (↑L) I) (L1_bq (↑L) I) * L1_Vg (L1_bp (↑L) I) (L1_bq (↑L) I) (L1_bp (↑K) x) (L1_bq (↑K) x) = if L = K then L1_LL ↑L ↑k ↑l else 0
    split_ifs with h; swap; /-> h : ¬L = K  ⊢ ∑ x ∈ range (L1_bn ↑K), L1_L2 (↑l) (L1_bp (↑K) x) (L1_bq (↑K) x) * ∑ I ∈ range (L1_bn ↑L), L1_L2 (↑k) (L1_bp (↑L) I) (L1_bq (↑L) I) * L1_Vg (L1_bp (↑L) I) (L1_bq (↑L) I) (L1_bp (↑K) x) (L1_bq (↑K) x) = 0 -/ simp [sum_range, L1_Vg, d, Fin.val_inj, h]
    --> h : L = K  ⊢ … = L1_LL ↑L ↑k ↑l
    subst h
    --> l : Fin (L1_Ln ↑L)
    --> ⊢ ∑ x ∈ range (L1_bn ↑L), L1_L2 (↑l) (L1_bp (↑L) x) (L1_bq (↑L) x) * ∑ I ∈ range (L1_bn ↑L), … * L1_Vg (L1_bp (↑L) I) (L1_bq (↑L) I) (L1_bp (↑L) x) (L1_bq (↑L) x) = L1_LL ↑L ↑k ↑l
    trans L1_qb L (L1_L2 k) L1_Vp (L1_L2 l)
    --> ⊢ … = L1_qb (↑L) (L1_L2 ↑k) L1_Vp (L1_L2 ↑l)
    · simp only [mul_sum]; rw [sum_comm]; sr I hI; sr J hJ; simp only [L1_Vg, d L I hI, d L J hJ, if_true]; /-> I : ℕ;  hI : I < L1_bn ↑L;  J : ℕ;  hJ : J < L1_bn ↑L  ⊢ L1_L2 (↑l) (L1_bp (↑L) J) (L1_bq (↑L) J) * (… * L1_Vp (L1_bp (↑L) I) (L1_bq (↑L) I) (L1_bp (↑L) J) (L1_bq (↑L) J)) = L1_L2 (↑k) (L1_bp (↑L) I) (L1_bq (↑L) I) * L1_Vp (L1_bp (↑L) I) (L1_bq (↑L) I) (L1_bp (↑L) J) (L1_bq (↑L) J) * L1_L2 (↑l) (L1_bp (↑L) J) (L1_bq (↑L) J) -/ ring
    --> ⊢ L1_qb (↑L) (L1_L2 ↑k) L1_Vp (L1_L2 ↑l) = L1_LL ↑L ↑k ↑l
    rw [L1_fold2 F L.2 _ _ _ _ _ (L1_sy2 _) (L1_L2s F k.2) (L1_L2s F l.2) (fun _ _ _ _ => by unfold L1_Vp; rw [max_comm, min_comm]), L1_LL]
    simp only [k.2, l.2, true_and]; split_ifs with e; swap
    --> e : ¬L1_sx ↑L ↑k = L1_sx ↑L ↑l  ⊢ (long)
    · apply mul_eq_zero_of_left; have := L1_Fsz F L L.2 k k.2; have := L1_Fsz F L L.2 l l.2; unfold L1_sy; /-> this✝ : L1_sx ↑L ↑k < 2;  this : L1_sx ↑L ↑l < 2  ⊢ (1 + (if L1_sx ↑L ↑k = 0 then 1 else -1) * if L1_sx ↑L ↑l = 0 then 1 else -1) = 0 -/ split_ifs <;> first | omega | simp
    --> e : L1_sx ↑L ↑k = L1_sx ↑L ↑l  ⊢ (long)
    rw [e, L1_sy2, one_add_one_eq_two]; congr 1; sr I hI
    --> I : ℕ;  hI : I < L1_hn ↑L
    --> ⊢ ∑ J ∈ range (L1_hn ↑L), L1_hw (L1_bp (↑L) I) (L1_bq (↑L) I) * L1_L2 (↑k) (L1_bp (↑L) I) (L1_bq (↑L) I) * (L1_Vp (L1_bp (↑L) I) (L1_bq (↑L) I) (L1_bp (↑L) J) (L1_bq (↑L) J) + L1_sy (L1_sx ↑L ↑l) * L1_Vp (L1_bp (↑L) I) (L1_bq (↑L) I) (L1_bq (↑L) J) (L1_bp (↑L) J)) * (L1_hw (L1_bp (↑L) J) (L1_bq (↑L) J) * L1_L2 (↑l) (L1_bp (↑L) J) (L1_bq (↑L) J)) = L1_L3 (↑L) (↑k) I * L1_RM (↑l) (L1_bp (↑L) I) (L1_bq (↑L) I)
    have n := L1_Fhn F L L.2; have i := hI.trans_le n.1
    --> n : L1_hn ↑L ≤ L1_bn ↑L ∧ ∀ I < L1_bn ↑L, I < L1_hn ↑L ∧ L1_bp (↑L) I ≤ L1_bq (↑L) I ∨ L1_hn ↑L ≤ I ∧ L1_bq (↑L) I < L1_bp (↑L) I
    --> i : I < L1_bn ↑L
    have o : L1_bp L I ≤ L1_bq L I := by have := n.2 I i; /-> this : I < L1_hn ↑L ∧ L1_bp (↑L) I ≤ L1_bq (↑L) I ∨ L1_hn ↑L ≤ I ∧ L1_bq (↑L) I < L1_bp (↑L) I -/ omega
    simp only [L1_RM, L1_RL, d L I i, l.2, o, and_self, if_true, L1_RL0, mul_sum]; sr J hJ
    --> J : ℕ;  hJ : J < L1_hn ↑L
    --> ⊢ … = L1_L3 (↑L) (↑k) I * (L1_Rt (L1_bp (↑L) I) (L1_bq (↑L) I) (L1_sx ↑L ↑l) J * L1_L3 (↑L) (↑l) J)
    simp only [L1_Rt, L1_L3, L1_Rf, d L I i, hI, hJ, o, k.2, l.2, and_self, if_true]; /-> ⊢ … = L1_hw (L1_bp (↑L) I) (L1_bq (↑L) I) * L1_L2 (↑k) (L1_bp (↑L) I) (L1_bq (↑L) I) * ((L1_Vp (L1_bp (↑L) I) (L1_bq (↑L) I) (L1_bp (↑L) J) (L1_bq (↑L) J) + L1_sy (L1_sx ↑L ↑l) * L1_Vp (L1_bp (↑L) I) (L1_bq (↑L) I) (L1_bq (↑L) J) (L1_bp (↑L) J)) * (L1_hw (L1_bp (↑L) J) (L1_bq (↑L) J) * L1_L2 (↑l) (L1_bp (↑L) J) (L1_bq (↑L) J))) -/ ring
  simp only [e, Fintype.sum_sigma]
  --> ⊢ 0 ≤ ∑ x_1, ∑ x_2, ∑ x_3, ∑ x_4, x ⟨x_1, x_2⟩ * ((if ⟨x_1, x_2⟩ = ⟨x_3, x_4⟩ then 1 else 0) - if x_1 = x_3 then L1_LL ↑x_1 ↑x_2 ↑x_4 else 0) * x ⟨x_3, x_4⟩
  refine sum_nonneg fun L _ => (PSD.fin (L1_Fbz F L L.2) fun k => x ⟨L,k⟩).trans_eq ?_
  --> L : Fin 49;  x✝ : L ∈ univ
  --> ⊢ ∑ a, ∑ b, x ⟨L, a⟩ * (fun i j => (if ↑i = ↑j then 1 else 0) - L1_LL ↑L ↑i ↑j) a b * x ⟨L, b⟩ = ∑ x_1, ∑ x_2, ∑ x_3, x ⟨L, x_1⟩ * ((if ⟨L, x_1⟩ = ⟨x_2, x_3⟩ then 1 else 0) - if L = x_2 then L1_LL ↑L ↑x_1 ↑x_3 else 0) * x ⟨x_2, x_3⟩
  sc k hk; rw [Fintype.sum_eq_single L]
  --> k : Fin (L1_Ln ↑L);  hk : k ∈ univ
  --> ⊢ ∑ b, x ⟨L, k⟩ * … k b * x ⟨L, b⟩ = ∑ x_1, x ⟨L, k⟩ * ((if ⟨L, k⟩ = ⟨L, x_1⟩ then 1 else 0) - if L = L then L1_LL ↑L ↑k ↑x_1 else 0) * x ⟨L, x_1⟩
  · simp [Fin.val_inj]
  --> k : Fin (L1_Ln ↑L);  hk : k ∈ univ
  --> ⊢ ∀ (x_1 : Fin 49), x_1 ≠ L → ∑ x_2, x ⟨L, k⟩ * ((if ⟨L, k⟩ = ⟨x_1, x_2⟩ then 1 else 0) - if L = x_1 then L1_LL ↑L ↑k ↑x_2 else 0) * x ⟨x_1, x_2⟩ = 0
  · intro K d; /-> K : Fin 49;  d : K ≠ L  ⊢ ∑ x_1, x ⟨L, k⟩ * ((if ⟨L, k⟩ = ⟨K, x_1⟩ then 1 else 0) - if L = K then L1_LL ↑L ↑k ↑x_1 else 0) * x ⟨K, x_1⟩ = 0 -/ simp [d.symm]
lemma L1_main : Bel 11 6 (-90.05123) := fun ψ S => by
  --> ⊢ -90.05123 ≤ (molecule 11 6 nuclei).energy ψ
  have tg : HasTemperateGrowth fun x : Space => L1_a0 - L1_U0.f (‖x-zp (zz 0)‖^2) - L1_U1.f (‖x-zp (zz 1)‖^2) := ((HasTemperateGrowth.const _).sub (L1_U0.tg _)).sub (L1_U1.tg _)
  refine (L1_Flo F).trans (lowN (L1_O F) S (L1_isUp F) (L1_isDn F) tg L1_Vs L1_c0 L1_E0 (fun p r => L1_h p r) (fun f => (L1_one F f).trans ?_) (fun x => ?_) fun u A n => ?_)
  --> f : SS
  --> ⊢ (ip f) ((TO L1_tk L1_a0) f) - (ip f) ((L1_U0.M (zz 0)) f) - (ip f) ((L1_U1.M (zz 1)) f) ≤ (1 / 2 - 48 * L1_ep) * (ip f) (LR f) + (ip f) ((ML fun x => L1_a0 - L1_U0.f (‖x - zp (zz 0)‖ ^ 2) - L1_U1.f (‖x - zp (zz 1)‖ ^ 2)) f)
  · have := ((((repN f).cm L1_a0).sub (repM (L1_U0.tg (zz 0)) f)).sub (repM (L1_U1.tg (zz 1)) f)).le (repM tg f) fun x => by linarith
    --> this : L1_a0 * (ip f) f - (ip f) ((ML fun x => L1_U0.f (‖x - zp (zz 0)‖ ^ 2)) f) - (ip f) ((ML fun x => L1_U1.f (‖x - zp (zz 1)‖ ^ 2)) f) ≤ (ip f) ((ML fun x => L1_a0 - L1_U0.f (‖x - zp (zz 0)‖ ^ 2) - L1_U1.f (‖x - zp (zz 1)‖ ^ 2)) f)
    unfold TO GS.M L1_tk; bil; /-> ⊢ … + L1_a0 * (ip f) f - (ip f) ((ML fun x => L1_U0.f (‖x - zp (zz 0)‖ ^ 2)) f) - (ip f) ((ML fun x => L1_U1.f (‖x - zp (zz 1)‖ ^ 2)) f) ≤ (1 / 2 - 48 * L1_ep) * (ip f) (LR f) + … -/ linarith
  --> x : XX 11
  --> ⊢ pot (fun x => L1_a0 - L1_U0.f (‖x - zp (zz 0)‖ ^ 2) - L1_U1.f (‖x - zp (zz 1)‖ ^ 2)) L1_Vs x + L1_c0 ≤ pot (vn L1_Kp) L1_Km x
  · have := sum_le_sum (s := range L1_nw) fun t _ => ons x (L1_oc t) (L1_k t) (L1_oq 0 t) (L1_l 0 t) (L1_oq 1 t) (L1_l 1 t) (cpos _) (cpos _) (cpos _) (zp (zz 0)) (zp (zz 1))
    have h : ∑ i, (L1_Sc0.f (‖x i-zp (zz 0)‖^2)+L1_Sc1.f (‖x i-zp (zz 1)‖^2)) ≤ (∑ i, ∑ j ∈ univ.erase i, L1_Ow.f (‖x i-x j‖^2))/2 + L1_ko := by
      refine le_trans (le_of_eq ?_) (this.trans_eq ?_)
      --> ⊢ … = ∑ i ∈ range L1_nw, ∑ i_1, (L1_oc i * L1_oq 0 i * gc (L1_k i) (L1_l 0 i) * Real.exp (-(rd (L1_k i) (L1_l 0 i) * ‖x i_1 - zp (zz 0)‖ ^ 2)) + L1_oc i * L1_oq 1 i * gc (L1_k i) (L1_l 1 i) * Real.exp (-(rd (L1_k i) (L1_l 1 i) * ‖x i_1 - zp (zz 1)‖ ^ 2)))
      · rw [sum_comm]; sc i hi; rw [sum_add_distrib]; /-> i : Fin 11;  hi : i ∈ univ  ⊢ L1_Sc0.f (‖x i - zp (zz 0)‖ ^ 2) + L1_Sc1.f (‖x i - zp (zz 1)‖ ^ 2) = ∑ x_1 ∈ range L1_nw, L1_oc x_1 * L1_oq 0 x_1 * gc (L1_k x_1) (L1_l 0 x_1) * Real.exp (-(rd (L1_k x_1) (L1_l 0 x_1) * ‖x i - zp (zz 0)‖ ^ 2)) + ∑ x_1 ∈ range L1_nw, L1_oc x_1 * L1_oq 1 x_1 * gc (L1_k x_1) (L1_l 1 x_1) * Real.exp (-(rd (L1_k x_1) (L1_l 1 x_1) * ‖x i - zp (zz 1)‖ ^ 2)) -/ rfl
      · rw [sum_add_distrib, ← sum_div, zd, Nat.cast_ofNat]; refine congrArg₂ (·/2+·) ?_ rfl
        --> ⊢ ∑ i ∈ range L1_nw, ∑ i_1, ∑ j ∈ univ.erase i_1, L1_oc i * L1_oc i * gc (L1_k i) (L1_k i) * Real.exp (-(rd (L1_k i) (L1_k i) * ‖x i_1 - x j‖ ^ 2)) = ∑ i, …
        rw [sum_comm]; sc i hi; rw [sum_comm]; /-> i : Fin 11;  hi : i ∈ univ  ⊢ ∑ y ∈ univ.erase i, ∑ x_1 ∈ range L1_nw, L1_oc x_1 * L1_oc x_1 * gc (L1_k x_1) (L1_k x_1) * Real.exp (-(rd (L1_k x_1) (L1_k x_1) * ‖x i - x y‖ ^ 2)) = … -/ rfl
    simp only [pot, vn, L1_c0, L1_U0e, L1_U1e, L1_Ux0e, L1_Ux1e, L1_Vse, L1_V0e, GS.appf, L1_Onf, sum_add_distrib, cerase] at h ⊢
    --> h : ∑ x_1, L1_Sc0.f (‖x x_1 - zp (zz 0)‖ ^ 2) + ∑ x_1, L1_Sc1.f (‖x x_1 - zp (zz 1)‖ ^ 2) ≤ …
    --> ⊢ (long)
    simp only [sum_add_distrib, sum_sub_distrib, sum_neg_distrib, ← mul_sum, sum_const, card_univ, Fintype.card_fin, nsmul_eq_mul, Nat.cast_ofNat]
    linarith
  --> u : HS 11;  A : Anti 6 u;  n : (jp u) u = 1
  --> ⊢ L1_E0 ≤ (((L1_O F).L2 u) fun p r => L1_h ↑p ↑r) + (∑ i, ∑ j ∈ univ.erase i, (jp u) ((WW L1_Vs i j) u)) / 2
  have b := (L1_O F).cB u L1_R L1_Vs (L1_R.inv L1_Vs (L1_FiR F)) (fun a b => L1_Vo a.1 a.2 b.1 b.2) (fun a b => L1_Voe F _ _ _ _) (fun k a => fam L1_Ln L1_ky L1_Lv k a.1 a.2) (L1_Bp F)
  --> b : (((L1_O F).L4 u) fun p q r s => ∑ k, fam L1_Ln L1_ky L1_Lv k ↑(p, q).1 ↑(p, q).2 * fam L1_Ln L1_ky L1_Lv k ↑(r, s).1 ↑(r, s).2) ≤ ∑ i, ∑ j ∈ univ.erase i, (jp u) ((WW L1_Vs i j) u)
  simp only [L1_Lge F] at b
  --> b : (((L1_O F).L4 u) fun p q r s => L1_Lg ↑p ↑q ↑r ↑s) ≤ ∑ i, ∑ j ∈ univ.erase i, (jp u) ((WW L1_Vs i j) u)
  have d (p q : Fin L1_M) : ON.dl p q = L1_dl p q := by simp only [ON.dl, L1_dl, Fin.val_inj]
  have c := (L1_O F).cert u A n (fun k p q => fam L1_Gn L1_kg L1_Gv k p q) (fun k => L1_cg k.1 k.2) (fun k p q => fam L1_Tn L1_kg L1_Tv k p q) (fun (k : Fin L1_M) p => L1_yd p k) (fun (k : Fin L1_M) p => L1_zd p k) (abs_nonneg L1_s2) (abs_nonneg L1_nq)
    (fun p r => L1_h p r) (fun p q r s => L1_Lg p q r s) (fun p q r s => L1_f p q r s) (fun p r => L1_Y p r) L1_ww (by intros; simp only [L1_Y, sum_range, d]) (by simp only [L1_ww, sum_range, Nat.cast_ofNat])
    (by intros; simp only [ON.gm, L1_Gge F, L1_Tge F, d, L1_f]) (L1_Dp F) (by
      --> ⊢ Psd fun p s => L1_h ↑p ↑s - ∑ r, ON.gm (fun k p q => fam L1_Gn L1_kg L1_Gv k ↑p ↑q) r p r s - 3 * ∑ r, ON.gm (fun k p q => fam L1_Tn L1_kg L1_Tv k ↑p ↑q) r p r s - 2 * ∑ k, L1_cg ↑k.fst ↑k.snd * fam L1_Gn L1_kg L1_Gv k ↑p ↑s - (↑11 - 1) * L1_Y ↑p ↑s + L1_ww * ON.dl p s
      simp only [ON.gm, L1_Gge F, L1_Tge F, d, mul_comm (L1_cg _ _), fams _ _ _ _ _ (L1_kgl F _ _) L1_cg]
      --> ⊢ Psd fun p s => L1_h ↑p ↑s - ∑ r, L1_Gg ↑r ↑p ↑r ↑s - 3 * ∑ r, L1_Tg ↑r ↑p ↑r ↑s - 2 * ∑ k ∈ range (L1_Gn (L1_kg ↑p ↑s)), L1_Gv (↑p) (↑s) k * L1_cg (L1_kg ↑p ↑s) k - (↑11 - 1) * L1_Y ↑p ↑s + L1_ww * L1_dl ↑p ↑s
      simpa only [L1_Qm, sum_range, Nat.cast_ofNat] using PSD.fin (L1_Fqq F))
  --> c : -∑ k, L1_cg ↑k.fst ↑k.snd * L1_cg ↑k.fst ↑k.snd - ↑11 * L1_ww ≤ (((L1_O F).L2 u) fun p r => L1_h ↑p ↑r) + (((L1_O F).L4 u) fun p q r s => L1_Lg ↑p ↑q ↑r ↑s) / 2
  simp only [Fintype.sum_sigma, Nat.cast_ofNat] at c; simp only [L1_E0, sum_range]; /-> c : -∑ x, ∑ x_1, L1_cg ↑x ↑x_1 * L1_cg ↑x ↑x_1 - 11 * L1_ww ≤ …  ⊢ -∑ i, ∑ i_1, L1_cg ↑i ↑i_1 * L1_cg ↑i ↑i_1 - 11 * L1_ww ≤ … -/ linarith

-- Left out here: 113 repetitive declarations (L4_R, L4_Kp, L4_Km, …, L4_main).
end

theorem main : Facts → Claim (20.95099) ∧ ¬Claim (21.64185) := by
  intro F
  --> F : Facts
  have a := fin2 (L1_main F) (U1_main F)
  --> a : -90.05123 ≤ (molecule 11 6 nuclei).groundEnergy ∧ (molecule 11 6 nuclei).groundEnergy < -89.46822
  have b := fin2 (L4_main F) (U4_main F)
  --> b : -68.51723 ≤ (molecule 4 2 nuclei).groundEnergy ∧ (molecule 4 2 nuclei).groundEnergy < -68.40938
  unfold Claim quantity
  --> ⊢ 20.95099 ≤ (molecule 4 2 nuclei).groundEnergy - (molecule 11 6 nuclei).groundEnergy ∧ ¬21.64185 ≤ (molecule 4 2 nuclei).groundEnergy - (molecule 11 6 nuclei).groundEnergy
  constructor <;> linarith [a.1, a.2, b.1, b.2]
```
